# Monomers and dimers on the cubic lattice: bounds proved in Lean

## Problem

I want a rigorous lower bound on the pressure of a gas of hard dimers on the simple cubic lattice, the classical lattice model of diatomic molecules in a solvent, which has no known exact solution. A dimer covers two neighbouring sites, no two dimers share a site, and any site may be left empty. An arrangement of k dimers has the weight zᵏ, with z = 4, so most sites are covered. The partition function Z is the sum of these weights on a periodic L × L × L lattice, and the quantity is (ln Z)/L³ in the limit of large L, which is the pressure in units of the temperature per site. The known value, from my own numerical calculation, is 1.31531.

## Result

The exact value is between 1.3153018040185548 and 1.315301804018976. The bounds differ by 3.2e-13 of the upper one. The known value quoted above is only approximate.

## The claim in Lean 4

```lean
import Mathlib

/-- The weight of one dimer. -/
noncomputable def activity : ℝ := 4

/-- The dimension of the lattice. -/
abbrev dimension : ℕ := 3

/-- The sites of a periodic hypercubic lattice of side `L`. The next site from `x` along axis `k` is
`x + Pi.single k 1`. -/
abbrev Site (L : ℕ) := Fin dimension → ZMod L

/-- A bond runs from a site to the next one along an axis. -/
abbrev Bond (L : ℕ) := Site L × Fin dimension

/-- The two sites that a dimer on the bond `b` covers. -/
def ends {L : ℕ} (b : Bond L) : Finset (Site L) :=
  {b.1, b.1 + Pi.single b.2 1}

/-- The total weight of all sets of dimers that don't overlap. -/
noncomputable def partitionFunction (L : ℕ) [NeZero L] : ℝ :=
  ∑ dimers : Finset (Bond L),
    if ∀ a ∈ dimers, ∀ b ∈ dimers, a ≠ b → Disjoint (ends a) (ends b) then activity ^ dimers.card
    else 0

/-- On every large enough lattice, the logarithm of the partition function is at least `bound` per
site. -/
def Claim (bound : ℝ) : Prop :=
  ∀ᶠ L : ℕ in Filter.atTop, ∀ [NeZero L],
    L ^ dimension * bound ≤ Real.log (partitionFunction L)
```

## Numerical facts

These assertions were checked in ball arithmetic. The proof assumes them, as the proposition `Facts` about exact real numbers, with their definitions in the namespace `Numerics`. A body of `...` stands for an array in the certificate.

```python
z0 = real(4) / 1
zeff = z0
bits = 128

def root(x: Real, k: Nat) -> Real:
    return exp(log(x) / k)

def temple(x0: Real, x1: Real, x2: Real, beta: Real) -> Real:
    return x1 / x0 + (x2 / x0 - (x1 / x0) ** 2) / (x1 / x0 - beta)

# Temple's bound on tr T^l, from three moments of a trial vector and a bound t on tr T^k.
def tb(x0: Real, x1: Real, x2: Real, t: Real, k: Nat, l: Nat) -> Real:
    beta = root(max(t - (x1 / x0) ** k, t / 100000000000000), k)
    return (temple(x0, x1, x2, beta)) ** l + beta ** l if 0 < x0 and beta * x0 < x1 else root(t, k) ** l

# Fixed-point numbers: the Nat x stands for x / 2^54 - 1. The proof bounds their rounding errors.
def fval(x: Nat) -> Real:
    return x / 18014398509481984 - 1
def fmul(x: Nat, y: Nat) -> Nat:
    return (x // 134217728) * (y // 134217728) + ((x // 134217728) * (y % 134217728) + (x % 134217728) * (y // 134217728)) // 134217728 + 54043195528445952 - (x + y)
def frem(x: Nat, y: Nat) -> Nat:
    return ((x // 134217728) * (y % 134217728) + (x % 134217728) * (y // 134217728)) % 134217728 * 134217728 + (x % 134217728) * (y % 134217728)
def fabs(x: Nat) -> Nat:
    return (x - 18014398509481984) + (18014398509481984 - x)
def fend(t: Nat, n: Nat) -> Nat:
    return t + 18014398509481984 - n * 36028797018963968
def fend8(t: Nat, n: Nat) -> Nat:
    return (t + 18014398509481984 // 8 - n * (18014398509481984 // 4)) * 8
def fexact(t: Nat, r: Nat, n: Nat) -> Real:
    return (t + r * 0.000000000000000055511151231257827021181583404541015625) * 0.000000000000000055511151231257827021181583404541015625 - real(2 * n)
def search(x: Real, low: Nat, step: Nat, k: Nat) -> Nat:
    return low if k == 0 else search(x, low + step if low + step < x else low, step // 2, k - 1)
def fround(x: Real) -> Nat:
    return 18014398509481984 if abs(x) < 0.00000000000000000123 else 18014398509481984 + search(x * 18014398509481984 + 0.4999, 0, 18014398509481984 // 2, 54) if 0 < x else 18014398509481984 - search(-x * 18014398509481984 + 0.4999, 0, 18014398509481984 // 2, 54)
def turn(x: Nat, n: Nat) -> Nat:
    return x if n % 2 == 0 else 36028797018963968 - x
ulp = 1 / 18014398509481984

# The widths of the successive tori.
def width(n: Nat) -> Nat: ...
def stages() -> Nat: ...
assert (4 <= width(0) and width(0) <= 1000 and width(0) % 2 == 0) and all(width(n) <= width(n + 1) and width(n + 1) % 2 == 0 for n in range(stages()))

# ---- The PEPS tensor A, and the tensor B of T applied to it. ----
def bond() -> Nat: ...
def tenA(s: Nat, l: Nat, r: Nat, u: Nat, d: Nat) -> Real: ...
bondA = bond()
bondB = 2 * bondA
assert all(tenA(s, l, r, u, d) == tenA(s, r, l, u, d) and tenA(s, l, r, u, d) == tenA(s, u, d, l, r) for s in range(2) for l in range(bondA) for r in range(bondA) for u in range(bondA) for d in range(bondA))
sqrtz = sqrt(zeff)
def weight(n: Nat) -> Real:
    return 1 if n == 0 else sqrtz if n == 1 else 0
@table(2, bondB, bondB, bondB, bondB)
def tenB(s: Nat, l: Nat, r: Nat, u: Nat, d: Nat) -> Real:
    return sum(weight(s + t + ((l // bondA + r // bondA) + (u // bondA + d // bondA))) * tenA(t, l % bondA, r % bondA, u % bondA, d % bondA) for t in range(2))
assert width(0) == 4

# ---- The tensor A as two sparse matrices, in fixed point. Their indices are classes of pairs of legs, ----
# ---- because the tensor can't tell which of two legs carries a dimer of T.                           ----
def classesA() -> Nat: ...
def sizeA(p: Nat) -> Nat: ...
def fstA(p: Nat, m: Nat) -> Nat: ...
def sndA(p: Nat, m: Nat) -> Nat: ...
def pairA(u: Nat, r: Nat) -> Nat: ...
def slotA(u: Nat, r: Nat) -> Nat: ...
def liveA(s: Nat) -> Nat: ...
def countA(s: Nat, q: Nat) -> Nat: ...
def scaleA() -> Real: ...
def widestA() -> Real: ...
@table(2, classesA(), classesA())
def matA(s: Nat, q: Nat, p: Nat) -> Real:
    return tenA(s, fstA(q, 0), sndA(p, 0), sndA(q, 0), fstA(p, 0)) / scaleA()
@table(2, classesA(), classesA())
def matfA(s: Nat, q: Nat, p: Nat) -> Nat:
    return fround(matA(s, q, p))
@table(classesA())
def flipA(q: Nat) -> Nat:
    return pairA(sndA(q, 0), fstA(q, 0))
@table(classesA())
def spreadA(q: Nat) -> Real:
    return sum(abs(matA(s, q, p)) for s in range(2) for p in range(countA(s, q)))
def broadA(q: Nat) -> Real:
    return max(spreadA(q), spreadA(flipA(q)))
assert 0 < scaleA() and 0 <= widestA() and liveA(1) <= liveA(0) and liveA(0) <= classesA()
assert all(0 < sizeA(p) and all(fstA(p, m) < bondA and sndA(p, m) < bondA and pairA(fstA(p, m), sndA(p, m)) == p and slotA(fstA(p, m), sndA(p, m)) == m for m in range(sizeA(p))) for p in range(classesA()))
assert all(pairA(u, r) < classesA() and slotA(u, r) < sizeA(pairA(u, r)) and fstA(pairA(u, r), slotA(u, r)) == u and sndA(pairA(u, r), slotA(u, r)) == r for u in range(bondA) for r in range(bondA))
assert all(flipA(q) < liveA(0) and sizeA(q) <= 2 and broadA(q) <= widestA() for q in range(liveA(0)))
assert all(countA(s, q) <= (liveA(s) if q < liveA(s) else 0) for s in range(2) for q in range(classesA()))
assert all((p < countA(s, q) or matA(s, q, p) == 0) and matfA(s, q, p) <= 36028797018963968 and abs(fval(matfA(s, q, p)) - matA(s, q, p)) <= ulp for s in range(2) for q in range(classesA()) for p in range(classesA()))
assert all(fstA(pairA(u, r), 0) % bondA == u % bondA and sndA(pairA(u, r), 0) % bondA == r % bondA and fstA(pairA(u, r), 0) // bondA + sndA(pairA(u, r), 0) // bondA == u // bondA + r // bondA for u in range(bondA) for r in range(bondA))

# ---- The tensor B as two sparse matrices, in fixed point. Their indices are classes of pairs of legs, ----
# ---- because the tensor can't tell which of two legs carries a dimer of T.                           ----
def classesB() -> Nat: ...
def sizeB(p: Nat) -> Nat: ...
def fstB(p: Nat, m: Nat) -> Nat: ...
def sndB(p: Nat, m: Nat) -> Nat: ...
def pairB(u: Nat, r: Nat) -> Nat: ...
def slotB(u: Nat, r: Nat) -> Nat: ...
def liveB(s: Nat) -> Nat: ...
def countB(s: Nat, q: Nat) -> Nat: ...
def scaleB() -> Real: ...
def widestB() -> Real: ...
@table(2, classesB(), classesB())
def matB(s: Nat, q: Nat, p: Nat) -> Real:
    return tenB(s, fstB(q, 0), sndB(p, 0), sndB(q, 0), fstB(p, 0)) / scaleB()
@table(2, classesB(), classesB())
def matfB(s: Nat, q: Nat, p: Nat) -> Nat:
    return fround(matB(s, q, p))
@table(classesB())
def flipB(q: Nat) -> Nat:
    return pairB(sndB(q, 0), fstB(q, 0))
@table(classesB())
def spreadB(q: Nat) -> Real:
    return sum(abs(matB(s, q, p)) for s in range(2) for p in range(countB(s, q)))
def broadB(q: Nat) -> Real:
    return max(spreadB(q), spreadB(flipB(q)))
assert 0 < scaleB() and 0 <= widestB() and liveB(1) <= liveB(0) and liveB(0) <= classesB()
assert all(0 < sizeB(p) and all(fstB(p, m) < bondB and sndB(p, m) < bondB and pairB(fstB(p, m), sndB(p, m)) == p and slotB(fstB(p, m), sndB(p, m)) == m for m in range(sizeB(p))) for p in range(classesB()))
assert all(pairB(u, r) < classesB() and slotB(u, r) < sizeB(pairB(u, r)) and fstB(pairB(u, r), slotB(u, r)) == u and sndB(pairB(u, r), slotB(u, r)) == r for u in range(bondB) for r in range(bondB))
assert all(flipB(q) < liveB(0) and sizeB(q) <= 2 and broadB(q) <= widestB() for q in range(liveB(0)))
assert all(countB(s, q) <= (liveB(s) if q < liveB(s) else 0) for s in range(2) for q in range(classesB()))
assert all((p < countB(s, q) or matB(s, q, p) == 0) and matfB(s, q, p) <= 36028797018963968 and abs(fval(matfB(s, q, p)) - matB(s, q, p)) <= ulp for s in range(2) for q in range(classesB()) for p in range(classesB()))
assert all(fstB(pairB(u, r), 0) % bondA == u % bondA and sndB(pairB(u, r), 0) % bondA == r % bondA and fstB(pairB(u, r), 0) // bondA + sndB(pairB(u, r), 0) // bondA == u // bondA + r // bondA for u in range(bondB) for r in range(bondB))

# ---- The strip of width 4 of the PEPS, as a family of matrices. ----
def scaleK() -> Real: ...
assert 0 < scaleK()
@table(2, 2, bondA, bondA, bondA, bondA, bondA, bondA)
def halfK(s: Nat, t: Nat, u: Nat, v: Nat, d: Nat, e: Nat, l: Nat, r: Nat) -> Real:
    return sum(tenA(s, l, m, u, d) * tenA(t, m, r, v, e) for m in range(bondA))
def digit(x: Nat, n: Nat, k: Nat) -> Nat:
    return x // n ** k % n
def stripK(s: Nat, i: Nat, j: Nat) -> Real:
    s0 = digit(s, 2, 0)
    s1 = digit(s, 2, 1)
    s2 = digit(s, 2, 2)
    s3 = digit(s, 2, 3)
    i0 = digit(i, bondA, 0)
    i1 = digit(i, bondA, 1)
    i2 = digit(i, bondA, 2)
    i3 = digit(i, bondA, 3)
    j0 = digit(j, bondA, 0)
    j1 = digit(j, bondA, 1)
    j2 = digit(j, bondA, 2)
    j3 = digit(j, bondA, 3)
    return sum(halfK(s0, s1, i0, i1, j0, j1, l, r) * halfK(s2, s3, i2, i3, j2, j3, r, l) for l in range(bondA) for r in range(bondA))
numK = 2 ** 4
dimK = bondA ** 4
@table(numK, dimK, dimK)
def lowK(s: Nat, i: Nat, j: Nat) -> Real:
    return scaleK() * stripK(s, i, j) if j <= i else 0
def FK(s: Nat, i: Nat, j: Nat) -> Real:
    return lowK(s, max(i, j), min(i, j))

# tr E^4 for E = sum_s F_s (x) F_s, from a family with fewer members and the Frobenius distance to it.
def membersK() -> Nat: ...
def mixK(t: Nat, s: Nat) -> Real: ...
@table(membersK(), dimK, dimK)
def GlowK(t: Nat, i: Nat, j: Nat) -> Nat:
    return fround(sum(mixK(t, s) * FK(s, i, j) for s in range(numK))) if j <= i else 0
@table(membersK(), dimK, dimK)
def GfK(t: Nat, i: Nat, j: Nat) -> Nat:
    return min(GlowK(t, max(i, j), min(i, j)), 36028797018963968)
@table(membersK(), dimK, dimK)
def GK(t: Nat, i: Nat, j: Nat) -> Real:
    return fval(GfK(t, i, j))
def inFFK(s: Nat, t: Nat) -> Real:
    return sum(FK(s, i, i) * FK(t, i, i) + 2 * sum(FK(s, i, j) * FK(t, i, j) for j in range(i)) for i in range(dimK))
def inFGK(s: Nat, t: Nat) -> Real:
    return sum(FK(s, i, i) * GK(t, i, i) + 2 * sum(FK(s, i, j) * GK(t, i, j) for j in range(i)) for i in range(dimK))
def inGGK(s: Nat, t: Nat) -> Real:
    return sum(GK(s, i, i) * GK(t, i, i) + 2 * sum(GK(s, i, j) * GK(t, i, j) for j in range(i)) for i in range(dimK))
squareK = sum(inFFK(s, s) ** 2 + 2 * sum(inFFK(s, t) ** 2 for t in range(s)) for s in range(numK))
farK = sqrt(abs(squareK - 2 * sum(inFGK(s, t) ** 2 for s in range(numK) for t in range(membersK())) + sum(inGGK(s, t) ** 2 for s in range(membersK()) for t in range(membersK()))))
@table(membersK(), membersK(), dimK, dimK)
def PfK(s: Nat, t: Nat, i: Nat, k: Nat) -> Nat:
    def mul(x: Nat, y: Nat) -> Nat:
        return (x // 134217728) * (y // 134217728) + ((x // 134217728) * (y % 134217728) + (x % 134217728) * (y // 134217728)) // 134217728 + 54043195528445952 - (x + y)
    return fend8(sum(mul(GfK(s, i, j), GfK(t, k, j)) // 8 for j in range(dimK)), dimK) if k <= i else 18014398509481984
assert all(fabs(PfK(s, t, i, k)) < 18014398509481984 for s in range(membersK()) for t in range(membersK()) for i in range(dimK) for k in range(dimK))
errPK = dimK * (2 * ulp + 8 * ulp)
def halfPPK(s: Nat, t: Nat, u: Nat, v: Nat, more: Nat) -> Real:
    def mul(x: Nat, y: Nat) -> Nat:
        return (x // 134217728) * (y // 134217728) + ((x // 134217728) * (y % 134217728) + (x % 134217728) * (y // 134217728)) // 134217728 + 54043195528445952 - (x + y)
    return sum(sum(mul(PfK(s, t, i, k), PfK(u, v, i, k)) // 8 for k in range(i + more)) * (8 * ulp) - 2 * real(i + more) for i in range(dimK))
errPPK = sum(sum(real(i + more) * (2 * ulp + errPK + (1 + errPK) * errPK + 8 * ulp) for i in range(dimK)) for more in range(2))
def inPPK(s: Nat, t: Nat, u: Nat, v: Nat) -> Real:
    return (abs(halfPPK(t, s, v, u, 0) + halfPPK(s, t, u, v, 1)) + errPPK) ** 2
@table(membersK(), membersK())
def rowPPK(s: Nat, v: Nat) -> Real:
    return sum(inPPK(s, t, t, v) + 2 * sum(inPPK(s, t, u, v) for u in range(t)) for t in range(membersK())) if v <= s else 0
fourthK = (sqrt(sqrt(sum(rowPPK(s, s) + 2 * sum(rowPPK(s, u) for u in range(s)) for s in range(membersK())))) + farK) ** 4

# tr E^L by Temple's inequality, with a trial matrix of low rank.
def rankK() -> Nat: ...
def trialK(c: Nat, i: Nat) -> Real: ...
@table(dimK, numK, rankK())
def MK(i: Nat, s: Nat, c: Nat) -> Real:
    return sum(FK(s, i, j) * trialK(c, j) for j in range(dimK))
def vK(i: Nat, j: Nat) -> Real:
    return sum(trialK(c, i) * trialK(c, j) for c in range(rankK()))
@table(dimK, dimK)
def EvK(i: Nat, j: Nat) -> Real:
    return sum(MK(i, s, c) * MK(j, s, c) for s in range(numK) for c in range(rankK()))
vvK = sum(vK(i, j) * vK(i, j) for i in range(dimK) for j in range(dimK))
vEvK = sum(vK(i, j) * EvK(i, j) for i in range(dimK) for j in range(dimK))
vEEvK = sum(EvK(i, j) * EvK(i, j) for i in range(dimK) for j in range(dimK))
def ringK(L: Nat) -> Real:
    return min(tb(vvK, vEvK, vEEvK, squareK, 2, L), tb(vvK, vEvK, vEEvK, fourthK, 4, L))
def crude0(L: Nat) -> Real:
    return ringK(L) / (scaleK() ** 2) ** L

# ---- Half of the 4 x 4 dimer transfer matrix, as a family of matrices. ----
def scaleU() -> Real: ...
assert 0 < scaleU()
def siteU(l: Nat, r: Nat, u: Nat, d: Nat, k: Nat, a: Nat, b: Nat) -> Real:
    return weight(digit(u, 2, k) + digit(d, 2, k) + ((a + b) + (digit(l, 2, k) + digit(r, 2, k))))
@table(16, 16, 16, 16)
def loopU(l: Nat, r: Nat, u: Nat, d: Nat) -> Real:
    return sum(sum(siteU(l, r, u, d, 0, a, m) * siteU(l, r, u, d, 1, m, b) for m in range(2)) * sum(siteU(l, r, u, d, 2, b, m) * siteU(l, r, u, d, 3, m, a) for m in range(2)) for a in range(2) for b in range(2))
numU = 2 ** 4 * 2 ** 4
dimU = 2 ** 4 * 2 ** 4
@table(numU, dimU, dimU)
def FU(s: Nat, i: Nat, j: Nat) -> Real:
    return scaleU() * sum(loopU(s // 2 ** 4, m, i // 2 ** 4, j // 2 ** 4) * loopU(m, s % 2 ** 4, i % 2 ** 4, j % 2 ** 4) for m in range(2 ** 4))

# tr E^4 for E = sum_s F_s (x) F_s, from a family with fewer members and the Frobenius distance to it.
def membersU() -> Nat: ...
def mixU(t: Nat, s: Nat) -> Real: ...
@table(membersU(), dimU, dimU)
def GlowU(t: Nat, i: Nat, j: Nat) -> Nat:
    return fround(sum(mixU(t, s) * FU(s, i, j) for s in range(numU))) if j <= i else 0
@table(membersU(), dimU, dimU)
def GfU(t: Nat, i: Nat, j: Nat) -> Nat:
    return min(GlowU(t, max(i, j), min(i, j)), 36028797018963968)
@table(membersU(), dimU, dimU)
def GU(t: Nat, i: Nat, j: Nat) -> Real:
    return fval(GfU(t, i, j))
def inFFU(s: Nat, t: Nat) -> Real:
    return sum(FU(s, i, i) * FU(t, i, i) + 2 * sum(FU(s, i, j) * FU(t, i, j) for j in range(i)) for i in range(dimU))
def inFGU(s: Nat, t: Nat) -> Real:
    return sum(FU(s, i, i) * GU(t, i, i) + 2 * sum(FU(s, i, j) * GU(t, i, j) for j in range(i)) for i in range(dimU))
def inGGU(s: Nat, t: Nat) -> Real:
    return sum(GU(s, i, i) * GU(t, i, i) + 2 * sum(GU(s, i, j) * GU(t, i, j) for j in range(i)) for i in range(dimU))
squareU = sum(inFFU(s, s) ** 2 + 2 * sum(inFFU(s, t) ** 2 for t in range(s)) for s in range(numU))
farU = sqrt(abs(squareU - 2 * sum(inFGU(s, t) ** 2 for s in range(numU) for t in range(membersU())) + sum(inGGU(s, t) ** 2 for s in range(membersU()) for t in range(membersU()))))
@table(membersU(), membersU(), dimU, dimU)
def PfU(s: Nat, t: Nat, i: Nat, k: Nat) -> Nat:
    def mul(x: Nat, y: Nat) -> Nat:
        return (x // 134217728) * (y // 134217728) + ((x // 134217728) * (y % 134217728) + (x % 134217728) * (y // 134217728)) // 134217728 + 54043195528445952 - (x + y)
    return fend8(sum(mul(GfU(s, i, j), GfU(t, k, j)) // 8 for j in range(dimU)), dimU) if k <= i else 18014398509481984
assert all(fabs(PfU(s, t, i, k)) < 18014398509481984 for s in range(membersU()) for t in range(membersU()) for i in range(dimU) for k in range(dimU))
errPU = dimU * (2 * ulp + 8 * ulp)
def halfPPU(s: Nat, t: Nat, u: Nat, v: Nat, more: Nat) -> Real:
    def mul(x: Nat, y: Nat) -> Nat:
        return (x // 134217728) * (y // 134217728) + ((x // 134217728) * (y % 134217728) + (x % 134217728) * (y // 134217728)) // 134217728 + 54043195528445952 - (x + y)
    return sum(sum(mul(PfU(s, t, i, k), PfU(u, v, i, k)) // 8 for k in range(i + more)) * (8 * ulp) - 2 * real(i + more) for i in range(dimU))
errPPU = sum(sum(real(i + more) * (2 * ulp + errPU + (1 + errPU) * errPU + 8 * ulp) for i in range(dimU)) for more in range(2))
def inPPU(s: Nat, t: Nat, u: Nat, v: Nat) -> Real:
    return (abs(halfPPU(t, s, v, u, 0) + halfPPU(s, t, u, v, 1)) + errPPU) ** 2
@table(membersU(), membersU())
def rowPPU(s: Nat, v: Nat) -> Real:
    return sum(inPPU(s, t, t, v) + 2 * sum(inPPU(s, t, u, v) for u in range(t)) for t in range(membersU())) if v <= s else 0
fourthU = (sqrt(sqrt(sum(rowPPU(s, s) + 2 * sum(rowPPU(s, u) for u in range(s)) for s in range(membersU())))) + farU) ** 4

# tr E^L by Temple's inequality, with a trial matrix of low rank.
def rankU() -> Nat: ...
def trialU(c: Nat, i: Nat) -> Real: ...
@table(dimU, numU, rankU())
def MU(i: Nat, s: Nat, c: Nat) -> Real:
    return sum(FU(s, i, j) * trialU(c, j) for j in range(dimU))
def vU(i: Nat, j: Nat) -> Real:
    return sum(trialU(c, i) * trialU(c, j) for c in range(rankU()))
@table(dimU, dimU)
def EvU(i: Nat, j: Nat) -> Real:
    return sum(MU(i, s, c) * MU(j, s, c) for s in range(numU) for c in range(rankU()))
vvU = sum(vU(i, j) * vU(i, j) for i in range(dimU) for j in range(dimU))
vEvU = sum(vU(i, j) * EvU(i, j) for i in range(dimU) for j in range(dimU))
vEEvU = sum(EvU(i, j) * EvU(i, j) for i in range(dimU) for j in range(dimU))
def ringU(L: Nat) -> Real:
    return min(tb(vvU, vEvU, vEEvU, squareU, 2, L), tb(vvU, vEvU, vEEvU, fourthU, 4, L))
tube = root(ringU(1000) / (scaleU() ** 2) ** 1000, 4 * 4 * 1000)
def crude1(L: Nat) -> Real:
    return tube ** (4 * L) * crude0(L)
def crude2(L: Nat) -> Real:
    return (tube ** (4 * L)) ** 2 * crude0(L)
# Network 3 is network 2 with a small MPS, which gives better bounds on the narrow tori.
def crude3(L: Nat) -> Real:
    return crude2(L)

# ---- Network 0: the overlap of the PEPS A and A. Its boundary MPS is F0, with the corner weights cw0. ----
def chi0() -> Nat: ...
def cw0(i: Nat) -> Real: ...
def pos0(i: Nat, k: Nat) -> Nat: ...
def big0(t: Nat) -> Nat: ...
def small0(t: Nat) -> Nat: ...
def code0(s: Nat, t: Nat) -> Nat: ...
def grid0(t: Nat) -> Real: ...
def reach0(i: Nat, s: Nat) -> Nat: ...
def mirror0(s: Nat) -> Nat: ...
def parity0(i: Nat) -> Nat: ...
dim0 = chi0()
num0 = bondA * bondA
blocks0 = dim0 * (dim0 + 1) // 2
@table(dim0)
def sw0(i: Nat) -> Real:
    return sqrt(abs(cw0(i)))
def entry0(s: Nat, t: Nat) -> Real:
    x = code0(min(s, mirror0(s)), t)
    return (grid0(t) if s <= mirror0(s) or parity0(big0(t)) == parity0(small0(t)) else -grid0(t)) * (real(x // 2) if x % 2 == 0 else -real(x // 2 + 1))
@table(num0, dim0, dim0)
def F0(s: Nat, i: Nat, j: Nat) -> Real:
    return entry0(s, pos0(max(i, j), min(i, j)))
assert all(mirror0(s) == s for s in range(num0))

# tr E^4 for E = sum_s F_s (x) F_s, from a family with fewer members and the Frobenius distance to it.
def members0() -> Nat: ...
def mix0(t: Nat, s: Nat) -> Real: ...
@table(members0(), dim0, dim0)
def Glow0(t: Nat, i: Nat, j: Nat) -> Nat:
    return fround(sum(mix0(t, s) * F0(s, i, j) for s in range(num0))) if j <= i else 0
@table(members0(), dim0, dim0)
def Gf0(t: Nat, i: Nat, j: Nat) -> Nat:
    return min(Glow0(t, max(i, j), min(i, j)), 36028797018963968)
@table(members0(), dim0, dim0)
def G0(t: Nat, i: Nat, j: Nat) -> Real:
    return fval(Gf0(t, i, j))
def inFF0(s: Nat, t: Nat) -> Real:
    return sum(F0(s, i, i) * F0(t, i, i) + 2 * sum(F0(s, i, j) * F0(t, i, j) for j in range(i)) for i in range(dim0))
def inFG0(s: Nat, t: Nat) -> Real:
    return sum(F0(s, i, i) * G0(t, i, i) + 2 * sum(F0(s, i, j) * G0(t, i, j) for j in range(i)) for i in range(dim0))
def inGG0(s: Nat, t: Nat) -> Real:
    return sum(G0(s, i, i) * G0(t, i, i) + 2 * sum(G0(s, i, j) * G0(t, i, j) for j in range(i)) for i in range(dim0))
square0 = sum(inFF0(s, s) ** 2 + 2 * sum(inFF0(s, t) ** 2 for t in range(s)) for s in range(num0))
far0 = sqrt(abs(square0 - 2 * sum(inFG0(s, t) ** 2 for s in range(num0) for t in range(members0())) + sum(inGG0(s, t) ** 2 for s in range(members0()) for t in range(members0()))))
@table(members0(), members0(), dim0, dim0)
def Pf0(s: Nat, t: Nat, i: Nat, k: Nat) -> Nat:
    def mul(x: Nat, y: Nat) -> Nat:
        return (x // 134217728) * (y // 134217728) + ((x // 134217728) * (y % 134217728) + (x % 134217728) * (y // 134217728)) // 134217728 + 54043195528445952 - (x + y)
    return fend8(sum(mul(Gf0(s, i, j), Gf0(t, k, j)) // 8 for j in range(dim0)), dim0) if k <= i else 18014398509481984
assert all(fabs(Pf0(s, t, i, k)) < 18014398509481984 for s in range(members0()) for t in range(members0()) for i in range(dim0) for k in range(dim0))
errP0 = dim0 * (2 * ulp + 8 * ulp)
def halfPP0(s: Nat, t: Nat, u: Nat, v: Nat, more: Nat) -> Real:
    def mul(x: Nat, y: Nat) -> Nat:
        return (x // 134217728) * (y // 134217728) + ((x // 134217728) * (y % 134217728) + (x % 134217728) * (y // 134217728)) // 134217728 + 54043195528445952 - (x + y)
    return sum(sum(mul(Pf0(s, t, i, k), Pf0(u, v, i, k)) // 8 for k in range(i + more)) * (8 * ulp) - 2 * real(i + more) for i in range(dim0))
errPP0 = sum(sum(real(i + more) * (2 * ulp + errP0 + (1 + errP0) * errP0 + 8 * ulp) for i in range(dim0)) for more in range(2))
def inPP0(s: Nat, t: Nat, u: Nat, v: Nat) -> Real:
    return (abs(halfPP0(t, s, v, u, 0) + halfPP0(s, t, u, v, 1)) + errPP0) ** 2
@table(members0(), members0())
def rowPP0(s: Nat, v: Nat) -> Real:
    return sum(inPP0(s, t, t, v) + 2 * sum(inPP0(s, t, u, v) for u in range(t)) for t in range(members0())) if v <= s else 0
fourth0 = (sqrt(sqrt(sum(rowPP0(s, s) + 2 * sum(rowPP0(s, u) for u in range(s)) for s in range(members0())))) + far0) ** 4
power0 = fourth0

# The enlarged corner Q = F c F W, in fixed point, in three steps.
def V0(i: Nat, s: Nat, j: Nat) -> Real:
    return F0(s, i, j) * sw0(j) / sw0(i)
def W0(i: Nat, s: Nat, j: Nat) -> Real:
    return F0(s, i, j) * cw0(j) / (sw0(j) * sw0(i))
@table(dim0 * num0, dim0)
def Vf0(x: Nat, j: Nat) -> Nat:
    return fround(V0(x // num0, x % num0, j))
@table(dim0 * num0, dim0)
def Wf0(x: Nat, j: Nat) -> Nat:
    return Vf0(x, j) if 0 < cw0(j) else 36028797018963968 - Vf0(x, j)
assert all(0 < sw0(i) for i in range(dim0))
assert all(pos0(i, k) < blocks0 and big0(pos0(i, k)) == i and small0(pos0(i, k)) == k for i in range(dim0) for k in range(i + 1))
assert all(reach0(i, s) <= dim0 and all(j < reach0(i, s) or F0(s, i, j) == 0 for j in range(dim0)) for i in range(dim0) for s in range(num0))
assert all(Vf0(i * num0 + s, j) <= 36028797018963968 and abs(fval(Vf0(i * num0 + s, j)) - V0(i, s, j)) <= ulp / 2 + ulp / 100 for i in range(dim0) for s in range(num0) for j in range(dim0))
assert all(Wf0(i * num0 + s, j) <= 36028797018963968 and abs(fval(Wf0(i * num0 + s, j)) - W0(i, s, j)) <= ulp / 2 + ulp / 100 for i in range(dim0) for s in range(num0) for j in range(dim0))
assert all(sum(fabs(Vf0(i * num0 + s, j)) + 2 for j in range(dim0)) <= 54043195528445952 for i in range(dim0) for s in range(num0))
def left0(p: Nat, p2: Nat, m: Nat) -> Nat:
    return fstA(p, m // sizeA(p2)) * bondA + fstA(p2, m % sizeA(p2))
def right0(p: Nat, p2: Nat, m: Nat) -> Nat:
    return sndA(p, m // sizeA(p2)) * bondA + sndA(p2, m % sizeA(p2))
def dotH0(u: Nat, v: Nat, n: Nat) -> Nat:
    def mul(x: Nat, y: Nat) -> Nat:
        return (x // 134217728) * (y // 134217728) + ((x // 134217728) * (y % 134217728) + (x % 134217728) * (y // 134217728)) // 134217728 + 54043195528445952 - (x + y)
    return sum(mul(Vf0(u, j), Wf0(v, j)) for j in range(n)) + n + 54043195528445952 - n * 36028797018963968
def stepH0(i: Nat, k: Nat, u: Nat, r: Nat) -> Nat:
    return dotH0(i * num0 + u, k * num0 + r, min(reach0(i, u), reach0(k, r)))
@table(blocks0, liveA(0), liveA(0))
def Hf0(t: Nat, p2: Nat, p: Nat) -> Nat:
    return sum(stepH0(big0(t), small0(t), left0(p, p2, m), right0(p, p2, m)) for m in range(sizeA(p) * sizeA(p2))) + 18014398509481984 - sizeA(p) * sizeA(p2) * 54043195528445952
assert all(fabs(Hf0(t, p2, p)) < 18014398509481984 for t in range(blocks0) for p2 in range(liveA(0)) for p in range(liveA(0)))
errH0 = 4 * (dim0 * (2.03 * ulp))
def stepT0(t: Nat, s: Nat, q: Nat, p2: Nat) -> Nat:
    def mul(x: Nat, y: Nat) -> Nat:
        return (x // 134217728) * (y // 134217728) + ((x // 134217728) * (y % 134217728) + (x % 134217728) * (y // 134217728)) // 134217728 + 54043195528445952 - (x + y)
    return fend(sum(mul(matfA(s, q, p), Hf0(t, p2, p)) for p in range(countA(s, q))), countA(s, q))
@table(blocks0, liveA(0), liveA(0))
def Tzero0(t: Nat, q: Nat, p2: Nat) -> Nat:
    return stepT0(t, 0, q, p2)
@table(blocks0, liveA(1), liveA(1))
def Tone0(t: Nat, q: Nat, p2: Nat) -> Nat:
    return stepT0(t, 1, q, p2)
def Tf0(t: Nat, s: Nat, q: Nat, p2: Nat) -> Nat:
    return Tzero0(t, q, p2) if s == 0 else Tone0(t, q, p2)
assert all(fabs(Tf0(t, s, q, p2)) < 18014398509481984 for t in range(blocks0) for s in range(2) for q in range(liveA(s)) for p2 in range(liveA(s)))
def errT0(a: Real) -> Real:
    return liveA(0) * (3 * ulp) + a * errH0
def terms0(s: Nat, q: Nat, q2: Nat) -> Nat:
    return countA(s, q2) if q < liveA(s) else 0
def stepQ0(t: Nat, q: Nat, q2: Nat) -> Nat:
    def mul(x: Nat, y: Nat) -> Nat:
        return (x // 134217728) * (y // 134217728) + ((x // 134217728) * (y % 134217728) + (x % 134217728) * (y // 134217728)) // 134217728 + 54043195528445952 - (x + y)
    return fend(sum(mul(matfA(s, q2, p2), Tzero0(t, q, p2) if s == 0 else Tone0(t, q, p2)) for s in range(2) for p2 in range(terms0(s, q, q2))), sum(terms0(s, q, q2) for s in range(2)))
def rowQ0(i: Nat, q: Nat, q2: Nat, k: Nat) -> Nat:
    return stepQ0(pos0(i, k), q, q2) if k <= i else stepQ0(pos0(k, i), flipA(q), flipA(q2))
def line0(i: Nat, q: Nat, q2: Nat) -> Nat:
    return (i * liveA(0) + q) * liveA(0) + q2
@table(dim0 * liveA(0) * liveA(0), dim0)
def Qf0(x: Nat, k: Nat) -> Nat:
    return rowQ0(x // liveA(0) // liveA(0), x // liveA(0) % liveA(0), x % liveA(0), k)
assert all(fabs(Qf0(line0(i, q, q2), k)) < 18014398509481984 for i in range(dim0) for q in range(liveA(0)) for q2 in range(liveA(0)) for k in range(dim0))
def errEntry0(a: Real, b: Real) -> Real:
    return 2 * (liveA(0) * (3 * ulp)) + b * errT0(a)
errQ0 = errEntry0(widestA(), widestA())
unit0 = scaleA() * scaleA()
@table(num0, num0)
def indexF0(l: Nat, d: Nat) -> Nat:
    return pairA(l // bondA, d // bondA)
@table(num0, num0)
def indexG0(l: Nat, d: Nat) -> Nat:
    return pairA(l % bondA, d % bondA)
def entryQ0(i: Nat, k: Nat, q: Nat, q2: Nat) -> Nat:
    return Qf0(line0(i, q, q2), k) if q < liveA(0) and q2 < liveA(0) else 18014398509481984
def partQ0(i: Nat, l: Nat, k: Nat) -> Real:
    @table(num0)
    def x(d: Nat) -> Nat:
        return entryQ0(i, k, indexF0(l, d), indexG0(l, d))
    return fexact(sum(fmul(x(d), x(d)) for d in range(num0)), sum(frem(x(d), x(d)) for d in range(num0)), num0)
@table(dim0, num0)
def rowNorm0(i: Nat, l: Nat) -> Real:
    return sum((unit0 * sw0(i) * sw0(k)) ** 2 * partQ0(i, l, k) for k in range(dim0)) if l <= mirror0(l) else 0
normQ0 = sqrt(sum(rowNorm0(i, min(l, mirror0(l))) for l in range(num0) for i in range(dim0)))
mass0 = num0 * sum(sw0(i) ** 2 for i in range(dim0))

# Baxter's partition function with one site. Its largest blocks are computed again in ball arithmetic.
def precise0(t: Nat) -> Nat: ...
def exactBlock0(i: Nat, k: Nat) -> Real:
    @table(num0, dim0)
    def y(r: Nat, j: Nat) -> Real:
        return F0(r, k, j) * cw0(j) / (sw0(i) * sw0(k))
    def part(u: Nat, r: Nat) -> Real:
        return sum(F0(u, i, j) * y(r, j) for j in range(dim0))
    @table(liveA(0), liveA(0))
    def h(p2: Nat, p: Nat) -> Real:
        return sum(part(left0(p, p2, m), right0(p, p2, m)) for m in range(sizeA(p) * sizeA(p2)))
    @table(2, liveA(0), liveA(0))
    def t(s: Nat, q: Nat, p2: Nat) -> Real:
        return sum(matA(s, q, p) * h(p2, p) for p in range(countA(s, q)))
    return sum(h(q2, q) * sum(matA(s, q2, p2) * t(s, q, p2) for s in range(2) for p2 in range(countA(s, q2))) for q in range(liveA(0)) for q2 in range(liveA(0)))
def roughBlock0(i: Nat, k: Nat) -> Real:
    t = pos0(i, k)
    return sum(fexact(sum(fmul(Hf0(t, q2, q), Qf0(line0(i, q, q2), k)) for q2 in range(liveA(0))), sum(frem(Hf0(t, q2, q), Qf0(line0(i, q, q2), k)) for q2 in range(liveA(0))), liveA(0)) for q in range(liveA(0)))
def errBlock0(i: Nat, k: Nat) -> Real:
    t = pos0(i, k)
    return 0 if precise0(t) == 1 else sum(sum(fabs(Hf0(t, q2, q)) for q2 in range(liveA(0))) * ulp * errQ0 + sum(fabs(Qf0(line0(i, q, q2), k)) for q2 in range(liveA(0))) * ulp * errH0 + liveA(0) * (errH0 * errQ0) for q in range(liveA(0)))
def block0(i: Nat, k: Nat) -> Real:
    return exactBlock0(i, k) if precise0(pos0(i, k)) == 1 else roughBlock0(i, k)
def share0(i: Nat, k: Nat) -> Real:
    return unit0 * (cw0(i) * cw0(k)) * (sw0(i) * sw0(k)) ** 2
ztwo0 = sum(share0(i, i) * block0(i, i) + 2 * sum(share0(i, k) * block0(i, k) for k in range(i)) for i in range(dim0))
errZ0 = sum(abs(share0(i, i)) * errBlock0(i, i) + 2 * sum(abs(share0(i, k)) * errBlock0(i, k) for k in range(i)) for i in range(dim0))
def Y0(s: Nat, j: Nat, k: Nat) -> Real:
    return cw0(j) * F0(s, j, k)
zzero0 = sum(cw0(i) ** 2 * cw0(i) ** 2 for i in range(dim0))
zone0 = sum((Y0(s, j, k) * cw0(k)) ** 2 for s in range(num0) for j in range(dim0) for k in range(dim0))
def rowYY0(i: Nat) -> Real:
    @table(num0, dim0)
    def y(s: Nat, j: Nat) -> Real:
        return cw0(j) ** 2 * F0(s, i, j)
    def g(k: Nat) -> Real:
        return sum(y(s, j) * F0(s, k, j) for s in range(num0) for j in range(reach0(i, s)))
    return g(i) ** 2 + 2 * sum(g(k) ** 2 for k in range(i))
normYY0 = sum(rowYY0(i) for i in range(dim0))

# Q times an almost orthonormal basis X of its leading eigenvectors. The first columns of X are those of Y.
def extra0() -> Nat: ...
def length0(c: Nat) -> Real: ...
def codeX0(c: Nat, s: Nat, k: Nat) -> Nat: ...
def gridX0(c: Nat, k: Nat) -> Nat: ...
def reachX0(c: Nat, s: Nat) -> Nat: ...
def R0(c: Nat, a: Nat) -> Real: ...
cols0 = dim0 + extra0()
def entryX0(c: Nat, s: Nat, k: Nat) -> Nat:
    x = codeX0(c, min(s, mirror0(s)), k)
    return turn(18014398509481984 + x // 2 * gridX0(c, k) if x % 2 == 0 else 18014398509481984 - (x // 2 + 1) * gridX0(c, k), 0 if s <= mirror0(s) else parity0(k) + parity0(dim0 + c))
@table(cols0 * num0, dim0)
def Xf0(x: Nat, k: Nat) -> Nat:
    c = x // num0
    return fround(sw0(k) * Y0(x % num0, k, c) / length0(c)) if c < dim0 else entryX0(c - dim0, x % num0, k)
assert all(reachX0(c, s) <= dim0 and sum(fabs(Xf0(c * num0 + s, k)) + 2 for k in range(reachX0(c, s))) <= 54043195528445952 and all(Xf0(c * num0 + s, k) <= 36028797018963968 and (k < reachX0(c, s) or Xf0(c * num0 + s, k) == 18014398509481984) for k in range(dim0)) for c in range(cols0) for s in range(num0))
def dotN0(u: Nat, v: Nat, n: Nat) -> Nat:
    def mul(x: Nat, y: Nat) -> Nat:
        return (x // 134217728) * (y // 134217728) + ((x // 134217728) * (y % 134217728) + (x % 134217728) * (y // 134217728)) // 134217728 + 54043195528445952 - (x + y)
    return sum(mul(Xf0(v, k), Qf0(u, k)) for k in range(n)) + n + 54043195528445952 - n * 36028797018963968
def stepN0(i: Nat, l: Nat, c: Nat) -> Nat:
    return sum(dotN0(line0(i, indexF0(l, d), indexG0(l, d)), c * num0 + d, reachX0(c, d)) if indexF0(l, d) < liveA(0) and indexG0(l, d) < liveA(0) else 54043195528445952 for d in range(num0)) + 18014398509481984 - num0 * 54043195528445952
@table(dim0, (cols0 + 3) // 4, num0, 4)
def cacheN0(i: Nat, b: Nat, l: Nat, e: Nat) -> Nat:
    return stepN0(i, l, b * 4 + e) if b * 4 + e < cols0 and l <= mirror0(l) else 0
def Nf0(i: Nat, l: Nat, c: Nat) -> Nat:
    return turn(cacheN0(i, c // 4, min(l, mirror0(l)), c % 4), 0 if l <= mirror0(l) else parity0(i) + parity0(c))
assert all(fabs(Nf0(i, l, c)) < 18014398509481984 for i in range(dim0) for l in range(num0) for c in range(cols0))
errN0 = sqrt(unit0 ** 2 * mass0 * sum(sum(reachX0(c, d) * ulp for d in range(num0)) ** 2 for c in range(cols0)))
def X0(s: Nat, k: Nat, c: Nat) -> Real:
    return fval(Xf0(c * num0 + s, k)) / sw0(k)
def N0(s: Nat, i: Nat, c: Nat) -> Real:
    return unit0 * sw0(i) * fval(Nf0(i, s, c))
errY0 = sqrt(sum((Y0(s, j, k) - X0(s, j, k) * length0(k)) ** 2 for s in range(num0) for j in range(dim0) for k in range(dim0)))
normY0 = sqrt(sum(Y0(s, j, k) ** 2 for s in range(num0) for j in range(dim0) for k in range(dim0)))
nu0 = ztwo0 / zone0
miss0 = sqrt(sum((N0(s, j, k) * length0(k) - nu0 * (Y0(s, j, k) * cw0(k))) ** 2 for s in range(num0) for j in range(dim0) for k in range(dim0)))

# Exact Gram matrices of X and N. The bond states that are their own mirror images come first, and then one of each pair.
def single0() -> Nat: ...
def paired0() -> Nat: ...
def order0(m: Nat) -> Nat: ...
def where0(s: Nat) -> Nat: ...
@table(cols0 * dim0, single0() + paired0())
def Xt0(x: Nat, m: Nat) -> Nat:
    return Xf0(x // dim0 * num0 + order0(m), x % dim0)
@table(cols0 * dim0, single0() + paired0())
def Nt0(x: Nat, m: Nat) -> Nat:
    return Nf0(x % dim0, order0(m), x // dim0)
def dotXX0(u: Nat, v: Nat, n: Nat) -> Real:
    def part(start: Nat, size: Nat) -> Real:
        return fexact(sum(fmul(Xt0(u, start + m), Xt0(v, start + m)) for m in range(size)), sum(frem(Xt0(u, start + m), Xt0(v, start + m)) for m in range(size)), size)
    return part(0, single0()) + 2 * part(single0(), paired0()) if n % 2 == 0 else part(0, single0())
def dotXN0(u: Nat, v: Nat, n: Nat) -> Real:
    def part(start: Nat, size: Nat) -> Real:
        return fexact(sum(fmul(Xt0(u, start + m), Nt0(v, start + m)) for m in range(size)), sum(frem(Xt0(u, start + m), Nt0(v, start + m)) for m in range(size)), size)
    return part(0, single0()) + 2 * part(single0(), paired0()) if n % 2 == 0 else part(0, single0())
def dotNN0(u: Nat, v: Nat, n: Nat) -> Real:
    def part(start: Nat, size: Nat) -> Real:
        return fexact(sum(fmul(Nt0(u, start + m), Nt0(v, start + m)) for m in range(size)), sum(frem(Nt0(u, start + m), Nt0(v, start + m)) for m in range(size)), size)
    return part(0, single0()) + 2 * part(single0(), paired0()) if n % 2 == 0 else part(0, single0())
@table(dim0)
def wXX0(i: Nat) -> Real:
    return 1 / sw0(i) ** 2
@table(dim0)
def wNN0(i: Nat) -> Real:
    return (unit0 * sw0(i)) ** 2
@table(cols0, cols0)
def XX0(a: Nat, b: Nat) -> Real:
    return sum(wXX0(i) * dotXX0(a * dim0 + i, b * dim0 + i, parity0(a) + parity0(b)) for i in range(dim0)) if b <= a else 0
@table(cols0, cols0)
def NN0(a: Nat, b: Nat) -> Real:
    return sum(wNN0(i) * dotNN0(a * dim0 + i, b * dim0 + i, parity0(a) + parity0(b)) for i in range(dim0)) if b <= a else 0
@table(dim0, cols0)
def XN0(a: Nat, b: Nat) -> Real:
    return unit0 * sum(dotXN0(a * dim0 + i, b * dim0 + i, parity0(a) + parity0(b)) for i in range(dim0))

# The triangular matrix R makes X orthonormal.
@table(cols0, cols0)
def XXR0(c: Nat, a: Nat) -> Real:
    return sum(XX0(max(a, b), min(a, b)) * R0(c, b) for b in range(c + 1))
@table(cols0, cols0)
def NNR0(c: Nat, a: Nat) -> Real:
    return sum(NN0(max(a, b), min(a, b)) * R0(c, b) for b in range(c + 1))
@table(cols0, cols0)
def RNNR0(c: Nat, e: Nat) -> Real:
    return sum(NNR0(c, a) * R0(e, a) for a in range(e + 1))
assert psd(cols0, lambda c, e: (1 if c == e else real(0)) - sum(XXR0(c, a) * R0(e, a) for a in range(e + 1)))
errR0 = errN0 * (1 + sqrt(sum(((R0(c, a) if a <= c else 0) - (1 if a == c else real(0))) ** 2 for a in range(cols0) for c in range(cols0))))
normN0 = sqrt(sum(RNNR0(c, c) for c in range(cols0)))
mu0 = nu0 ** 2 * zone0 / normYY0
inside0 = sqrt(abs(sum(RNNR0(c, e) ** 2 for c in range(cols0) for e in range(cols0)) - 2 * mu0 * sum((length0(k) * sum(XN0(k, a) * R0(c, a) for a in range(c + 1))) ** 2 for k in range(dim0) for c in range(cols0)) + mu0 ** 2 * sum((length0(k) * XX0(max(k, j), min(k, j)) * length0(j)) ** 2 for k in range(dim0) for j in range(dim0))))
distQ0 = sqrt(sum((unit0 * sw0(i) * sw0(k)) ** 2 for i in range(dim0) for k in range(dim0)) * sum(errEntry0(broadA(indexF0(min(l, mirror0(l)), d)), broadA(indexG0(min(l, mirror0(l)), d))) ** 2 for l in range(num0) for d in range(num0)))
residual0 = distQ0 * (2 * normQ0 + distQ0) + (normQ0 ** 2 - normN0 ** 2) + errR0 * (4 * normN0 + errR0) + inside0 + mu0 * (errY0 * (2 * normY0 + errY0))
errMiss0 = distQ0 * normY0 + normQ0 * errY0 + errN0 * sqrt(sum(length0(k) ** 2 for k in range(dim0)))
lowMoment0 = miss0 ** 2 - 2 * miss0 * errMiss0 + 2 * nu0 * (ztwo0 - errZ0) - nu0 ** 2 * zone0
highMoment0 = residual0 ** 2 + 2 * mu0 * ((miss0 + errMiss0) ** 2 + 2 * nu0 * (ztwo0 + errZ0) - nu0 ** 2 * zone0) - mu0 ** 2 * normYY0
assert 0 <= nu0 and 0 <= mu0 and 0 < ztwo0 - errZ0 and 0 < zone0

# The exchange of the two layers, which gave half of the rows of N from the other half.
assert all(mirror0(s) < num0 and mirror0(mirror0(s)) == s for s in range(num0))
assert all(F0(mirror0(s), i, j) == (F0(s, i, j) if (parity0(i) + parity0(j)) % 2 == 0 else -F0(s, i, j)) for s in range(num0) for i in range(dim0) for j in range(dim0))
assert all(Xf0(c * num0 + mirror0(s), k) == turn(Xf0(c * num0 + s, k), parity0(k) + parity0(c)) for c in range(cols0) for s in range(num0) for k in range(dim0))
assert num0 == single0() + paired0() + paired0() and all(order0(m) < num0 and where0(order0(m)) == m and where0(m) < num0 and order0(where0(m)) == m for m in range(num0)) and all(order0(single0() + paired0() + m) == mirror0(order0(single0() + m)) for m in range(paired0()))
assert all(Nf0(i, mirror0(order0(single0() + m)), c) == turn(Nf0(i, order0(single0() + m), c), parity0(i) + parity0(c)) for i in range(dim0) for m in range(paired0()) for c in range(cols0))
rayleigh0 = (ztwo0 - errZ0) / zone0

# Bounds on this network on tori of growing width.
def normMps0(L: Nat) -> Real:
    return tb(zzero0, zone0, normYY0, power0, width(0), L)
def above0(n: Nat, M: Nat) -> Real:
    return crude0(M) if n == 0 else tb(normMps0(width(n)), rayleigh0 ** width(n), tb(normYY0, lowMoment0, highMoment0, root(crude0(1000), 1000) ** 2 * power0, width(0), width(n)), above0(n - 1, width(n)), width(n - 1), M)
def below0(L: Nat) -> Real:
    return (rayleigh0 ** L / normMps0(L)) ** L
least0 = rayleigh0 / root(normMps0(1000000000000000), 1000000000000000)
most0 = root(above0(stages(), width(stages())), width(stages()) * width(stages()))

# ---- Network 1: the overlap of the PEPS A and B. Its boundary MPS is F1, with the corner weights cw1. ----
def chi1() -> Nat: ...
def cw1(i: Nat) -> Real: ...
def pos1(i: Nat, k: Nat) -> Nat: ...
def big1(t: Nat) -> Nat: ...
def small1(t: Nat) -> Nat: ...
def code1(s: Nat, t: Nat) -> Nat: ...
def grid1(t: Nat) -> Real: ...
def reach1(i: Nat, s: Nat) -> Nat: ...
def mirror1(s: Nat) -> Nat: ...
def parity1(i: Nat) -> Nat: ...
dim1 = chi1()
num1 = bondA * bondB
# Left out here: 69 repetitive lines, which define sw1, entry1, F1, members1, mix1, Glow1, Gf1, G1, inFF1, inFG1, inGG1, Pf1 and more.

def left1(p: Nat, p2: Nat, m: Nat) -> Nat:
    return fstA(p, m // sizeB(p2)) * bondB + fstB(p2, m % sizeB(p2))
def right1(p: Nat, p2: Nat, m: Nat) -> Nat:
    return sndA(p, m // sizeB(p2)) * bondB + sndB(p2, m % sizeB(p2))
def dotH1(u: Nat, v: Nat, n: Nat) -> Nat:
    def mul(x: Nat, y: Nat) -> Nat:
        return (x // 134217728) * (y // 134217728) + ((x // 134217728) * (y % 134217728) + (x % 134217728) * (y // 134217728)) // 134217728 + 54043195528445952 - (x + y)
    return sum(mul(Vf1(u, j), Wf1(v, j)) for j in range(n)) + n + 54043195528445952 - n * 36028797018963968
def stepH1(i: Nat, k: Nat, u: Nat, r: Nat) -> Nat:
    return dotH1(i * num1 + u, k * num1 + r, min(reach1(i, u), reach1(k, r)))
@table(blocks1, liveB(0), liveA(0))
def Hf1(t: Nat, p2: Nat, p: Nat) -> Nat:
    return sum(stepH1(big1(t), small1(t), left1(p, p2, m), right1(p, p2, m)) for m in range(sizeA(p) * sizeB(p2))) + 18014398509481984 - sizeA(p) * sizeB(p2) * 54043195528445952
assert all(fabs(Hf1(t, p2, p)) < 18014398509481984 for t in range(blocks1) for p2 in range(liveB(0)) for p in range(liveA(0)))
errH1 = 4 * (dim1 * (2.03 * ulp))
def stepT1(t: Nat, s: Nat, q: Nat, p2: Nat) -> Nat:
    def mul(x: Nat, y: Nat) -> Nat:
        return (x // 134217728) * (y // 134217728) + ((x // 134217728) * (y % 134217728) + (x % 134217728) * (y // 134217728)) // 134217728 + 54043195528445952 - (x + y)
    return fend(sum(mul(matfA(s, q, p), Hf1(t, p2, p)) for p in range(countA(s, q))), countA(s, q))
@table(blocks1, liveA(0), liveB(0))
def Tzero1(t: Nat, q: Nat, p2: Nat) -> Nat:
    return stepT1(t, 0, q, p2)
@table(blocks1, liveA(1), liveB(1))
def Tone1(t: Nat, q: Nat, p2: Nat) -> Nat:
    return stepT1(t, 1, q, p2)
def Tf1(t: Nat, s: Nat, q: Nat, p2: Nat) -> Nat:
    return Tzero1(t, q, p2) if s == 0 else Tone1(t, q, p2)
assert all(fabs(Tf1(t, s, q, p2)) < 18014398509481984 for t in range(blocks1) for s in range(2) for q in range(liveA(s)) for p2 in range(liveB(s)))
def errT1(a: Real) -> Real:
    return liveA(0) * (3 * ulp) + a * errH1
def terms1(s: Nat, q: Nat, q2: Nat) -> Nat:
    return countB(s, q2) if q < liveA(s) else 0
def stepQ1(t: Nat, q: Nat, q2: Nat) -> Nat:
    def mul(x: Nat, y: Nat) -> Nat:
        return (x // 134217728) * (y // 134217728) + ((x // 134217728) * (y % 134217728) + (x % 134217728) * (y // 134217728)) // 134217728 + 54043195528445952 - (x + y)
    return fend(sum(mul(matfB(s, q2, p2), Tzero1(t, q, p2) if s == 0 else Tone1(t, q, p2)) for s in range(2) for p2 in range(terms1(s, q, q2))), sum(terms1(s, q, q2) for s in range(2)))
def rowQ1(i: Nat, q: Nat, q2: Nat, k: Nat) -> Nat:
    return stepQ1(pos1(i, k), q, q2) if k <= i else stepQ1(pos1(k, i), flipA(q), flipB(q2))
def line1(i: Nat, q: Nat, q2: Nat) -> Nat:
    return (i * liveA(0) + q) * liveB(0) + q2
@table(dim1 * liveA(0) * liveB(0), dim1)
def Qf1(x: Nat, k: Nat) -> Nat:
    return rowQ1(x // liveB(0) // liveA(0), x // liveB(0) % liveA(0), x % liveB(0), k)
assert all(fabs(Qf1(line1(i, q, q2), k)) < 18014398509481984 for i in range(dim1) for q in range(liveA(0)) for q2 in range(liveB(0)) for k in range(dim1))
def errEntry1(a: Real, b: Real) -> Real:
    return 2 * (liveB(0) * (3 * ulp)) + b * errT1(a)
errQ1 = errEntry1(widestA(), widestB())
unit1 = scaleA() * scaleB()
@table(num1, num1)
def indexF1(l: Nat, d: Nat) -> Nat:
    return pairA(l // bondB, d // bondB)
@table(num1, num1)
def indexG1(l: Nat, d: Nat) -> Nat:
    return pairB(l % bondB, d % bondB)
def entryQ1(i: Nat, k: Nat, q: Nat, q2: Nat) -> Nat:
    return Qf1(line1(i, q, q2), k) if q < liveA(0) and q2 < liveB(0) else 18014398509481984
def partQ1(i: Nat, l: Nat, k: Nat) -> Real:
    @table(num1)
    def x(d: Nat) -> Nat:
        return entryQ1(i, k, indexF1(l, d), indexG1(l, d))
    return fexact(sum(fmul(x(d), x(d)) for d in range(num1)), sum(frem(x(d), x(d)) for d in range(num1)), num1)
@table(dim1, num1)
def rowNorm1(i: Nat, l: Nat) -> Real:
    return sum((unit1 * sw1(i) * sw1(k)) ** 2 * partQ1(i, l, k) for k in range(dim1)) if l <= mirror1(l) else 0
normQ1 = sqrt(sum(rowNorm1(i, min(l, mirror1(l))) for l in range(num1) for i in range(dim1)))
mass1 = num1 * sum(sw1(i) ** 2 for i in range(dim1))

# Baxter's partition function with one site. Its largest blocks are computed again in ball arithmetic.
def precise1(t: Nat) -> Nat: ...
def exactBlock1(i: Nat, k: Nat) -> Real:
    @table(num1, dim1)
    def y(r: Nat, j: Nat) -> Real:
        return F1(r, k, j) * cw1(j) / (sw1(i) * sw1(k))
    def part(u: Nat, r: Nat) -> Real:
        return sum(F1(u, i, j) * y(r, j) for j in range(dim1))
    @table(liveB(0), liveA(0))
    def h(p2: Nat, p: Nat) -> Real:
        return sum(part(left1(p, p2, m), right1(p, p2, m)) for m in range(sizeA(p) * sizeB(p2)))
    @table(2, liveA(0), liveB(0))
    def t(s: Nat, q: Nat, p2: Nat) -> Real:
        return sum(matA(s, q, p) * h(p2, p) for p in range(countA(s, q)))
    return sum(h(q2, q) * sum(matB(s, q2, p2) * t(s, q, p2) for s in range(2) for p2 in range(countB(s, q2))) for q in range(liveA(0)) for q2 in range(liveB(0)))
def roughBlock1(i: Nat, k: Nat) -> Real:
    t = pos1(i, k)
    return sum(fexact(sum(fmul(Hf1(t, q2, q), Qf1(line1(i, q, q2), k)) for q2 in range(liveB(0))), sum(frem(Hf1(t, q2, q), Qf1(line1(i, q, q2), k)) for q2 in range(liveB(0))), liveB(0)) for q in range(liveA(0)))
def errBlock1(i: Nat, k: Nat) -> Real:
    t = pos1(i, k)
    return 0 if precise1(t) == 1 else sum(sum(fabs(Hf1(t, q2, q)) for q2 in range(liveB(0))) * ulp * errQ1 + sum(fabs(Qf1(line1(i, q, q2), k)) for q2 in range(liveB(0))) * ulp * errH1 + liveB(0) * (errH1 * errQ1) for q in range(liveA(0)))
# Left out here: 39 repetitive lines, which define block1, share1, Y1, rowYY1, extra1, length1, codeX1, gridX1, reachX1, R1, entryX1, Xf1 and more.

def stepN1(i: Nat, l: Nat, c: Nat) -> Nat:
    return sum(dotN1(line1(i, indexF1(l, d), indexG1(l, d)), c * num1 + d, reachX1(c, d)) if indexF1(l, d) < liveA(0) and indexG1(l, d) < liveB(0) else 54043195528445952 for d in range(num1)) + 18014398509481984 - num1 * 54043195528445952
# Left out here: 70 repetitive lines, which define cacheN1, Nf1, X1, N1, single1, paired1, order1, where1, Xt1, Nt1, dotXX1, dotXN1 and more.

distQ1 = sqrt(sum((unit1 * sw1(i) * sw1(k)) ** 2 for i in range(dim1) for k in range(dim1)) * sum(errEntry1(broadA(indexF1(min(l, mirror1(l)), d)), broadB(indexG1(min(l, mirror1(l)), d))) ** 2 for l in range(num1) for d in range(num1)))
# Left out here: 36 repetitive lines, which define normMps1, above1, below1, chi2, cw2, pos2, big2, small2, code2, grid2, reach2, mirror2 and more.

num2 = bondB * bondB
blocks2 = dim2 * (dim2 + 1) // 2
@table(dim2)
def sw2(i: Nat) -> Real:
    return sqrt(abs(cw2(i)))
def entry2(s: Nat, t: Nat) -> Real:
    x = code2(min(s, mirror2(s)), t)
    return (grid2(t) if s <= mirror2(s) or parity2(big2(t)) == parity2(small2(t)) else -grid2(t)) * (real(x // 2) if x % 2 == 0 else -real(x // 2 + 1))
@table(num2, dim2, dim2)
def F2(s: Nat, i: Nat, j: Nat) -> Real:
    return entry2(s, pos2(max(i, j), min(i, j)))
assert all(mirror2(s) // bondB == s % bondB and mirror2(s) % bondB == s // bondB for s in range(num2))

# Left out here: 57 repetitive lines, which define members2, mix2, Glow2, Gf2, G2, inFF2, inFG2, inGG2, Pf2, halfPP2, inPP2, rowPP2 and more.

def left2(p: Nat, p2: Nat, m: Nat) -> Nat:
    return fstB(p, m // sizeB(p2)) * bondB + fstB(p2, m % sizeB(p2))
def right2(p: Nat, p2: Nat, m: Nat) -> Nat:
    return sndB(p, m // sizeB(p2)) * bondB + sndB(p2, m % sizeB(p2))
def dotH2(u: Nat, v: Nat, n: Nat) -> Nat:
    def mul(x: Nat, y: Nat) -> Nat:
        return (x // 134217728) * (y // 134217728) + ((x // 134217728) * (y % 134217728) + (x % 134217728) * (y // 134217728)) // 134217728 + 54043195528445952 - (x + y)
    return sum(mul(Vf2(u, j), Wf2(v, j)) for j in range(n)) + n + 54043195528445952 - n * 36028797018963968
def stepH2(i: Nat, k: Nat, u: Nat, r: Nat) -> Nat:
    return dotH2(i * num2 + u, k * num2 + r, min(reach2(i, u), reach2(k, r)))
@table(blocks2, liveB(0), liveB(0))
def Hf2(t: Nat, p2: Nat, p: Nat) -> Nat:
    return sum(stepH2(big2(t), small2(t), left2(p, p2, m), right2(p, p2, m)) for m in range(sizeB(p) * sizeB(p2))) + 18014398509481984 - sizeB(p) * sizeB(p2) * 54043195528445952
assert all(fabs(Hf2(t, p2, p)) < 18014398509481984 for t in range(blocks2) for p2 in range(liveB(0)) for p in range(liveB(0)))
errH2 = 4 * (dim2 * (2.03 * ulp))
def stepT2(t: Nat, s: Nat, q: Nat, p2: Nat) -> Nat:
    def mul(x: Nat, y: Nat) -> Nat:
        return (x // 134217728) * (y // 134217728) + ((x // 134217728) * (y % 134217728) + (x % 134217728) * (y // 134217728)) // 134217728 + 54043195528445952 - (x + y)
    return fend(sum(mul(matfB(s, q, p), Hf2(t, p2, p)) for p in range(countB(s, q))), countB(s, q))
@table(blocks2, liveB(0), liveB(0))
def Tzero2(t: Nat, q: Nat, p2: Nat) -> Nat:
    return stepT2(t, 0, q, p2)
@table(blocks2, liveB(1), liveB(1))
def Tone2(t: Nat, q: Nat, p2: Nat) -> Nat:
    return stepT2(t, 1, q, p2)
def Tf2(t: Nat, s: Nat, q: Nat, p2: Nat) -> Nat:
    return Tzero2(t, q, p2) if s == 0 else Tone2(t, q, p2)
assert all(fabs(Tf2(t, s, q, p2)) < 18014398509481984 for t in range(blocks2) for s in range(2) for q in range(liveB(s)) for p2 in range(liveB(s)))
def errT2(a: Real) -> Real:
    return liveB(0) * (3 * ulp) + a * errH2
def terms2(s: Nat, q: Nat, q2: Nat) -> Nat:
    return countB(s, q2) if q < liveB(s) else 0
def stepQ2(t: Nat, q: Nat, q2: Nat) -> Nat:
    def mul(x: Nat, y: Nat) -> Nat:
        return (x // 134217728) * (y // 134217728) + ((x // 134217728) * (y % 134217728) + (x % 134217728) * (y // 134217728)) // 134217728 + 54043195528445952 - (x + y)
    return fend(sum(mul(matfB(s, q2, p2), Tzero2(t, q, p2) if s == 0 else Tone2(t, q, p2)) for s in range(2) for p2 in range(terms2(s, q, q2))), sum(terms2(s, q, q2) for s in range(2)))
def rowQ2(i: Nat, q: Nat, q2: Nat, k: Nat) -> Nat:
    return stepQ2(pos2(i, k), q, q2) if k <= i else stepQ2(pos2(k, i), flipB(q), flipB(q2))
def line2(i: Nat, q: Nat, q2: Nat) -> Nat:
    return (i * liveB(0) + q) * liveB(0) + q2
@table(dim2 * liveB(0) * liveB(0), dim2)
def Qf2(x: Nat, k: Nat) -> Nat:
    return rowQ2(x // liveB(0) // liveB(0), x // liveB(0) % liveB(0), x % liveB(0), k)
assert all(fabs(Qf2(line2(i, q, q2), k)) < 18014398509481984 for i in range(dim2) for q in range(liveB(0)) for q2 in range(liveB(0)) for k in range(dim2))
def errEntry2(a: Real, b: Real) -> Real:
    return 2 * (liveB(0) * (3 * ulp)) + b * errT2(a)
errQ2 = errEntry2(widestB(), widestB())
unit2 = scaleB() * scaleB()
@table(num2, num2)
def indexF2(l: Nat, d: Nat) -> Nat:
    return pairB(l // bondB, d // bondB)
@table(num2, num2)
def indexG2(l: Nat, d: Nat) -> Nat:
    return pairB(l % bondB, d % bondB)
def entryQ2(i: Nat, k: Nat, q: Nat, q2: Nat) -> Nat:
    return Qf2(line2(i, q, q2), k) if q < liveB(0) and q2 < liveB(0) else 18014398509481984
def partQ2(i: Nat, l: Nat, k: Nat) -> Real:
    @table(num2)
    def x(d: Nat) -> Nat:
        return entryQ2(i, k, indexF2(l, d), indexG2(l, d))
    return fexact(sum(fmul(x(d), x(d)) for d in range(num2)), sum(frem(x(d), x(d)) for d in range(num2)), num2)
@table(dim2, num2)
def rowNorm2(i: Nat, l: Nat) -> Real:
    return sum((unit2 * sw2(i) * sw2(k)) ** 2 * partQ2(i, l, k) for k in range(dim2)) if l <= mirror2(l) else 0
normQ2 = sqrt(sum(rowNorm2(i, min(l, mirror2(l))) for l in range(num2) for i in range(dim2)))
mass2 = num2 * sum(sw2(i) ** 2 for i in range(dim2))

# Baxter's partition function with one site. Its largest blocks are computed again in ball arithmetic.
def precise2(t: Nat) -> Nat: ...
def exactBlock2(i: Nat, k: Nat) -> Real:
    @table(num2, dim2)
    def y(r: Nat, j: Nat) -> Real:
        return F2(r, k, j) * cw2(j) / (sw2(i) * sw2(k))
    def part(u: Nat, r: Nat) -> Real:
        return sum(F2(u, i, j) * y(r, j) for j in range(dim2))
    @table(liveB(0), liveB(0))
    def h(p2: Nat, p: Nat) -> Real:
        return sum(part(left2(p, p2, m), right2(p, p2, m)) for m in range(sizeB(p) * sizeB(p2)))
    @table(2, liveB(0), liveB(0))
    def t(s: Nat, q: Nat, p2: Nat) -> Real:
        return sum(matB(s, q, p) * h(p2, p) for p in range(countB(s, q)))
    return sum(h(q2, q) * sum(matB(s, q2, p2) * t(s, q, p2) for s in range(2) for p2 in range(countB(s, q2))) for q in range(liveB(0)) for q2 in range(liveB(0)))
# Left out here: 117 repetitive lines, which define roughBlock2, errBlock2, block2, share2, Y2, rowYY2, extra2, length2, codeX2, gridX2, reachX2, R2 and more.

distQ2 = sqrt(sum((unit2 * sw2(i) * sw2(k)) ** 2 for i in range(dim2) for k in range(dim2)) * sum(errEntry2(broadB(indexF2(min(l, mirror2(l)), d)), broadB(indexG2(min(l, mirror2(l)), d))) ** 2 for l in range(num2) for d in range(num2)))
# Left out here: 332 repetitive lines, which define normMps2, above2, below2, chi3, cw3, pos3, big3, small3, code3, grid3, reach3, mirror3 and more.

assert 0 < theta() and theta() <= 1 and zeff * (1 - theta()) ** 2 <= theta()
def improve(th: Real, c: Real, x0: Real, x1: Real, x2: Real, n: Nat) -> Real:
    beta = th * c ** n
    return min(c, root(temple(x0, x1, x2, beta), n)) if 0 < x0 and beta * x0 < x1 else c
def ceiling(n: Nat) -> Real:
    return tube if n == 0 else improve(theta(), ceiling(n - 1), above0(n, width(n)), below1(width(n)), min(above2(n, width(n)), above3(n, width(n))), width(n) * width(n))
lower = max(sqrt(least2 / most0), least1 / most0)
upper = ceiling(stages())

gain0 = lower
assert 1.3153018040185548 < log(gain0)
assert log(upper) < 1.315301804018976
```

The certificate's arrays, by value or by size: bond = 6; tenA: 2 × 6 × 6 × 6 × 6; width = [4, 20, 26, 32, 40, 50, 60, 88]; stages = 7; theta = 0.6096117977977924; classesA = 36; sizeA = [1, 1, 1, 1, 1, 1, 1, 1, 1, 1, 1, 1, 1, 1, 1, 1, 1, 1, 1, 1, 1, 1, 1, 1, 1, 1, 1, 1, 1, 1, 1, 1, 1, 1, 1, 1]; fstA: 36 × 2; sndA: 36 × 2; pairA: 6 × 6; slotA: 6 × 6; liveA = [36, 36]; countA: 2 × 36; scaleA = 0.7821346713330548; widestA = 2.530634089744135; classesB = 108; sizeB: 108; fstB: 108 × 2; sndB: 108 × 2; pairB: 12 × 12; slotB: 12 × 12; liveB = [72, 36]; countB: 2 × 108; scaleB = 2.526284322657586; widestB = 3.066387127548797; membersK = 5; mixK: 5 × 16; scaleK = 5.015171626770294; rankK = 8; trialK: 8 × 1296; membersU = 1; mixU: 1 × 256; scaleU = 4.586688008184335e-05; rankU = 20; trialU: 20 × 256; members0 = 14; mix0: 14 × 36; chi0 = 150; cw0: 150; sw0: 150; pos0: 150 × 150; big0: 11325; small0: 11325; code0: 36 × 11325; mirror0: 36; grid0: 11325; reach0: 150 × 36; single0 = 36; paired0 = 0; order0: 36; where0: 36; precise0: 11325; extra0 = 220; length0: 150; codeX0: 220 × 36 × 150; parity0: 370; gridX0: 220 × 150; reachX0: 370 × 36; R0: 370 × 370; members1 = 18; mix1: 18 × 72; chi1 = 210; cw1: 210; sw1: 210; pos1: 210 × 210; big1: 22155; small1: 22155; code1: 72 × 22155; mirror1: 72; grid1: 22155; reach1: 210 × 72; single1 = 72; paired1 = 0; order1: 72; where1: 72; precise1: 22155; extra1 = 0; length1: 210; codeX1: 0 × 72 × 210; parity1: 210; ….

## Proof

Comments that start with `-->` or `/->` are Lean's own output: what is new in the first goal and its hypotheses before the next tactic, apart from very long entries. In them, … is a subterm that hasn't changed since that goal or hypothesis was last shown.

```lean
/-! ## Spectral bounds for real symmetric matrices -/
noncomputable section
namespace MD
open Finset Matrix
section spectral
variable {n : Type*} [Fintype n] [DecidableEq n] {T : Matrix n n ℝ}

/-- An orthonormal eigenbasis. -/
structure Eig (T : Matrix n n ℝ) where
  val : n → ℝ
  vec : n → n → ℝ
  orth : ∀ i j, ∑ a, vec i a * vec j a = if i = j then 1 else 0
  pow : ∀ k a b, (T ^ k) a b = ∑ i, val i ^ k * (vec i a * vec i b)

def Sy (T : Matrix n n ℝ) : Prop := ∀ a b, T a b = T b a

lemma Sy.eig (h : Sy T) : Nonempty (Eig T) := by
  have hT : T.IsHermitian := by ext a b; /-> a b : n  ⊢ Tᴴ a b = T a b -/ simp [h a b]
  refine ⟨⟨hT.eigenvalues, fun i a => hT.eigenvectorUnitary a i, fun i j => ?_, fun k a b => ?_⟩⟩
  --> i j : n  ⊢ ∑ a, ↑hT.eigenvectorUnitary a i * ↑hT.eigenvectorUnitary a j = if i = j then 1 else 0
  · have := congrFun (congrFun (Matrix.UnitaryGroup.star_mul_self hT.eigenvectorUnitary) i) j
    --> this : (star ↑hT.eigenvectorUnitary * ↑hT.eigenvectorUnitary) i j = 1 i j
    simpa only [Matrix.mul_apply, Matrix.one_apply, Matrix.star_apply, star_trivial] using this
  --> k : ℕ;  a b : n
  --> ⊢ (T ^ k) a b = ∑ i, hT.eigenvalues i ^ k * (↑hT.eigenvectorUnitary a i * ↑hT.eigenvectorUnitary b i)
  · conv_lhs => rw [hT.spectral_theorem, ← map_pow, diagonal_pow, Unitary.conjStarAlgAut_apply, Matrix.mul_apply]
    --> ⊢ ∑ j, (↑hT.eigenvectorUnitary * diagonal (RCLike.ofReal ∘ hT.eigenvalues ^ k)) a j * star (↑hT.eigenvectorUnitary) j b = …
    refine sum_congr rfl fun i _ => ?_
    --> i : n;  x✝ : i ∈ univ  ⊢ … a i * star (↑hT.eigenvectorUnitary) i b = …
    simp [Matrix.mul_diagonal]; /-> ⊢ (hT.eigenvectorBasis i).ofLp a * hT.eigenvalues i ^ k * (hT.eigenvectorBasis i).ofLp b = hT.eigenvalues i ^ k * ((hT.eigenvectorBasis i).ofLp a * (hT.eigenvectorBasis i).ofLp b) -/ ring

lemma Eig.trace (e : Eig T) (k : ℕ) : (T ^ k).trace = ∑ i, e.val i ^ k := by
  simp only [Matrix.trace, diag_apply, e.pow]
  --> ⊢ ∑ i, ∑ i_1, e.val i_1 ^ k * (e.vec i_1 i * e.vec i_1 i) = ∑ i, e.val i ^ k
  rw [sum_comm]; /-> ⊢ ∑ y, ∑ x, e.val y ^ k * (e.vec y x * e.vec y x) = ∑ i, e.val i ^ k -/ simp [← mul_sum, e.orth]

lemma Eig.app (e : Eig T) (k : ℕ) (x : n → ℝ) (a : n) :
    (T ^ k *ᵥ x) a = ∑ i, e.val i ^ k * e.vec i a * ∑ b, e.vec i b * x b := by
  simp only [mulVec, dotProduct, e.pow, sum_mul, mul_sum]
  --> ⊢ ∑ x_1, ∑ i, e.val i ^ k * (e.vec i a * e.vec i x_1) * x x_1 = ∑ x_1, ∑ i, e.val x_1 ^ k * e.vec x_1 a * (e.vec x_1 i * x i)
  rw [sum_comm]; congr! 2; /-> a✝¹ : x✝¹ ∈ univ;  a✝ : x✝ ∈ univ  ⊢ e.val x✝¹ ^ k * (e.vec x✝¹ a * e.vec x✝¹ x✝) * x x✝ = e.val x✝¹ ^ k * e.vec x✝¹ a * (e.vec x✝¹ x✝ * x x✝) -/ ring

lemma Eig.app_vec (e : Eig T) (k : ℕ) (i a : n) : (T ^ k *ᵥ e.vec i) a = e.val i ^ k * e.vec i a := by
  simp [e.app, e.orth]

lemma Eig.mom (e : Eig T) (k : ℕ) (x : n → ℝ) :
    x ⬝ᵥ T ^ k *ᵥ x = ∑ i, e.val i ^ k * (∑ b, e.vec i b * x b) ^ 2 := by
  simp only [dotProduct, e.app, mul_sum _ _ (x _)]
  --> ⊢ ∑ x_1, ∑ i, x x_1 * (e.val i ^ k * e.vec i x_1 * ∑ b, e.vec i b * x b) = …
  rw [sum_comm]; congr! 1 with i
  --> i : n;  a✝ : i ∈ univ
  --> ⊢ ∑ x_1, x x_1 * (e.val i ^ k * e.vec i x_1 * ∑ b, e.vec i b * x b) = e.val i ^ k * (∑ b, e.vec i b * x b) ^ 2
  rw [sq, ← mul_assoc, mul_sum _ _ (_ ^ k), sum_mul]; congr! 1; /-> a✝ : x✝ ∈ univ  ⊢ x x✝ * (e.val i ^ k * e.vec i x✝ * ∑ b, e.vec i b * x b) = e.val i ^ k * (e.vec i x✝ * x x✝) * ∑ b, e.vec i b * x b -/ ring

lemma Sy.dot (h : Sy T) (x y : n → ℝ) : (T *ᵥ x) ⬝ᵥ y = x ⬝ᵥ T *ᵥ y := by
  simp only [mulVec, dotProduct, sum_mul, mul_sum]
  --> ⊢ ∑ x_1, ∑ i, T x_1 i * x i * y x_1 = ∑ x_1, ∑ i, x x_1 * (T x_1 i * y i)
  rw [sum_comm]; congr! 2 with a _ b; rw [h a b]; /-> a : n;  a✝¹ : a ∈ univ;  b : n;  a✝ : b ∈ univ  ⊢ T b a * x a * y b = x a * (T b a * y b) -/ ring

lemma Eig.moments (e : Eig T) (h : Sy T) (x : n → ℝ) : ∃ w : n → ℝ, (∀ i, 0 ≤ w i) ∧
    x ⬝ᵥ x = ∑ i, w i ∧ x ⬝ᵥ T *ᵥ x = ∑ i, e.val i * w i ∧
    (T *ᵥ x) ⬝ᵥ T *ᵥ x = ∑ i, e.val i ^ 2 * w i := by
  refine ⟨fun i => (∑ b, e.vec i b * x b) ^ 2, fun i => sq_nonneg _, ?_, ?_, ?_⟩
  --> ⊢ x ⬝ᵥ x = ∑ i, (fun i => (∑ b, e.vec i b * x b) ^ 2) i
  · simpa using e.mom 0 x
  --> ⊢ x ⬝ᵥ T *ᵥ x = ∑ i, e.val i * (fun i => (∑ b, e.vec i b * x b) ^ 2) i
  · simpa using e.mom 1 x
  --> ⊢ T *ᵥ x ⬝ᵥ T *ᵥ x = ∑ i, e.val i ^ 2 * (fun i => (∑ b, e.vec i b * x b) ^ 2) i
  · rw [h.dot, mulVec_mulVec, ← sq, e.mom]

lemma exists_top {w f : n → ℝ} (hw : ∀ i, 0 ≤ w i) {a b : ℝ} (hb : 0 < b)
    (h0 : ∑ i, w i ≤ a) (h1 : b ≤ ∑ i, f i * w i) : ∃ i, b / a ≤ f i ∧ 0 < a := by
  have : Nonempty n := by
    by_contra h; rw [not_nonempty_iff] at h; simp at h1; /-> h : IsEmpty n;  h1 : b ≤ 0  ⊢ False -/ linarith
  obtain ⟨i, hi⟩ := Finite.exists_max f
  --> i : n;  hi : ∀ (x : n), f x ≤ f i
  have h2 : b ≤ f i * ∑ j, w j := by
    rw [mul_sum]; /-> ⊢ b ≤ ∑ i_1, f i * w i_1 -/ exact h1.trans (sum_le_sum fun j _ => mul_le_mul_of_nonneg_right (hi j) (hw j))
  have h3 : 0 ≤ ∑ j, w j := sum_nonneg fun j _ => hw j
  have h4 : 0 < f i := by by_contra h; /-> h : ¬0 < f i  ⊢ False -/ nlinarith
  have h5 : 0 < a := by by_contra h; /-> h : ¬0 < a  ⊢ False -/ nlinarith
  exact ⟨i, by rw [div_le_iff₀ h5]; nlinarith, h5⟩

/-- Some vector has these bounds on its first three moments. -/
def Mom (T : Matrix n n ℝ) (a0 a1 a2 : ℝ) : Prop :=
  ∃ x : n → ℝ, x ⬝ᵥ x ≤ a0 ∧ a1 ≤ x ⬝ᵥ T *ᵥ x ∧ (T *ᵥ x) ⬝ᵥ T *ᵥ x ≤ a2

lemma Mom.top {a0 a1 a2 : ℝ} (m : Mom T a0 a1 a2) (h : Sy T) (e : Eig T) (h1 : 0 < a1) :
    ∃ i, a1 / a0 ≤ e.val i := by
  obtain ⟨x, m0, m1, -⟩ := m
  --> x : n → ℝ;  m0 : x ⬝ᵥ x ≤ a0;  m1 : a1 ≤ x ⬝ᵥ T *ᵥ x
  obtain ⟨w, hw, e0, e1, -⟩ := e.moments h x
  --> w : n → ℝ;  hw : ∀ (i : n), 0 ≤ w i;  e0 : x ⬝ᵥ x = ∑ i, w i;  e1 : x ⬝ᵥ T *ᵥ x = ∑ i, e.val i * w i
  obtain ⟨i, hi, -⟩ := exists_top hw h1 (e0 ▸ m0) (e1 ▸ m1)
  --> i : n;  hi : a1 / a0 ≤ e.val i
  exact ⟨i, hi⟩

/-- Temple's inequality. -/
lemma Mom.temple {a0 a1 a2 β : ℝ} (m : Mom T a0 a1 a2) (h : Sy T) (e : Eig T) (i : n)
    (hβ : 0 ≤ β) (hi : β ≤ e.val i) (ho : ∀ j, j ≠ i → e.val j ≤ β) (hg : β * a0 < a1) :
    e.val i ≤ (a2 - β * a1) / (a1 - β * a0) := by
  obtain ⟨x, m0, m1, m2⟩ := m
  --> x : n → ℝ;  m0 : x ⬝ᵥ x ≤ a0;  m1 : a1 ≤ x ⬝ᵥ T *ᵥ x;  m2 : T *ᵥ x ⬝ᵥ T *ᵥ x ≤ a2
  obtain ⟨w, hw, e0, e1, e2⟩ := e.moments h x
  --> w : n → ℝ;  hw : ∀ (i : n), 0 ≤ w i;  e0 : x ⬝ᵥ x = ∑ i, w i;  e1 : x ⬝ᵥ T *ᵥ x = ∑ i, e.val i * w i
  --> e2 : T *ᵥ x ⬝ᵥ T *ᵥ x = ∑ i, e.val i ^ 2 * w i
  have h1 : 0 ≤ ∑ j, (e.val j - e.val i) * (e.val j - β) * w j := by
    refine sum_nonneg fun j _ => mul_nonneg ?_ (hw j)
    --> j : n;  x✝ : j ∈ univ  ⊢ 0 ≤ (e.val j - e.val i) * (e.val j - β)
    by_cases hj : j = i
    --> hj : j = i
    · simp [hj]
    --> hj : ¬j = i
    · nlinarith [ho j hj]
  have h2 : ∑ j, (e.val j - e.val i) * (e.val j - β) * w j =
      (T *ᵥ x) ⬝ᵥ T *ᵥ x - (e.val i + β) * (x ⬝ᵥ T *ᵥ x) + e.val i * β * (x ⬝ᵥ x) := by
    rw [e0, e1, e2, mul_sum, mul_sum, ← sum_sub_distrib, ← sum_add_distrib]; congr! 1; /-> a✝ : x✝ ∈ univ  ⊢ (e.val x✝ - e.val i) * (e.val x✝ - β) * w x✝ = e.val x✝ ^ 2 * w x✝ - (e.val i + β) * (e.val x✝ * w x✝) + e.val i * β * w x✝ -/ ring
  rw [le_div_iff₀ (by linarith)]
  --> ⊢ e.val i * (a1 - β * a0) ≤ a2 - β * a1
  have h3 : 0 ≤ e.val i := by linarith
  nlinarith [mul_le_mul_of_nonneg_left m0 (mul_nonneg h3 hβ),
    mul_le_mul_of_nonneg_left m1 (add_nonneg h3 hβ)]

lemma abs_le_of_sum {s : Finset n} {f : n → ℝ} {k : ℕ} {c : ℝ} (hk : Even k) (k0 : k ≠ 0) (hc : 0 ≤ c)
    (h : ∑ i ∈ s, f i ^ k ≤ c ^ k) {i : n} (hi : i ∈ s) : |f i| ≤ c := by
  refine le_of_pow_le_pow_left₀ k0 hc ?_
  --> ⊢ |f i| ^ k ≤ c ^ k
  rw [hk.pow_abs]
  --> ⊢ f i ^ k ≤ c ^ k
  exact (single_le_sum (fun j _ => hk.pow_nonneg (f j)) hi).trans h

lemma sum_pow_mono {s : Finset n} {f : n → ℝ} {k l : ℕ} {c : ℝ} (hk : Even k) (k0 : k ≠ 0) (hc : 0 ≤ c)
    (h : ∑ i ∈ s, f i ^ k ≤ c ^ k) (hl : k ≤ l) : ∑ i ∈ s, f i ^ l ≤ c ^ l := by
  obtain ⟨m, rfl⟩ := Nat.exists_eq_add_of_le hl
  --> m : ℕ;  hl : k ≤ k + m  ⊢ ∑ i ∈ s, f i ^ (k + m) ≤ c ^ (k + m)
  calc _ ≤ ∑ i ∈ s, f i ^ k * c ^ m := sum_le_sum fun i hi => by
        --> i : n;  hi : i ∈ s  ⊢ f i ^ (k + m) ≤ f i ^ k * c ^ m
        rw [pow_add]
        --> ⊢ f i ^ k * f i ^ m ≤ f i ^ k * c ^ m
        refine mul_le_mul_of_nonneg_left ((le_abs_self _).trans ?_) (hk.pow_nonneg _)
        --> ⊢ |f i ^ m| ≤ c ^ m
        rw [abs_pow]; gcongr; /-> ⊢ |f i| ≤ c -/ exact abs_le_of_sum hk k0 hc h hi
    _ ≤ _ := by rw [← sum_mul, pow_add]; /-> ⊢ (∑ i ∈ s, f i ^ k) * c ^ m ≤ c ^ k * c ^ m -/ gcongr

lemma Sy.mono (h : Sy T) {k l : ℕ} {c : ℝ} (hk : Even k) (k0 : k ≠ 0) (hc : 0 ≤ c)
    (ht : (T ^ k).trace ≤ c ^ k) (hl : k ≤ l) : (T ^ l).trace ≤ c ^ l := by
  obtain ⟨e⟩ := h.eig
  --> e : Eig T
  rw [e.trace] at ht ⊢; /-> ht : ∑ i, e.val i ^ k ≤ c ^ k  ⊢ ∑ i, e.val i ^ l ≤ c ^ l -/ exact sum_pow_mono hk k0 hc ht hl

/-- The `k`th root. -/
def root (x : ℝ) (k : ℕ) : ℝ := Real.exp (Real.log x / k)
lemma root_pos (x : ℝ) (k : ℕ) : 0 < root x k := Real.exp_pos _
lemma root_pow (x : ℝ) {k : ℕ} (hk : k ≠ 0) : root x k ^ k = Real.exp (Real.log x) := by
  rw [root, ← Real.exp_nat_mul]; congr 1; /-> ⊢ ↑k * (Real.log x / ↑k) = Real.log x -/ field_simp
lemma le_root (x : ℝ) {k : ℕ} (hk : k ≠ 0) : x ≤ root x k ^ k := by
  rw [root_pow x hk]; /-> ⊢ x ≤ Real.exp (Real.log x) -/ exact Real.le_exp_log x

def tem (a0 a1 a2 β : ℝ) : ℝ := a1 / a0 + (a2 / a0 - (a1 / a0) ^ 2) / (a1 / a0 - β)
lemma tem_eq {a0 a1 a2 β : ℝ} (h : 0 < a0 ∧ β * a0 < a1) : tem a0 a1 a2 β = (a2 - β * a1) / (a1 - β * a0) := by
  have h0 := h.1
  --> h0 : 0 < a0
  have h1 : a1 - a0 * β ≠ 0 := by linarith [h.2]
  rw [tem, mul_comm β a0]; field_simp; /-> ⊢ a1 * (a1 - a0 * β) + (a0 * a2 - a1 ^ 2) = a0 * (a2 - a1 * β) -/ ring

/-- A bound on `tr T^l` from three moments and a bound `t` on `tr T^k`. -/
def tb (a0 a1 a2 t : ℝ) (k l : ℕ) : ℝ :=
  let β := root (max (t - (a1 / a0) ^ k) (t / 100000000000000)) k
  if 0 < a0 ∧ β * a0 < a1 then tem a0 a1 a2 β ^ l + β ^ l else root t k ^ l

lemma Mom.trace_le {a0 a1 a2 t : ℝ} (m : Mom T a0 a1 a2) (h : Sy T) {k l : ℕ} (hk : Even k) (k0 : k ≠ 0)
    (ht : (T ^ k).trace ≤ t) (hl : k ≤ l) : (T ^ l).trace ≤ tb a0 a1 a2 t k l := by
  unfold tb
  --> ⊢ (T ^ l).trace ≤ have β := root (max (t - (a1 / a0) ^ k) (t / 100000000000000)) k; if 0 < a0 ∧ β * a0 < a1 then tem a0 a1 a2 β ^ l + β ^ l else root t k ^ l
  extract_lets β
  --> β : ℝ  ⊢ (T ^ l).trace ≤ if 0 < a0 ∧ β * a0 < a1 then tem a0 a1 a2 β ^ l + β ^ l else root t k ^ l
  split_ifs with hc
  swap
  --> hc : ¬(0 < a0 ∧ β * a0 < a1)  ⊢ (T ^ l).trace ≤ root t k ^ l
  · exact h.mono hk k0 (root_pos _ _).le (ht.trans (le_root _ k0)) hl
  --> hc : 0 < a0 ∧ β * a0 < a1  ⊢ (T ^ l).trace ≤ tem a0 a1 a2 β ^ l + β ^ l
  obtain ⟨e⟩ := h.eig
  --> e : Eig T
  rw [tem_eq hc]
  --> ⊢ (T ^ l).trace ≤ ((a2 - β * a1) / (a1 - β * a0)) ^ l + β ^ l
  have hβ : 0 < β := root_pos _ _
  have hβ2 : t - (a1 / a0) ^ k ≤ β ^ k := (le_max_left _ _).trans (le_root _ k0)
  obtain ⟨i, hi⟩ := m.top h e (by nlinarith)
  --> i : n;  hi : a1 / a0 ≤ e.val i
  have h1 : β < a1 / a0 := by rw [lt_div_iff₀ hc.1]; /-> ⊢ β * a0 < a1 -/ exact hc.2
  rw [e.trace, ← add_sum_erase _ _ (mem_univ i)] at ht ⊢
  --> ht : e.val i ^ k + ∑ x ∈ univ.erase i, e.val x ^ k ≤ t
  --> ⊢ e.val i ^ l + ∑ x ∈ univ.erase i, e.val x ^ l ≤ ((a2 - β * a1) / (a1 - β * a0)) ^ l + β ^ l
  have h2 : ∑ j ∈ univ.erase i, e.val j ^ k ≤ β ^ k := by
    linarith [pow_le_pow_left₀ (by linarith) hi k]
  refine add_le_add (pow_le_pow_left₀ (by linarith) ?_ _) (sum_pow_mono hk k0 hβ.le h2 hl)
  --> ⊢ e.val i ≤ (a2 - β * a1) / (a1 - β * a0)
  exact m.temple h e i hβ.le (by linarith)
    (fun j hj => (le_abs_self _).trans (abs_le_of_sum hk k0 hβ.le h2 (by simp [hj]))) hc.2

lemma Sy.le_trace (h : Sy T) (x : n → ℝ) {a b : ℝ} (hb : 0 < b) (h0 : x ⬝ᵥ x ≤ a)
    (h1 : b ≤ x ⬝ᵥ T *ᵥ x) {k : ℕ} (hk : Even k) : (b / a) ^ k ≤ (T ^ k).trace := by
  obtain ⟨e⟩ := h.eig
  --> e : Eig T
  obtain ⟨w, hw, e0, e1, -⟩ := e.moments h x
  --> w : n → ℝ;  hw : ∀ (i : n), 0 ≤ w i;  e0 : x ⬝ᵥ x = ∑ i, w i;  e1 : x ⬝ᵥ T *ᵥ x = ∑ i, e.val i * w i
  obtain ⟨i, hi, ha⟩ := exists_top hw hb (e0 ▸ h0) (e1 ▸ h1)
  --> i : n;  hi : b / a ≤ e.val i;  ha : 0 < a
  rw [e.trace]
  --> ⊢ (b / a) ^ k ≤ ∑ i, e.val i ^ k
  exact (pow_le_pow_left₀ (by positivity) hi k).trans
    (single_le_sum (fun j _ => hk.pow_nonneg (e.val j)) (mem_univ i))

lemma Sy.le_trace2 (h : Sy T) (x : n → ℝ) {a b : ℝ} (hb : 0 < b) (h0 : x ⬝ᵥ x ≤ a)
    (h1 : b ≤ (T *ᵥ x) ⬝ᵥ T *ᵥ x) (k : ℕ) : (b / a) ^ k ≤ (T ^ (2 * k)).trace := by
  obtain ⟨e⟩ := h.eig
  --> e : Eig T
  obtain ⟨w, hw, e0, -, e1⟩ := e.moments h x
  --> w : n → ℝ;  hw : ∀ (i : n), 0 ≤ w i;  e0 : x ⬝ᵥ x = ∑ i, w i
  --> e1 : T *ᵥ x ⬝ᵥ T *ᵥ x = ∑ i, e.val i ^ 2 * w i
  obtain ⟨i, hi, ha⟩ := exists_top hw hb (e0 ▸ h0) (e1 ▸ h1)
  --> i : n;  hi : b / a ≤ e.val i ^ 2;  ha : 0 < a
  rw [e.trace]; simp only [pow_mul]
  --> ⊢ (b / a) ^ k ≤ ∑ x, (e.val x ^ 2) ^ k
  exact (pow_le_pow_left₀ (by positivity) hi k).trans
    (single_le_sum (f := fun j => (e.val j ^ 2) ^ k) (fun j _ => by positivity) (mem_univ i))

lemma Sy.norm_le (h : Sy T) (x : n → ℝ) {k : ℕ} {c : ℝ} (hk : Even k) (k0 : k ≠ 0) (hc : 0 ≤ c)
    (ht : (T ^ k).trace ≤ c ^ k) : (T *ᵥ x) ⬝ᵥ T *ᵥ x ≤ c ^ 2 * (x ⬝ᵥ x) := by
  obtain ⟨e⟩ := h.eig
  --> e : Eig T
  obtain ⟨w, hw, e0, -, e1⟩ := e.moments h x
  --> w : n → ℝ;  hw : ∀ (i : n), 0 ≤ w i;  e0 : x ⬝ᵥ x = ∑ i, w i
  --> e1 : T *ᵥ x ⬝ᵥ T *ᵥ x = ∑ i, e.val i ^ 2 * w i
  rw [e.trace] at ht
  --> ht : ∑ i, e.val i ^ k ≤ c ^ k
  rw [e0, e1, mul_sum]
  --> ⊢ ∑ i, e.val i ^ 2 * w i ≤ ∑ i, c ^ 2 * w i
  refine sum_le_sum fun i hi => mul_le_mul_of_nonneg_right ?_ (hw i)
  --> i : n;  hi : i ∈ univ  ⊢ e.val i ^ 2 ≤ c ^ 2
  rw [← sq_abs]; gcongr; /-> ⊢ |e.val i| ≤ c -/ exact abs_le_of_sum hk k0 hc ht hi

/-- The spectral radius is at most `R`. -/
def Rad (T : Matrix n n ℝ) (R : ℝ) : Prop :=
  ∃ C : ℝ, 0 < C ∧ ∀ K, K ≠ 0 → (T ^ K).trace ≤ C * R ^ K

lemma le_of_pow_le {a b C : ℝ} (hb : 0 < b) (h : ∀ k : ℕ, k ≠ 0 → a ^ k ≤ C * b ^ k) : a ≤ b := by
  by_contra hab
  --> hab : ¬a ≤ b  ⊢ False
  have h1 : 1 < a / b := by rw [lt_div_iff₀ hb]; /-> ⊢ 1 * b < a -/ linarith
  obtain ⟨k, hk, k0⟩ := (((tendsto_pow_atTop_atTop_of_one_lt h1).eventually_gt_atTop C).and
    (Filter.eventually_ne_atTop 0)).exists
  --> k : ℕ;  hk : C < (a / b) ^ k;  k0 : k ≠ 0
  rw [div_pow, lt_div_iff₀ (by positivity)] at hk
  --> hk : C * b ^ k < a ^ k
  linarith [h k k0]

lemma Eig.rad (e : Eig T) {R : ℝ} (hR : 0 < R) : Rad T R ↔ ∀ i, |e.val i| ≤ R := by
  constructor
  --> ⊢ Rad T R → ∀ (i : n), |e.val i| ≤ R
  · rintro ⟨C, -, h⟩ i
    --> C : ℝ;  h : ∀ (K : ℕ), K ≠ 0 → (T ^ K).trace ≤ C * R ^ K;  i : n
    refine abs_le_of_sq_le_sq (le_of_pow_le (C := C) (by positivity) fun k hk => ?_) hR.le
    --> k : ℕ;  hk : k ≠ 0  ⊢ (e.val i ^ 2) ^ k ≤ C * (R ^ 2) ^ k
    have := h (2 * k) (by omega)
    --> this : (T ^ (2 * k)).trace ≤ C * R ^ (2 * k)
    rw [e.trace] at this; simp only [pow_mul] at this
    --> this : ∑ x, (e.val x ^ 2) ^ k ≤ C * (R ^ 2) ^ k
    exact (single_le_sum (f := fun j => (e.val j ^ 2) ^ k) (fun j _ => by positivity) (mem_univ i)).trans this
  --> ⊢ (∀ (i : n), |e.val i| ≤ R) → Rad T R
  · refine fun h => ⟨Fintype.card n + 1, by positivity, fun K _ => ?_⟩
    --> h : ∀ (i : n), |e.val i| ≤ R;  K : ℕ;  x✝ : K ≠ 0  ⊢ (T ^ K).trace ≤ (↑(Fintype.card n) + 1) * R ^ K
    rw [e.trace]
    --> ⊢ ∑ i, e.val i ^ K ≤ (↑(Fintype.card n) + 1) * R ^ K
    calc _ ≤ ∑ _i : n, R ^ K := sum_le_sum fun i _ => (le_abs_self _).trans (by rw [abs_pow]; gcongr; /-> i : n;  x✝ : i ∈ univ  ⊢ |e.val i| ≤ R -/ exact h i)
      _ ≤ _ := by simp only [sum_const, card_univ, nsmul_eq_mul]; gcongr; /-> ⊢ ↑(Fintype.card n) ≤ ↑(Fintype.card n) + 1 -/ linarith

/-- The second largest eigenvalue is at most `θ` times the largest, in absolute value. -/
def Gap (T : Matrix n n ℝ) (θ : ℝ) : Prop :=
  ∀ (e : Eig T) (R : ℝ), 0 < R → (∀ i, |e.val i| ≤ R) → ∀ i j, i ≠ j → |e.val i| * |e.val j| ≤ θ * R ^ 2

lemma Mom.rad {a0 a1 a2 θ R R' : ℝ} (m : Mom T a0 a1 a2) (h : Sy T) (g : Gap T θ) (hθ : 0 < θ)
    (hR : 0 < R) (r : Rad T R) (h0 : 0 < a0) (h1 : θ * R * a0 < a1)
    (hR' : (a2 - θ * R * a1) / (a1 - θ * R * a0) ≤ R') : Rad T R' := by
  obtain ⟨e⟩ := h.eig
  --> e : Eig T
  rw [e.rad hR] at r
  --> r : ∀ (i : n), |e.val i| ≤ R
  have hβ : 0 < θ * R := by positivity
  obtain ⟨i, hi⟩ := m.top h e (by nlinarith)
  --> i : n;  hi : a1 / a0 ≤ e.val i
  have h2 : θ * R < e.val i := lt_of_lt_of_le (by rwa [lt_div_iff₀ h0]) hi
  have : Nonempty n := ⟨i⟩
  obtain ⟨k, hk⟩ := Finite.exists_max fun i => |e.val i|
  --> k : n;  hk : ∀ (x : n), |e.val x| ≤ |e.val k|
  have h3 : 0 < |e.val k| := by linarith [hk i, le_abs_self (e.val i)]
  have h4 : ∀ j, j ≠ k → e.val j ≤ θ * R := fun j hj => by
    --> j : n;  hj : j ≠ k  ⊢ e.val j ≤ θ * R
    have := g e _ h3 hk j k hj
    --> this : |e.val j| * |e.val k| ≤ θ * |e.val k| ^ 2
    have : |e.val j| ≤ θ * |e.val k| := le_of_mul_le_mul_right (by linarith) h3
    nlinarith [r k, le_abs_self (e.val j)]
  obtain rfl : i = k := by by_contra hne; /-> hne : ¬i = k  ⊢ False -/ linarith [h4 i hne]
  have h5 := (m.temple h e i hβ.le h2.le h4 h1).trans hR'
  --> h5 : e.val i ≤ R'
  rw [e.rad (by linarith)]
  --> ⊢ ∀ (i : n), |e.val i| ≤ R'
  exact fun j => (hk j).trans (by rwa [abs_of_pos (by linarith)])
end spectral
end MD
end
/-! ## Rings, two-dimensional networks and their transfer matrices -/
noncomputable section
namespace MD
open Finset Matrix
section networks
variable {α β γ V : Type*} [Fintype α] [Fintype β] [Fintype γ] [Fintype V]
  [DecidableEq α] [DecidableEq β] [DecidableEq γ] [DecidableEq V] {L M : ℕ}

/-- A ring of matrices. -/
def cyc (L : ℕ) (f : Fin L → α → α → ℝ) : ℝ := ∑ x : Fin L → α, ∏ i, f i (x i) (x (finRotate L i))

lemma path_sum (E : Matrix α α ℝ) (n : ℕ) (a b : α) :
    ∑ x : Fin n → α, ∏ i : Fin (n + 1), E ((Fin.cons a x : Fin (n + 1) → α) i) ((Fin.snoc x b : Fin (n + 1) → α) i)
      = (E ^ (n + 1)) a b := by
  induction n generalizing a with
  --> ⊢ ∑ x, ∏ i, E (Fin.cons a x i) (Fin.snoc x b i) = (E ^ (0 + 1)) a b
  | zero => simp [Fin.snoc]
  | succ n ih =>
    --> ih : ∀ (a : α), ∑ x, ∏ i, E (Fin.cons a x i) (Fin.snoc x b i) = (E ^ (n + 1)) a b
    --> ⊢ ∑ x, ∏ i, E (Fin.cons a x i) (Fin.snoc x b i) = (E ^ (n + 1 + 1)) a b
    rw [pow_succ', mul_apply, ← (Fin.consEquiv fun _ => α).sum_comp, Fintype.sum_prod_type]
    --> ⊢ ∑ x, ∑ y, ∏ i, E (Fin.cons a ((Fin.consEquiv fun x => α) (x, y)) i) (Fin.snoc ((Fin.consEquiv fun x => α) (x, y)) b i) = ∑ j, E a j * (E ^ (n + 1)) j b
    refine sum_congr rfl fun c _ => ?_
    --> c : α;  x✝ : c ∈ univ
    --> ⊢ ∑ y, ∏ i, E (Fin.cons a ((Fin.consEquiv fun x => α) (c, y)) i) (Fin.snoc ((Fin.consEquiv fun x => α) (c, y)) b i) = E a c * (E ^ (n + 1)) c b
    rw [← ih, mul_sum]
    --> ⊢ … = ∑ i, E a c * ∏ i_1, E (Fin.cons c i i_1) (Fin.snoc i b i_1)
    refine sum_congr rfl fun x _ => ?_
    --> x : Fin n → α;  x✝ : x ∈ univ
    --> ⊢ ∏ i, E (Fin.cons a ((Fin.consEquiv fun x => α) (c, x)) i) (Fin.snoc ((Fin.consEquiv fun x => α) (c, x)) b i) = E a c * ∏ i, E (Fin.cons c x i) (Fin.snoc x b i)
    rw [Fin.prod_univ_succ]
    --> ⊢ E (Fin.cons a ((Fin.consEquiv fun x => α) (c, x)) 0) (Fin.snoc ((Fin.consEquiv fun x => α) (c, x)) b 0) * ∏ i, E (Fin.cons a ((Fin.consEquiv fun x => α) (c, x)) i.succ) (Fin.snoc ((Fin.consEquiv fun x => α) (c, x)) b i.succ) = …
    simp only [Fin.consEquiv, Equiv.coe_fn_mk, ← Fin.cons_snoc_eq_snoc_cons, Fin.cons_zero, Fin.cons_succ]

lemma cyc_const (E : Matrix α α ℝ) (h : L ≠ 0) : (E ^ L).trace = cyc L (fun _ a b => E a b) := by
  obtain ⟨n, rfl⟩ := Nat.exists_eq_succ_of_ne_zero h
  --> n : ℕ;  h : n.succ ≠ 0  ⊢ (E ^ n.succ).trace = cyc n.succ fun x a b => E a b
  rw [cyc, ← (Fin.consEquiv fun _ => α).sum_comp, Fintype.sum_prod_type]
  --> ⊢ (E ^ n.succ).trace = ∑ x, ∑ y, ∏ i, E ((Fin.consEquiv fun x => α) (x, y) i) ((Fin.consEquiv fun x => α) (x, y) ((finRotate n.succ) i))
  refine sum_congr rfl fun a _ => ?_
  --> a : α;  x✝ : a ∈ univ
  --> ⊢ (E ^ n.succ).diag a = ∑ y, ∏ i, E ((Fin.consEquiv fun x => α) (a, y) i) ((Fin.consEquiv fun x => α) (a, y) ((finRotate n.succ) i))
  rw [diag_apply, ← path_sum]
  --> ⊢ ∑ x, ∏ i, E (Fin.cons a x i) (Fin.snoc x a i) = …
  simp only [Fin.snoc_eq_cons_rotate]; /-> ⊢ ∑ x, ∏ x_1, E (Fin.cons a x x_1) (Fin.cons a x ((finRotate (n + 1)) x_1)) = … -/ rfl

lemma sum_pairs (F : (V → α × β) → ℝ) : ∑ x, F x = ∑ x : V → α, ∑ y : V → β, F fun v => (x v, y v) := by
  rw [← (Equiv.arrowProdEquivProdArrow V (fun _ => α) (fun _ => β)).symm.sum_comp, Fintype.sum_prod_type]; /-> ⊢ ∑ x, ∑ y, F ((Equiv.arrowProdEquivProdArrow V (fun x => α) fun x => β).symm (x, y)) = ∑ x, ∑ y, F fun v => (x v, y v) -/ rfl

lemma cyc_mul (f : Fin L → α → α → ℝ) (g : Fin L → β → β → ℝ) :
    cyc L f * cyc L g = cyc L fun i (p q : α × β) => f i p.1 q.1 * g i p.2 q.2 := by
  simp only [cyc, sum_pairs, sum_mul_sum, prod_mul_distrib]

lemma cyc_dot (f : Fin L → γ → α → α → ℝ) (g : Fin L → γ → β → β → ℝ) :
    ∑ s : Fin L → γ, cyc L (fun i => f i (s i)) * cyc L (fun i => g i (s i)) =
      cyc L fun i (p q : α × β) => ∑ s, f i s p.1 q.1 * g i s p.2 q.2 := by
  simp only [cyc_mul]; simp only [cyc, Fintype.prod_sum]; /-> ⊢ ∑ x, ∑ x_1, ∏ x_2, f x_2 (x x_2) (x_1 x_2).1 (x_1 ((finRotate L) x_2)).1 * g x_2 (x x_2) (x_1 x_2).2 (x_1 ((finRotate L) x_2)).2 = ∑ x, ∑ x_1, ∏ i, f i (x_1 i) (x i).1 (x ((finRotate L) i)).1 * g i (x_1 i) (x i).2 (x ((finRotate L) i)).2 -/ exact sum_comm

/-- A periodic matrix product state. -/
def mps (L : ℕ) (A : γ → α → α → ℝ) (s : Fin L → γ) : ℝ := cyc L fun i => A (s i)

/-- The transfer matrix of the overlap of two matrix product states. -/
def EE (A : γ → α → α → ℝ) (B : γ → β → β → ℝ) : Matrix (α × β) (α × β) ℝ :=
  .of fun p q => ∑ s, A s p.1 q.1 * B s p.2 q.2

def SyF (A : γ → α → α → ℝ) : Prop := ∀ s a b, A s a b = A s b a

lemma SyF.EE {A : γ → α → α → ℝ} {B : γ → β → β → ℝ} (h : SyF A) (g : SyF B) : Sy (EE A B) :=
  fun p q => sum_congr rfl fun s _ => by rw [h s, g s]

lemma mps_dot (A : γ → α → α → ℝ) (B : γ → β → β → ℝ) (h : L ≠ 0) :
    mps L A ⬝ᵥ mps L B = (EE A B ^ L).trace := by
  rw [cyc_const _ h]; /-> ⊢ mps L A ⬝ᵥ mps L B = cyc L fun x a b => EE A B a b -/ exact cyc_dot (fun _ => A) (fun _ => B)

/-- The row transfer matrix of the tensor `W l r u d`. -/
def row (L : ℕ) (W : β → β → β → β → ℝ) : Matrix (Fin L → β) (Fin L → β) ℝ :=
  .of fun u d => cyc L fun i l r => W l r (u i) (d i)

def act (W : β → β → β → β → ℝ) (A : β → α → α → ℝ) (u : β) (p q : β × α) : ℝ :=
  ∑ d, W p.1 q.1 u d * A d p.2 q.2

lemma row_mps (W : β → β → β → β → ℝ) (A : β → α → α → ℝ) : row L W *ᵥ mps L A = mps L (act W A) :=
  funext fun u => cyc_dot (fun i d l r => W l r (u i) d) (fun _ => A)

/-- The symmetries of the square. -/
structure Sq (W : β → β → β → β → ℝ) : Prop where
  lr : ∀ l r u d, W l r u d = W r l u d
  dg : ∀ l r u d, W l r u d = W u d l r

variable {W : β → β → β → β → ℝ} {A : β → α → α → ℝ}
lemma Sq.ud (h : Sq W) (l r u d) : W l r u d = W l r d u := by rw [h.dg, h.lr, h.dg]

lemma Sq.row (h : Sq W) (L : ℕ) : Sy (row L W) := fun u d => by
  --> ⊢ MD.row L W u d = MD.row L W d u
  simp only [MD.row, of_apply]; congr! 4; /-> x✝² : Fin L;  x✝¹ x✝ : β  ⊢ W x✝¹ x✝ (u x✝²) (d x✝²) = W x✝¹ x✝ (d x✝²) (u x✝²) -/ exact h.ud ..

lemma Sq.act (h : Sq W) (g : SyF A) : SyF (act W A) :=
  fun s p q => sum_congr rfl fun d _ => by rw [h.lr, g d]

/-- A network on the sites `V`, with the two shifts `σ` and `τ`. -/
def net (σ τ : V → V) (f : V → α → α → α → α → ℝ) : ℝ :=
  ∑ x : V → α, ∑ y : V → α, ∏ v, f v (x v) (x (σ v)) (y v) (y (τ v))

lemma net_mul (σ τ : V → V) (f : V → α → α → α → α → ℝ) (g : V → β → β → β → β → ℝ) :
    net σ τ f * net σ τ g = net σ τ fun v (l r u d : α × β) => f v l.1 r.1 u.1 d.1 * g v l.2 r.2 u.2 d.2 := by
  simp only [net, sum_pairs, sum_mul_sum, prod_mul_distrib]

lemma net_dot (σ τ : V → V) (f : V → γ → α → α → α → α → ℝ) (g : V → γ → β → β → β → β → ℝ) :
    ∑ s : V → γ, net σ τ (fun v => f v (s v)) * net σ τ (fun v => g v (s v)) =
      net σ τ fun v (l r u d : α × β) => ∑ s, f v s l.1 r.1 u.1 d.1 * g v s l.2 r.2 u.2 d.2 := by
  simp only [net_mul]; simp only [net, Fintype.prod_sum]
  --> ⊢ ∑ x, ∑ x_1, ∑ x_2, ∏ x_3, f x_3 (x x_3) (x_1 x_3).1 (x_1 (σ x_3)).1 (x_2 x_3).1 (x_2 (τ x_3)).1 * g x_3 (x x_3) (x_1 x_3).2 (x_1 (σ x_3)).2 (x_2 x_3).2 (x_2 (τ x_3)).2 = ∑ x, ∑ x_1, ∑ x_2, ∏ i, f i (x_2 i) (x i).1 (x (σ i)).1 (x_1 i).1 (x_1 (τ i)).1 * g i (x_2 i) (x i).2 (x (σ i)).2 (x_1 i).2 (x_1 (τ i)).2
  rw [sum_comm]; /-> ⊢ ∑ y, ∑ x, ∑ x_1, ∏ x_2, f x_2 (x x_2) (y x_2).1 (y (σ x_2)).1 (x_1 x_2).1 (x_1 (τ x_2)).1 * g x_2 (x x_2) (y x_2).2 (y (σ x_2)).2 (x_1 x_2).2 (x_1 (τ x_2)).2 = … -/ exact sum_congr rfl fun _ _ => sum_comm

def sh1 (L M : ℕ) : Equiv.Perm (Fin L × Fin M) := (finRotate L).prodCongr (.refl _)
def sh2 (L M : ℕ) : Equiv.Perm (Fin L × Fin M) := (Equiv.refl _).prodCongr (finRotate M)

/-- The network of `W` on the `L × M` torus. -/
def Z2 (W : β → β → β → β → ℝ) (L M : ℕ) : ℝ := net (sh1 L M) (sh2 L M) fun _ => W

lemma net_cyc (f : Fin L × Fin M → α → α → α → α → ℝ) : net (sh1 L M) (sh2 L M) f =
    cyc M fun j (u d : Fin L → α) => cyc L fun i l r => f (i, j) l r (u i) (d i) := by
  let e : (Fin M → Fin L → α) ≃ (Fin L × Fin M → α) :=
    ⟨fun x v => x v.2 v.1, fun x j i => x (i, j), fun _ => rfl, fun _ => rfl⟩
  simp only [net, cyc, Fintype.prod_sum]
  --> ⊢ ∑ x, ∑ y, ∏ v, f v (x v) (x ((sh1 L M) v)) (y v) (y ((sh2 L M) v)) = ∑ x, ∑ x_1, ∏ i, ∏ x_2, f (x_2, i) (x_1 i x_2) (x_1 i ((finRotate L) x_2)) (x i x_2) (x ((finRotate M) i) x_2)
  rw [sum_comm, ← e.sum_comp]; refine sum_congr rfl fun y _ => ?_
  --> y : Fin M → Fin L → α;  x✝ : y ∈ univ
  --> ⊢ ∑ x, ∏ v, f v (x v) (x ((sh1 L M) v)) (e y v) (e y ((sh2 L M) v)) = ∑ x, ∏ i, ∏ x_1, f (x_1, i) (x i x_1) (x i ((finRotate L) x_1)) (y i x_1) (y ((finRotate M) i) x_1)
  rw [← e.sum_comp]; refine sum_congr rfl fun x _ => ?_
  --> x : Fin M → Fin L → α;  x✝ : x ∈ univ
  --> ⊢ ∏ v, f v (e x v) (e x ((sh1 L M) v)) (e y v) (e y ((sh2 L M) v)) = …
  rw [Fintype.prod_prod_type_right]; /-> ⊢ ∏ y_1, ∏ x_1, f (x_1, y_1) (e x (x_1, y_1)) (e x ((sh1 L M) (x_1, y_1))) (e y (x_1, y_1)) (e y ((sh2 L M) (x_1, y_1))) = … -/ rfl

lemma Z2_row (W : β → β → β → β → ℝ) (h : M ≠ 0) : Z2 W L M = (row L W ^ M).trace := by
  rw [cyc_const _ h, Z2, net_cyc]; /-> ⊢ (cyc M fun j u d => cyc L fun i l r => W l r (u i) (d i)) = cyc M fun x a b => row L W a b -/ rfl

lemma Sq.swap (h : Sq W) (L M : ℕ) : Z2 W L M = Z2 W M L := by
  let e : (Fin M × Fin L → β) ≃ (Fin L × Fin M → β) :=
    ⟨fun x v => x v.swap, fun x v => x v.swap, fun _ => rfl, fun _ => rfl⟩
  simp only [Z2, net]
  --> ⊢ ∑ x, ∑ x_1, ∏ x_2, W (x x_2) (x ((sh1 L M) x_2)) (x_1 x_2) (x_1 ((sh2 L M) x_2)) = ∑ x, ∑ x_1, ∏ x_2, W (x x_2) (x ((sh1 M L) x_2)) (x_1 x_2) (x_1 ((sh2 M L) x_2))
  rw [sum_comm, ← e.sum_comp]; refine sum_congr rfl fun y _ => ?_
  --> y : Fin M × Fin L → β;  x✝ : y ∈ univ
  --> ⊢ ∑ x, ∏ x_1, W (x x_1) (x ((sh1 L M) x_1)) (e y x_1) (e y ((sh2 L M) x_1)) = ∑ x, ∏ x_1, W (y x_1) (y ((sh1 M L) x_1)) (x x_1) (x ((sh2 M L) x_1))
  rw [← e.sum_comp]; refine sum_congr rfl fun x _ => ?_
  --> x : Fin M × Fin L → β;  x✝ : x ∈ univ
  --> ⊢ ∏ x_1, W (e x x_1) (e x ((sh1 L M) x_1)) (e y x_1) (e y ((sh2 L M) x_1)) = …
  rw [← (Equiv.prodComm _ _).prod_comp]; /-> ⊢ ∏ i, W (e x ((Equiv.prodComm (Fin M) (Fin L)) i)) (e x ((sh1 L M) ((Equiv.prodComm (Fin M) (Fin L)) i))) (e y ((Equiv.prodComm (Fin M) (Fin L)) i)) (e y ((sh2 L M) ((Equiv.prodComm (Fin M) (Fin L)) i))) = … -/ exact prod_congr rfl fun v _ => h.dg ..

lemma Sq.mono1 (h : Sq W) {c : ℝ} (hc : 0 ≤ c) (eM : Even M) (M0 : M ≠ 0) (hz : Z2 W L M ≤ c ^ (L * M))
    {M' : ℕ} (hM : M ≤ M') : Z2 W M' L ≤ c ^ (M' * L) := by
  rw [h.swap, mul_comm]
  --> ⊢ Z2 W L M' ≤ c ^ (L * M')
  rw [Z2_row W (by omega), pow_mul] at hz ⊢
  --> hz : (MD.row L W ^ M).trace ≤ (c ^ L) ^ M  ⊢ (MD.row L W ^ M').trace ≤ (c ^ L) ^ M'
  exact (h.row L).mono eM M0 (by positivity) hz hM

/-- The free energy per site of an even torus bounds that of every larger torus. -/
lemma Sq.mono (h : Sq W) {t : ℝ} (eL : Even L) (L0 : L ≠ 0) (eM : Even M) (M0 : M ≠ 0) (hz : Z2 W L M ≤ t)
    {L' M' : ℕ} (hL : L ≤ L') (hM : M ≤ M') : Z2 W L' M' ≤ root t (L * M) ^ (L' * M') :=
  h.mono1 (root_pos _ _).le eL L0
    (h.mono1 (root_pos _ _).le eM M0 (hz.trans (le_root _ (mul_ne_zero L0 M0))) hM) hL

/-- The variational lower bound. -/
lemma Sq.lower (h : Sq W) {t e : ℝ} (he : 0 < e) (L0 : L ≠ 0) (eM : Even M) (M0 : M ≠ 0)
    (h0 : (EE A A ^ L).trace ≤ t) (h1 : e ^ L ≤ (EE A (MD.act W A) ^ L).trace) :
    (e ^ L / t) ^ M ≤ Z2 W L M := by
  rw [Z2_row W M0]
  --> ⊢ (e ^ L / t) ^ M ≤ (MD.row L W ^ M).trace
  exact (h.row L).le_trace (mps L A) (by positivity) (by rwa [mps_dot _ _ L0])
    (by rwa [row_mps, mps_dot _ _ L0]) eM

lemma Sq.trace_base (h : Sq W) {t c : ℝ} {k : ℕ} (k0 : k ≠ 0) (eL : Even L) (L0 : L ≠ 0) (hc : Z2 W k L ≤ c)
    (h0 : (EE A A ^ k).trace ≤ t) : (EE (MD.act W A) (MD.act W A) ^ k).trace ≤ root c L ^ 2 * t := by
  rw [← mps_dot _ _ k0] at h0 ⊢
  --> h0 : mps k A ⬝ᵥ mps k A ≤ t  ⊢ mps k (MD.act W A) ⬝ᵥ mps k (MD.act W A) ≤ root c L ^ 2 * t
  rw [← row_mps]; rw [Z2_row W L0] at hc
  --> hc : (MD.row k W ^ L).trace ≤ c  ⊢ MD.row k W *ᵥ mps k A ⬝ᵥ MD.row k W *ᵥ mps k A ≤ root c L ^ 2 * t
  refine ((h.row k).norm_le _ eL L0 (root_pos _ _).le (hc.trans (le_root _ L0))).trans ?_
  --> ⊢ root c L ^ 2 * mps k A ⬝ᵥ mps k A ≤ root c L ^ 2 * t
  gcongr

/-- The upper bound from Temple's inequality, with the gap from the strip of width `k`. -/
lemma Sq.upper (h : Sq W) {a0 a1 a2 c : ℝ} {k : ℕ} (L0 : L ≠ 0) (ek : Even k) (k0 : k ≠ 0) (hM : k ≤ M) (hc : Z2 W k L ≤ c)
    (h0 : (EE A A ^ L).trace ≤ a0) (h1 : a1 ≤ (EE A (MD.act W A) ^ L).trace)
    (h2 : (EE (MD.act W A) (MD.act W A) ^ L).trace ≤ a2) : Z2 W L M ≤ tb a0 a1 a2 c k M := by
  rw [h.swap] at hc
  --> hc : Z2 W L k ≤ c
  rw [Z2_row W (by omega)] at hc ⊢
  --> hc : (MD.row L W ^ k).trace ≤ c  ⊢ (MD.row L W ^ M).trace ≤ tb a0 a1 a2 c k M
  refine Mom.trace_le ⟨mps L A, ?_⟩ (h.row L) ek k0 hc hM
  --> ⊢ mps L A ⬝ᵥ mps L A ≤ a0 ∧ a1 ≤ mps L A ⬝ᵥ MD.row L W *ᵥ mps L A ∧ MD.row L W *ᵥ mps L A ⬝ᵥ MD.row L W *ᵥ mps L A ≤ a2
  simp only [row_mps, mps_dot _ _ L0]; /-> ⊢ (EE A A ^ L).trace ≤ a0 ∧ a1 ≤ (EE A (MD.act W A) ^ L).trace ∧ (EE (MD.act W A) (MD.act W A) ^ L).trace ≤ a2 -/ exact ⟨h0, h1, h2⟩

/-- A projected entangled pair state. -/
def peps (L M : ℕ) (a : γ → α → α → α → α → ℝ) (s : Fin L × Fin M → γ) : ℝ :=
  net (sh1 L M) (sh2 L M) fun v => a (s v)

def dbl (a : γ → α → α → α → α → ℝ) (b : γ → β → β → β → β → ℝ) (l r u d : α × β) : ℝ :=
  ∑ s, a s l.1 r.1 u.1 d.1 * b s l.2 r.2 u.2 d.2

lemma peps_dot (a : γ → α → α → α → α → ℝ) (b : γ → β → β → β → β → ℝ) :
    peps L M a ⬝ᵥ peps L M b = Z2 (dbl a b) L M := net_dot _ _ (fun _ => a) (fun _ => b)

lemma Sq.dbl {a : γ → α → α → α → α → ℝ} {b : γ → β → β → β → β → ℝ} (h : ∀ s, Sq (a s)) (g : ∀ s, Sq (b s)) :
    Sq (dbl a b) :=
  ⟨fun _ _ _ _ => sum_congr rfl fun s _ => by rw [(h s).lr, (g s).lr],
   fun _ _ _ _ => sum_congr rfl fun s _ => by rw [(h s).dg, (g s).dg]⟩

lemma net_equiv (σ τ : V → V) (e : β ≃ α) (f : V → α → α → α → α → ℝ) :
    net σ τ f = net σ τ fun v l r u d => f v (e l) (e r) (e u) (e d) := by
  unfold net
  --> ⊢ ∑ x, ∑ y, ∏ v, f v (x v) (x (σ v)) (y v) (y (τ v)) = ∑ x, ∑ y, ∏ v, (fun v l r u d => f v (e l) (e r) (e u) (e d)) v (x v) (x (σ v)) (y v) (y (τ v))
  rw [← (Equiv.piCongrRight fun _ : V => e).sum_comp]; refine sum_congr rfl fun y _ => ?_
  --> y : V → β;  x✝ : y ∈ univ
  --> ⊢ ∑ y_1, ∏ v, f v ((Equiv.piCongrRight fun x => e) y v) ((Equiv.piCongrRight fun x => e) y (σ v)) (y_1 v) (y_1 (τ v)) = ∑ y_1, ∏ v, … v (y v) (y (σ v)) (y_1 v) (y_1 (τ v))
  rw [← (Equiv.piCongrRight fun _ : V => e).sum_comp]; /-> ⊢ ∑ i, ∏ v, f v … … ((Equiv.piCongrRight fun x => e) i v) ((Equiv.piCongrRight fun x => e) i (τ v)) = … -/ rfl

lemma cyc_equiv (e : β ≃ α) (f : Fin L → α → α → ℝ) : cyc L f = cyc L fun v l r => f v (e l) (e r) := by
  unfold cyc
  --> ⊢ ∑ x, ∏ i, f i (x i) (x ((finRotate L) i)) = ∑ x, ∏ i, (fun v l r => f v (e l) (e r)) i (x i) (x ((finRotate L) i))
  rw [← (Equiv.piCongrRight fun _ : Fin L => e).sum_comp]; /-> ⊢ ∑ i, ∏ i_1, f i_1 ((Equiv.piCongrRight fun x => e) i i_1) ((Equiv.piCongrRight fun x => e) i ((finRotate L) i_1)) = … -/ rfl

lemma trace_equiv (e : β ≃ α) {E : Matrix α α ℝ} {F : Matrix β β ℝ} (h : ∀ a b, E (e a) (e b) = F a b)
    (L0 : L ≠ 0) : (E ^ L).trace = (F ^ L).trace := by
  rw [cyc_const _ L0, cyc_const _ L0, cyc_equiv e]; /-> ⊢ (cyc L fun v l r => E (e l) (e r)) = cyc L fun x a b => F a b -/ simp only [h]

/-- A strip of a PEPS is a matrix product state. -/
def strip (L : ℕ) (a : γ → α → α → α → α → ℝ) (s : Fin L → γ) (u d : Fin L → α) : ℝ :=
  cyc L fun i l r => a (s i) l r (u i) (d i)

lemma Z2_strip (a : γ → α → α → α → α → ℝ) (M0 : M ≠ 0) :
    Z2 (dbl a a) L M = (EE (strip L a) (strip L a) ^ M).trace := by
  rw [Z2_row _ M0]
  --> ⊢ (row L (dbl a a) ^ M).trace = (EE (strip L a) (strip L a) ^ M).trace
  refine trace_equiv (Equiv.arrowProdEquivProdArrow (Fin L) (fun _ => α) (fun _ => α)).symm (fun p q => ?_) M0
  --> p q : (Fin L → α) × (Fin L → α)
  --> ⊢ row L (dbl a a) ((Equiv.arrowProdEquivProdArrow (Fin L) (fun x => α) fun x => α).symm p) ((Equiv.arrowProdEquivProdArrow (Fin L) (fun x => α) fun x => α).symm q) = EE (strip L a) (strip L a) p q
  exact (cyc_dot (fun i s l r => a s l r (p.1 i) (q.1 i)) (fun i s l r => a s l r (p.2 i) (q.2 i))).symm
end networks
end MD
end
/-! ## The dimer transfer matrix has a gap that doesn't depend on the cross-section -/
noncomputable section
namespace MD
open Finset Matrix
section gap
variable {V K : Type*} [Fintype V] [DecidableEq V] [Fintype K] [DecidableEq K] {z : ℝ}

def ok (n : ℕ) : ℝ := if n ≤ 1 then 1 else 0
lemma ok_nonneg (n : ℕ) : 0 ≤ ok n := by unfold ok; /-> ⊢ 0 ≤ if n ≤ 1 then 1 else 0 -/ split_ifs <;> norm_num
def δ {X : Type*} [DecidableEq X] (v : X) : X → ℕ := fun u => if u = v then 1 else 0
def wt (z : ℝ) (t : V → ℕ) : ℝ := ∏ e, z ^ t e
def nn (t : V → Fin 2) : V → ℕ := fun v => t v
lemma wt_add (s t : V → ℕ) : wt z (s + t) = wt z s * wt z t := by simp [wt, pow_add, prod_mul_distrib]
lemma wt_pos (hz : 0 < z) (t : V → ℕ) : 0 < wt z t := prod_pos fun _ _ => by positivity
lemma wt_sq (y : ℝ) (t : V → ℕ) : wt (y ^ 2) t = wt y t * wt y t := by
  simp only [wt, ← prod_mul_distrib]; congr! 1; /-> x✝ : V;  a✝ : x✝ ∈ univ  ⊢ (y ^ 2) ^ t x✝ = y ^ t x✝ * y ^ t x✝ -/ ring

/-- A sum over subsets, with the weight `z` for each element. -/
def SS (z : ℝ) (g : (V → ℕ) → ℝ) : ℝ := ∑ t : V → Fin 2, wt z (nn t) * g (nn t)
lemma SS_add (f g : (V → ℕ) → ℝ) : SS z f + SS z g = SS z fun t => f t + g t := by
  simp [SS, mul_add, sum_add_distrib]
lemma SS_mul (c : ℝ) (g : (V → ℕ) → ℝ) : c * SS z g = SS z fun t => c * g t := by
  simp [SS, mul_sum, mul_left_comm]
lemma SS_sum (g : K → (V → ℕ) → ℝ) : ∑ k, SS z (g k) = SS z fun t => ∑ k, g k t := by
  simp only [SS, mul_sum]; /-> ⊢ ∑ k, ∑ t, wt z (nn t) * g k (nn t) = ∑ x, ∑ i, wt z (nn x) * g i (nn x) -/ exact sum_comm
lemma SS_le (hz : 0 < z) {f g : (V → ℕ) → ℝ} (h : ∀ t, f t ≤ g t) : SS z f ≤ SS z g :=
  sum_le_sum fun _ _ => mul_le_mul_of_nonneg_left (h _) (wt_pos hz _).le

lemma SS_pair (v : V) {f g : (V → ℕ) → ℝ}
    (h : ∀ t, t v = 0 → f t + z * f (t + δ v) = g t + z * g (t + δ v)) : SS z f = SS z g := by
  simp only [SS, ← (Equiv.funSplitAt v (Fin 2)).symm.sum_comp, Fintype.sum_prod_type_right, Fin.sum_univ_two]
  refine sum_congr rfl fun t _ => ?_
  --> t : { j // j ≠ v } → Fin 2;  x✝ : t ∈ univ  ⊢ (long)
  have h1 : nn ((Equiv.funSplitAt v (Fin 2)).symm (1, t)) = nn ((Equiv.funSplitAt v (Fin 2)).symm (0, t)) + δ v := by
    ext u; /-> u : V  ⊢ nn ((Equiv.funSplitAt v (Fin 2)).symm (1, t)) u = (nn ((Equiv.funSplitAt v (Fin 2)).symm (0, t)) + δ v) u -/ by_cases hu : u = v <;> simp [nn, δ, hu]
  have h2 : wt z (δ v) = z := by simp [wt, δ]
  rw [h1, wt_add, h2]
  linear_combination wt z (nn ((Equiv.funSplitAt v (Fin 2)).symm (0, t))) *
    h (nn ((Equiv.funSplitAt v (Fin 2)).symm (0, t))) (by simp [nn])

def OK (m : V → ℕ) : ℝ := ∏ v, ok (m v)
lemma OK_zero {m : V → ℕ} (v : V) (h : 2 ≤ m v) : OK m = 0 :=
  prod_eq_zero (mem_univ v) (if_neg (by omega))

/-- The number of dimers at each site. -/
def deg (σ : K → Equiv.Perm V) (x : K × V → ℕ) : V → ℕ := fun v => ∑ k, (x (k, v) + x (k, σ k v))

/-- The partition function of the lattice with shifts `σ`, whose sites are already covered `m` times. -/
def ZG (z : ℝ) (σ : K → Equiv.Perm V) (m : V → ℕ) : ℝ := SS z fun x => OK (m + deg σ x)

structure Layer (Z : (V → ℕ) → ℝ) (w : V → V → ℝ) : Prop where
  w0 : ∀ v u, 0 ≤ w v u
  nonneg : ∀ m, 0 ≤ Z m
  zero : ∀ m v, 2 ≤ m v → Z m = 0
  step : ∀ m v, m v = 0 → Z m = Z (m + δ v) + ∑ u, w v u * Z (m + δ v + δ u)

lemma ZG_nonneg (hz : 0 < z) (σ : K → Equiv.Perm V) (m : V → ℕ) : 0 ≤ ZG z σ m :=
  sum_nonneg fun _ _ => mul_nonneg (wt_pos hz _).le (prod_nonneg fun _ _ => ok_nonneg _)

lemma ZG_edge (σ : K → Equiv.Perm V) (m : V → ℕ) (k : K) (v : V) :
    SS z (fun x => x (k, σ k v) * OK (m + deg σ x)) = z * ZG z σ (m + δ v + δ (σ k v)) := by
  rw [ZG, SS_mul]
  --> ⊢ (SS z fun x => ↑(x (k, (σ k) v)) * OK (m + deg σ x)) = SS z fun t => z * OK (m + δ v + δ ((σ k) v) + deg σ t)
  refine SS_pair (k, σ k v) fun t ht => ?_
  --> t : K × V → ℕ;  ht : t (k, (σ k) v) = 0
  --> ⊢ ↑(t (k, (σ k) v)) * OK (m + deg σ t) + z * (↑((t + δ (k, (σ k) v)) (k, (σ k) v)) * OK (m + deg σ (t + δ (k, (σ k) v)))) = … + z * (z * OK (m + δ v + δ ((σ k) v) + deg σ (t + δ (k, (σ k) v))))
  have h1 : deg σ (t + δ (k, σ k v)) = δ v + δ (σ k v) + deg σ t := by
    ext u; simp [deg, δ, sum_add_distrib, ite_and, -sum_boole]; /-> u : V  ⊢ (∑ x, t (x, u) + if u = (σ k) v then 1 else 0) + (∑ x, t (x, (σ x) u) + if u = v then 1 else 0) = ((if u = v then 1 else 0) + if u = (σ k) v then 1 else 0) + (∑ x, t (x, u) + ∑ x, t (x, (σ x) u)) -/ ring
  rw [h1, OK_zero (m := m + δ v + δ (σ k v) + (δ v + δ (σ k v) + deg σ t)) v (by simp [δ]; /-> ⊢ 2 ≤ (m v + 1 + if v = (σ k) v then 1 else 0) + ((1 + if v = (σ k) v then 1 else 0) + deg σ t v) -/ omega)]
  --> ⊢ … + z * (… * OK (m + (δ v + δ ((σ k) v) + deg σ t))) = … + z * (z * 0)
  simp [ht, δ, add_assoc]

lemma ZG_step (σ : K → Equiv.Perm V) (m : V → ℕ) (v : V) (h : m v = 0) : ZG z σ m = ZG z σ (m + δ v) +
    ∑ k, (z * ZG z σ (m + δ v + δ ((σ k).symm v)) + z * ZG z σ (m + δ v + δ (σ k v))) := by
  have h1 : ∀ k, z * ZG z σ (m + δ v + δ ((σ k).symm v)) = SS z (fun x => x (k, v) * OK (m + deg σ x)) := fun k => by
    --> k : K
    --> ⊢ z * ZG z σ (m + δ v + δ ((Equiv.symm (σ k)) v)) = SS z fun x => ↑(x (k, v)) * OK (m + deg σ x)
    rw [add_right_comm]; /-> ⊢ z * ZG z σ (m + δ ((Equiv.symm (σ k)) v) + δ v) = SS z fun x => ↑(x (k, v)) * OK (m + deg σ x) -/ simpa using (ZG_edge (z := z) σ m k ((σ k).symm v)).symm
  simp only [h1, ← ZG_edge]
  --> ⊢ ZG z σ m = ZG z σ (m + δ v) + ∑ x, ((SS z fun x_1 => ↑(x_1 (x, v)) * OK (m + deg σ x_1)) + SS z fun x_1 => ↑(x_1 (x, (σ x) v)) * OK (m + deg σ x_1))
  simp only [ZG, SS_add, SS_sum]
  --> ⊢ (SS z fun x => OK (m + deg σ x)) = SS z fun t => OK (m + δ v + deg σ t) + ∑ k, (↑(t (k, v)) * OK (m + deg σ t) + ↑(t (k, (σ k) v)) * OK (m + deg σ t))
  congr 1; ext x
  --> x : K × V → ℕ
  --> ⊢ OK (m + deg σ x) = OK (m + δ v + deg σ x) + ∑ k, (↑(x (k, v)) * OK (m + deg σ x) + ↑(x (k, (σ k) v)) * OK (m + deg σ x))
  have h2 : ∑ k, ((x (k, v) : ℝ) * OK (m + deg σ x) + x (k, σ k v) * OK (m + deg σ x)) = deg σ x v * OK (m + deg σ x) := by
    simp [deg, sum_mul, add_mul]
  rw [h2]; generalize deg σ x = d
  --> d : V → ℕ  ⊢ OK (m + d) = OK (m + δ v + d) + ↑(d v) * OK (m + d)
  obtain h0 | h0 | h0 : d v = 0 ∨ d v = 1 ∨ 2 ≤ d v := by omega
  · simp only [h0, Nat.cast_zero, zero_mul, add_zero]
    --> ⊢ OK (m + d) = OK (m + δ v + d)
    refine prod_congr rfl fun u _ => ?_
    --> u : V;  x✝ : u ∈ univ  ⊢ ok ((m + d) u) = ok ((m + δ v + d) u)
    by_cases hu : u = v <;> simp [δ, hu, h, h0, ok]
  · rw [OK_zero (m := m + δ v + d) v (by simp [δ]; omega)]; /-> ⊢ OK (m + d) = 0 + ↑(d v) * OK (m + d) -/ simp [h0]
  · rw [OK_zero (m := m + δ v + d) v (by simp [δ]; omega), OK_zero v (by simp; omega)]; /-> ⊢ 0 = 0 + ↑(d v) * 0 -/ simp

lemma ZG_layer (hz : 0 < z) (σ : K → Equiv.Perm V) : ∃ w, Layer (ZG z σ) w := by
  refine ⟨fun v u => ∑ k, ((if u = (σ k).symm v then z else 0) + if u = σ k v then z else 0),
    fun v u => sum_nonneg fun k _ => by positivity, ZG_nonneg hz σ, fun m v h => ?_, fun m v h => ?_⟩
  --> m : V → ℕ;  v : V;  h : 2 ≤ m v  ⊢ ZG z σ m = 0
  · exact sum_eq_zero fun t _ => by simp only []; /-> t : K × V → Fin 2;  x✝ : t ∈ univ  ⊢ wt z (nn t) * OK (m + deg σ (nn t)) = 0 -/ rw [OK_zero v (by simp; omega), mul_zero]
  --> m : V → ℕ;  v : V;  h : m v = 0
  --> ⊢ ZG z σ m = ZG z σ (m + δ v) + ∑ u, (∑ k, ((if u = (Equiv.symm (σ k)) v then z else 0) + if u = (σ k) v then z else 0)) * ZG z σ (m + δ v + δ u)
  simp only [sum_mul]; rw [sum_comm]
  --> ⊢ ZG z σ m = ZG z σ (m + δ v) + ∑ y, ∑ x, ((if x = (Equiv.symm (σ y)) v then z else 0) + if x = (σ y) v then z else 0) * ZG z σ (m + δ v + δ x)
  simp only [add_mul, sum_add_distrib (s := (univ : Finset V)), ite_mul, zero_mul, sum_ite_eq', mem_univ, if_true]
  --> ⊢ ZG z σ m = ZG z σ (m + δ v) + ∑ x, (z * ZG z σ (m + δ v + δ ((Equiv.symm (σ x)) v)) + z * ZG z σ (m + δ v + δ ((σ x) v)))
  exact ZG_step σ m v h

def lay (m : ℕ × V → ℕ) (n : ℕ) : V → ℕ := fun v => m (n, v)
lemma lay_eq (m : ℕ × V → ℕ) (n : ℕ) (u : V) : lay (m + δ (n, u)) n = lay m n + δ u := by
  ext v; /-> v : V  ⊢ lay (m + δ (n, u)) n v = (lay m n + δ u) v -/ simp [lay, δ]
lemma lay_ne (m : ℕ × V → ℕ) {n h : ℕ} (hn : n ≠ h) (u : V) : lay (m + δ (h, u)) n = lay m n := by
  ext v; /-> v : V  ⊢ lay (m + δ (h, u)) n v = lay m n v -/ simp [lay, δ, hn]

/-- A slab of `n` layers with the boundary vector `f` below it, from which the sites `m` are removed. -/
def slab (z : ℝ) (Z f : (V → ℕ) → ℝ) : ℕ → (ℕ × V → ℕ) → (V → ℕ) → ℝ
  | 0, _, s => f s
  | n + 1, m, s => SS z fun t => Z (s + t + lay m n) * slab z Z f n m t

variable {Z f f' : (V → ℕ) → ℝ} {w : V → V → ℝ}

lemma slab_succ (n : ℕ) (m s) : slab z Z f (n + 1) m s = SS z fun t => Z (s + t + lay m n) * slab z Z f n m t := rfl

lemma slab_above {n h : ℕ} (hn : n ≤ h) (m u) : slab z Z f n (m + δ (h, u)) = slab z Z f n m := by
  induction n with
  --> hn : 0 ≤ h  ⊢ slab z Z f 0 (m + δ (h, u)) = slab z Z f 0 m
  | zero => rfl
  --> ih : n ≤ h → slab z Z f n (m + δ (h, u)) = slab z Z f n m;  hn : n + 1 ≤ h
  --> ⊢ slab z Z f (n + 1) (m + δ (h, u)) = slab z Z f (n + 1) m
  | succ n ih => ext s; /-> s : V → ℕ  ⊢ slab z Z f (n + 1) (m + δ (h, u)) s = slab z Z f (n + 1) m s -/ rw [slab, slab, ih (by omega), lay_ne _ (by omega)]

lemma slab_top (n : ℕ) (m u s) : slab z Z f (n + 1) (m + δ (n, u)) s = slab z Z f (n + 1) m (s + δ u) := by
  rw [slab, slab, slab_above le_rfl, lay_eq]; congr! 4; /-> ⊢ s + x✝ + (lay m n + δ u) = s + δ u + x✝ + lay m n -/ abel

lemma slab_zero_top (l : Layer Z w) (n : ℕ) (m s) (v : V) (h : 2 ≤ s v + m (n, v)) : slab z Z f (n + 1) m s = 0 :=
  sum_eq_zero fun t _ => by simp only []; rw [l.zero _ v (by simp [lay]; omega)]; /-> ⊢ wt z (nn t) * (0 * slab z Z f n m (nn t)) = 0 -/ simp

lemma slab_zero (l : Layer Z w) {n h : ℕ} (hn : h < n) (m s) (v : V) (hv : 2 ≤ m (h, v)) : slab z Z f n m s = 0 := by
  induction n, hn using Nat.le_induction generalizing s with
  --> ⊢ slab z Z f h.succ m s = 0
  | base => exact slab_zero_top l _ _ _ v (by omega)
  --> hmn✝ : h.succ ≤ n;  ih : ∀ (s : V → ℕ), slab z Z f n m s = 0  ⊢ slab z Z f (n + 1) m s = 0
  | succ n _ ih => simp [slab, ih, SS]

lemma Layer.anti (l : Layer Z w) (m v) : Z (m + δ v) ≤ Z m := by
  by_cases h : m v = 0
  --> h : m v = 0
  · rw [l.step m v h]; /-> ⊢ Z (m + δ v) ≤ Z (m + δ v) + ∑ u, w v u * Z (m + δ v + δ u) -/ exact le_add_of_nonneg_right (sum_nonneg fun u _ => mul_nonneg (l.w0 _ _) (l.nonneg _))
  --> h : ¬m v = 0
  · rw [l.zero _ v (by simp [δ]; omega)]; /-> ⊢ 0 ≤ Z m -/ exact l.nonneg _

lemma slab_abs (hz : 0 < z) (l : Layer Z w) (hf : ∀ s, |f' s| ≤ f s) (n m s) :
    |slab z Z f' n m s| ≤ slab z Z f n m s := by
  induction n generalizing s with
  --> ⊢ |slab z Z f' 0 m s| ≤ slab z Z f 0 m s
  | zero => exact hf s
  | succ n ih =>
    --> ih : ∀ (s : V → ℕ), |slab z Z f' n m s| ≤ slab z Z f n m s
    --> ⊢ |slab z Z f' (n + 1) m s| ≤ slab z Z f (n + 1) m s
    refine (abs_sum_le_sum_abs _ _).trans (sum_le_sum fun t _ => ?_)
    --> t : V → Fin 2;  x✝ : t ∈ univ
    --> ⊢ |wt z (nn t) * (fun t => Z (s + t + lay m n) * slab z Z f' n m t) (nn t)| ≤ wt z (nn t) * (fun t => Z (s + t + lay m n) * slab z Z f n m t) (nn t)
    simp only [abs_mul, abs_of_pos (wt_pos hz _), abs_of_nonneg (l.nonneg _)]
    --> ⊢ wt z (nn t) * (Z (s + nn t + lay m n) * |slab z Z f' n m (nn t)|) ≤ wt z (nn t) * (Z (s + nn t + lay m n) * slab z Z f n m (nn t))
    exact mul_le_mul_of_nonneg_left (mul_le_mul_of_nonneg_left (ih _) (l.nonneg _)) (wt_pos hz _).le

lemma slab_anti (hz : 0 < z) (l : Layer Z w) (hf : ∀ s, 0 ≤ f s) {n : ℕ} (hn : 0 < n) (m s v) :
    slab z Z f n (m + δ (0, v)) s ≤ slab z Z f n m s := by
  induction n, hn using Nat.le_induction generalizing s with
  --> ⊢ slab z Z f (Nat.succ 0) (m + δ (0, v)) s ≤ slab z Z f (Nat.succ 0) m s
  | base => refine SS_le hz fun t => ?_; rw [lay_eq, ← add_assoc]; /-> t : V → ℕ  ⊢ Z (s + t + lay m 0 + δ v) * slab z Z f 0 (m + δ (0, v)) t ≤ Z (s + t + lay m 0) * slab z Z f 0 m t -/ exact mul_le_mul_of_nonneg_right (l.anti _ _) (hf _)
  | succ n hn ih =>
    --> hn : Nat.succ 0 ≤ n;  ih : ∀ (s : V → ℕ), slab z Z f n (m + δ (0, v)) s ≤ slab z Z f n m s
    --> ⊢ slab z Z f (n + 1) (m + δ (0, v)) s ≤ slab z Z f (n + 1) m s
    refine SS_le hz fun t => ?_; rw [lay_ne _ (by omega)]; /-> t : V → ℕ  ⊢ Z (s + t + lay m n) * slab z Z f n (m + δ (0, v)) t ≤ Z (s + t + lay m n) * slab z Z f n m t -/ exact mul_le_mul_of_nonneg_left (ih _) (l.nonneg _)

lemma slab_step0 (l : Layer Z w) (h : ℕ) (m s) (v : V) (hm : m (h + 1, v) = 0) (hs : s v = 0) :
    slab z Z f (h + 2) m s = slab z Z f (h + 2) (m + δ (h + 1, v)) s +
      ∑ u, w v u * slab z Z f (h + 2) (m + δ (h + 1, v) + δ (h + 1, u)) s +
      z * slab z Z f (h + 2) (m + δ (h + 1, v) + δ (h, v)) s := by
  simp only [slab_succ (h + 1), lay_eq, lay_ne _ (Nat.succ_ne_self h), slab_top h, slab_above (le_refl (h + 1)),
    SS_mul, SS_sum, SS_add]
  --> ⊢ (SS z fun t => Z (s + t + lay m (h + 1)) * slab z Z f (h + 1) m t) = SS z fun t => Z (s + t + (lay m (h + 1) + δ v)) * slab z Z f (h + 1) m t + ∑ k, w v k * (Z (s + t + (lay m (h + 1) + δ v + δ k)) * slab z Z f (h + 1) m t) + z * (Z (s + t + (lay m (h + 1) + δ v)) * slab z Z f (h + 1) m (t + δ v))
  refine SS_pair v fun t ht => ?_
  --> t : V → ℕ;  ht : t v = 0
  --> ⊢ … + z * (Z (s + (t + δ v) + lay m (h + 1)) * slab z Z f (h + 1) m (t + δ v)) = … + z * (Z (s + (t + δ v) + (lay m (h + 1) + δ v)) * slab z Z f (h + 1) m (t + δ v) + ∑ k, w v k * (Z (s + (t + δ v) + (lay m (h + 1) + δ v + δ k)) * slab z Z f (h + 1) m (t + δ v)) + z * (Z (s + (t + δ v) + (lay m (h + 1) + δ v)) * slab z Z f (h + 1) m (t + δ v + δ v)))
  have h1 : Z (s + (t + δ v) + (lay m (h + 1) + δ v)) = 0 := l.zero _ v (by simp [δ]; /-> ⊢ 2 ≤ s v + (t v + 1) + (lay m (h + 1) v + 1) -/ omega)
  have h2 : ∀ u, Z (s + (t + δ v) + (lay m (h + 1) + δ v + δ u)) = 0 := fun u => l.zero _ v (by simp [δ]; /-> u : V  ⊢ 2 ≤ s v + (t v + 1) + (lay m (h + 1) v + 1 + if v = u then 1 else 0) -/ omega)
  simp only [h1, h2, zero_mul, mul_zero, sum_const_zero, add_zero]
  --> ⊢ Z (s + t + lay m (h + 1)) * slab z Z f (h + 1) m t + z * (Z (s + (t + δ v) + lay m (h + 1)) * slab z Z f (h + 1) m (t + δ v)) = Z (s + t + (lay m (h + 1) + δ v)) * slab z Z f (h + 1) m t + ∑ k, w v k * (Z (s + t + (lay m (h + 1) + δ v + δ k)) * slab z Z f (h + 1) m t) + z * (Z (s + t + (lay m (h + 1) + δ v)) * slab z Z f (h + 1) m (t + δ v))
  rw [l.step (s + t + lay m (h + 1)) v (by simp [lay, *]), show s + (t + δ v) + lay m (h + 1) = s + t + lay m (h + 1) + δ v by abel]
  --> ⊢ (Z (s + t + lay m (h + 1) + δ v) + ∑ u, w v u * Z (s + t + lay m (h + 1) + δ v + δ u)) * slab z Z f (h + 1) m t + z * (Z (s + t + lay m (h + 1) + δ v) * slab z Z f (h + 1) m (t + δ v)) = …
  simp only [add_mul, sum_mul, mul_assoc, add_assoc]

/-- The Heilmann–Lieb recursion above the lowest layer. -/
def Rec (z : ℝ) (w : V → V → ℝ) (n : ℕ) (F : (ℕ × V → ℕ) → ℝ) : Prop :=
  ∀ h m v, h + 2 ≤ n → m (h + 1, v) = 0 → F m = F (m + δ (h + 1, v)) +
    ∑ u, w v u * F (m + δ (h + 1, v) + δ (h + 1, u)) + z * F (m + δ (h + 1, v) + δ (h, v)) +
    (if h + 2 < n then z else 0) * F (m + δ (h + 1, v) + δ (h + 2, v))

lemma slab_rec (l : Layer Z w) (n : ℕ) : Rec z w n fun m => slab z Z f n m 0 := by
  intro h m v hn hm
  --> h : ℕ;  m : ℕ × V → ℕ;  v : V;  hn : h + 2 ≤ n;  hm : m (h + 1, v) = 0
  --> ⊢ (fun m => slab z Z f n m 0) m = (fun m => slab z Z f n m 0) (m + δ (h + 1, v)) + ∑ u, w v u * (fun m => slab z Z f n m 0) (m + δ (h + 1, v) + δ (h + 1, u)) + z * (fun m => slab z Z f n m 0) (m + δ (h + 1, v) + δ (h, v)) + (if h + 2 < n then z else 0) * (fun m => slab z Z f n m 0) (m + δ (h + 1, v) + δ (h + 2, v))
  rcases hn.eq_or_lt with rfl | hn'
  --> hn : h + 2 ≤ h + 2
  --> ⊢ (fun m => slab z Z f (h + 2) m 0) m = (fun m => slab z Z f (h + 2) m 0) (m + δ (h + 1, v)) + ∑ u, w v u * (fun m => slab z Z f (h + 2) m 0) (m + δ (h + 1, v) + δ (h + 1, u)) + z * (fun m => slab z Z f (h + 2) m 0) (m + δ (h + 1, v) + δ (h, v)) + (if h + 2 < h + 2 then z else 0) * (fun m => slab z Z f (h + 2) m 0) (m + δ (h + 1, v) + δ (h + 2, v))
  · simpa using slab_step0 l h m 0 v hm rfl
  --> hn' : h + 2 < n
  simp only [if_pos hn']; clear hn
  --> ⊢ slab z Z f n m 0 = slab z Z f n (m + δ (h + 1, v)) 0 + ∑ x, w v x * slab z Z f n (m + δ (h + 1, v) + δ (h + 1, x)) 0 + z * slab z Z f n (m + δ (h + 1, v) + δ (h, v)) 0 + z * slab z Z f n (m + δ (h + 1, v) + δ (h + 2, v)) 0
  generalize (0 : V → ℕ) = s
  --> s : V → ℕ
  --> ⊢ slab z Z f n m s = slab z Z f n (m + δ (h + 1, v)) s + ∑ x, w v x * slab z Z f n (m + δ (h + 1, v) + δ (h + 1, x)) s + z * slab z Z f n (m + δ (h + 1, v) + δ (h, v)) s + z * slab z Z f n (m + δ (h + 1, v) + δ (h + 2, v)) s
  induction n, hn' using Nat.le_induction generalizing s with
  | base =>
    --> ⊢ slab z Z f (h + 2).succ m s = slab z Z f (h + 2).succ (m + δ (h + 1, v)) s + ∑ x, w v x * slab z Z f (h + 2).succ (m + δ (h + 1, v) + δ (h + 1, x)) s + z * slab z Z f (h + 2).succ (m + δ (h + 1, v) + δ (h, v)) s + z * slab z Z f (h + 2).succ (m + δ (h + 1, v) + δ (h + 2, v)) s
    simp only [Nat.succ_eq_add_one, slab_succ (h + 2), lay_eq, lay_ne _ (show h + 2 ≠ h by omega), lay_ne _ (show h + 2 ≠ h + 1 by omega),
      slab_above (le_refl (h + 2)), SS_mul, SS_sum, SS_add]
    refine SS_pair v fun t ht => ?_
    --> t : V → ℕ;  ht : t v = 0  ⊢ (long)
    have h1 : slab z Z f (h + 2) (m + δ (h + 1, v)) (t + δ v) = 0 := slab_zero_top l _ _ _ v (by simp [δ]; /-> ⊢ 2 ≤ t v + 1 + (m (h + 1, v) + 1) -/ omega)
    have h2 : ∀ x, slab z Z f (h + 2) (m + δ (h + 1, v) + δ x) (t + δ v) = 0 :=
      fun x => slab_zero_top l _ _ _ v (by simp [δ]; /-> x : ℕ × V  ⊢ 2 ≤ t v + 1 + (m (h + 1, v) + 1 + if (h + 1, v) = x then 1 else 0) -/ omega)
    simp only [h1, h2, zero_mul, mul_zero, sum_const_zero, add_zero]
    rw [slab_step0 l h m t v hm ht, ← slab_top (h + 1), show s + (t + δ v) + lay m (h + 2) = s + t + (lay m (h + 2) + δ v) by abel]
    simp only [mul_add, mul_sum, mul_left_comm]
  | succ n hn ih =>
    --> hn : (h + 2).succ ≤ n
    --> ih : ∀ (s : V → ℕ), slab z Z f n m s = slab z Z f n (m + δ (h + 1, v)) s + ∑ x, w v x * slab z Z f n (m + δ (h + 1, v) + δ (h + 1, x)) s + z * slab z Z f n (m + δ (h + 1, v) + δ (h, v)) s + z * slab z Z f n (m + δ (h + 1, v) + δ (h + 2, v)) s
    --> ⊢ slab z Z f (n + 1) m s = slab z Z f (n + 1) (m + δ (h + 1, v)) s + ∑ x, w v x * slab z Z f (n + 1) (m + δ (h + 1, v) + δ (h + 1, x)) s + z * slab z Z f (n + 1) (m + δ (h + 1, v) + δ (h, v)) s + z * slab z Z f (n + 1) (m + δ (h + 1, v) + δ (h + 2, v)) s
    simp only [slab_succ n, lay_ne _ (show n ≠ h by omega), lay_ne _ (show n ≠ h + 1 by omega),
      lay_ne _ (show n ≠ h + 2 by omega), SS_mul, SS_sum, SS_add]
    --> ⊢ (SS z fun t => Z (s + t + lay m n) * slab z Z f n m t) = SS z fun t => Z (s + t + lay m n) * slab z Z f n (m + δ (h + 1, v)) t + ∑ k, w v k * (Z (s + t + lay m n) * slab z Z f n (m + δ (h + 1, v) + δ (h + 1, k)) t) + z * (Z (s + t + lay m n) * slab z Z f n (m + δ (h + 1, v) + δ (h, v)) t) + z * (Z (s + t + lay m n) * slab z Z f n (m + δ (h + 1, v) + δ (h + 2, v)) t)
    congr 1; ext t; rw [ih]; /-> t : V → ℕ  ⊢ (long) -/ simp only [mul_add, mul_sum, mul_left_comm]

/-- The invariant of the correlation decay, for the two slabs before (`a`) and after (`b`) removing a site. -/
def Inv (a a' b b' c : ℝ) : Prop := b ≤ a ∧ |b' - a' / a * b| ≤ c * (b * (2 - b / a))

lemma Inv.side {a a' b b' c : ℝ} (h : Inv a a' b b' c) (hb : 0 ≤ b) (hc : 0 ≤ c) : |b' - a' / a * b| ≤ 2 * c * b := by
  have : 0 ≤ c * (b * (b / a)) := by have := hb.trans h.1; /-> this : 0 ≤ a -/ positivity
  linarith [h.2]

lemma Inv.up {a a' b b' c θ : ℝ} (h : Inv a a' b b' c) (hb : 0 ≤ b) (hc : 0 ≤ c) (hz : 0 < z)
    (hθ : z * (1 - θ) ^ 2 ≤ θ) : z * |b' - a' / a * b| ≤ c * θ * (2 * z * b + a) := by
  refine (mul_le_mul_of_nonneg_left h.2 hz.le).trans ?_
  --> ⊢ z * (c * (b * (2 - b / a))) ≤ c * θ * (2 * z * b + a)
  rcases (hb.trans h.1).eq_or_lt with rfl | ha
  --> h : Inv 0 a' b b' c  ⊢ z * (c * (b * (2 - b / 0))) ≤ c * θ * (2 * z * b + 0)
  · simp [le_antisymm h.1 hb]
  --> ha : 0 < a
  obtain ⟨q, rfl⟩ : ∃ q, b = q * a := ⟨b / a, by field_simp⟩
  --> ⊢ z * (c * (q * a * (2 - q * a / a))) ≤ c * θ * (2 * z * (q * a) + a)
  rw [mul_div_cancel_right₀ _ ha.ne']
  --> ⊢ z * (c * (q * a * (2 - q))) ≤ c * θ * (2 * z * (q * a) + a)
  have : z * (q * (2 - q)) ≤ θ * (2 * z * q + 1) := by nlinarith [mul_nonneg hz.le (sq_nonneg (q - (1 - θ)))]
  linarith [mul_le_mul_of_nonneg_left this (mul_nonneg hc ha.le)]

lemma ratio {a a' : ℝ} (h : |a'| ≤ a) : a' = a' / a * a ∧ |a' / a| ≤ 1 := by
  rcases ((abs_nonneg _).trans h).eq_or_lt with rfl | ha
  --> h : |a'| ≤ 0  ⊢ a' = a' / 0 * 0 ∧ |a' / 0| ≤ 1
  · simpa using h
  --> ha : 0 < a
  · exact ⟨by field_simp, by rwa [abs_div, abs_of_pos ha, div_le_one ha]⟩

lemma decay {θ : ℝ} (hz : 0 < z) (θ0 : 0 < θ) (θ1 : θ ≤ 1) (hθ : z * (1 - θ) ^ 2 ≤ θ) (w0 : ∀ v u, 0 ≤ w v u)
    {n : ℕ} {F F' : (ℕ × V → ℕ) → ℝ} (hF : ∀ m, |F' m| ≤ F m) (r : Rec z w n F) (r' : Rec z w n F')
    (h0 : ∀ h < n, ∀ m v, 2 ≤ m (h, v) → F m = 0) (ha : ∀ m v, F (m + δ (0, v)) ≤ F m) (m : ℕ × V → ℕ) :
    ∀ h < n, ∀ v, Inv (F m) (F' m) (F (m + δ (h, v))) (F' (m + δ (h, v))) (2 * θ ^ h) := by
  have F0 : ∀ m, 0 ≤ F m := fun m => (abs_nonneg _).trans (hF m)
  induction hk : #{x ∈ range n ×ˢ (univ : Finset V) | m x = 0} using Nat.strong_induction_on generalizing m with
  | _ k ih =>
  --> k : ℕ
  --> ih : ∀ m < k, ∀ (m_1 : ℕ × V → ℕ), #({x ∈ range n ×ˢ univ | m_1 x = 0}) = m → ∀ h < n, ∀ (v : V), Inv (F m_1) (F' m_1) (F (m_1 + δ (h, v))) (F' (m_1 + δ (h, v))) (2 * θ ^ h)
  --> hk : #({x ∈ range n ×ˢ univ | m x = 0}) = k
  intro h hn v
  --> h : ℕ;  hn : h < n;  v : V
  rcases (F0 (m + δ (h, v))).eq_or_lt with hb | hb
  --> hb : 0 = F (m + δ (h, v))
  · have := hF (m + δ (h, v)); rw [← hb] at this ⊢; /-> this : |F' (m + δ (h, v))| ≤ 0  ⊢ Inv (F m) (F' m) 0 (F' (m + δ (h, v))) (2 * θ ^ h) -/ exact ⟨F0 _, by simpa using this⟩
  --> hb : 0 < F (m + δ (h, v))
  have hm : m (h, v) = 0 := by
    by_contra hm; /-> hm : ¬m (h, v) = 0  ⊢ False -/ exact hb.ne' (h0 h hn _ v (by simp [δ]; /-> ⊢ 1 ≤ m (h, v) -/ omega))
  obtain ⟨e1, e2⟩ := ratio (hF (m + δ (h, v)))
  --> e1 : F' (m + δ (h, v)) = F' (m + δ (h, v)) / F (m + δ (h, v)) * F (m + δ (h, v))
  --> e2 : |F' (m + δ (h, v)) / F (m + δ (h, v))| ≤ 1
  rcases h with _ | h
  --> hn : 0 < n;  hb : 0 < F (m + δ (0, v));  hm : m (0, v) = 0
  --> e1 : F' (m + δ (0, v)) = F' (m + δ (0, v)) / F (m + δ (0, v)) * F (m + δ (0, v))
  --> e2 : |F' (m + δ (0, v)) / F (m + δ (0, v))| ≤ 1
  --> ⊢ Inv (F m) (F' m) (F (m + δ (0, v))) (F' (m + δ (0, v))) (2 * θ ^ 0)
  · refine ⟨ha m v, ?_⟩
    --> ⊢ |F' (m + δ (0, v)) - F' m / F m * F (m + δ (0, v))| ≤ 2 * θ ^ 0 * (F (m + δ (0, v)) * (2 - F (m + δ (0, v)) / F m))
    have h1 := (abs_sub _ _).trans (add_le_add e2 (ratio (hF m)).2)
    --> h1 : |F' (m + δ (0, v)) / F (m + δ (0, v)) - F' m / F m| ≤ 1 + 1
    have h2 := div_le_one_of_le₀ (ha m v) (F0 _)
    --> h2 : F (m + δ (0, v)) / F m ≤ 1
    rw [e1, ← sub_mul, abs_mul, abs_of_pos hb]; /-> ⊢ |F' (m + δ (0, v)) / F (m + δ (0, v)) - F' m / F m| * F (m + δ (0, v)) ≤ … -/ nlinarith
  --> hn : h + 1 < n;  hb : 0 < F (m + δ (h + 1, v));  hm : m (h + 1, v) = 0
  --> e1 : F' (m + δ (h + 1, v)) = F' (m + δ (h + 1, v)) / F (m + δ (h + 1, v)) * F (m + δ (h + 1, v))
  --> e2 : |F' (m + δ (h + 1, v)) / F (m + δ (h + 1, v))| ≤ 1
  --> ⊢ Inv (F m) (F' m) (F (m + δ (h + 1, v))) (F' (m + δ (h + 1, v))) (2 * θ ^ (h + 1))
  have I := ih _ (by
    --> ⊢ #({x ∈ range n ×ˢ univ | (m + δ (h + 1, v)) x = 0}) < k
    rw [← hk]; refine card_lt_card ⟨fun x => by simp; tauto, fun hs => ?_⟩
    --> hs : {x ∈ range n ×ˢ univ | m x = 0} ⊆ {x ∈ range n ×ˢ univ | (m + δ (h + 1, v)) x = 0}  ⊢ False
    simpa [δ] using @hs (h + 1, v) (by simp [hm, hn])) (m + δ (h + 1, v)) rfl
  --> I : ∀ h_1 < n, ∀ (v_1 : V), Inv (F (m + δ (h + 1, v))) (F' (m + δ (h + 1, v))) (F (m + δ (h + 1, v) + δ (h_1, v_1))) (F' (m + δ (h + 1, v) + δ (h_1, v_1))) (2 * θ ^ h_1)
  have r1 := r h m v hn hm
  --> r1 : F m = F (m + δ (h + 1, v)) + ∑ u, w v u * F (m + δ (h + 1, v) + δ (h + 1, u)) + z * F (m + δ (h + 1, v) + δ (h, v)) + (if h + 2 < n then z else 0) * F (m + δ (h + 1, v) + δ (h + 2, v))
  have r2 := r' h m v hn hm
  --> r2 : F' m = F' (m + δ (h + 1, v)) + ∑ u, w v u * F' (m + δ (h + 1, v) + δ (h + 1, u)) + z * F' (m + δ (h + 1, v) + δ (h, v)) + (if h + 2 < n then z else 0) * F' (m + δ (h + 1, v) + δ (h + 2, v))
  generalize m + δ (h + 1, v) = m1 at *
  --> m1 : ℕ × V → ℕ;  hb : 0 < F m1;  e1 : F' m1 = F' m1 / F m1 * F m1;  e2 : |F' m1 / F m1| ≤ 1
  --> I : ∀ h < n, ∀ (v : V), Inv (F m1) (F' m1) (F (m1 + δ (h, v))) (F' (m1 + δ (h, v))) (2 * θ ^ h)
  --> r1 : F m = F m1 + ∑ u, w v u * F (m1 + δ (h + 1, u)) + z * F (m1 + δ (h, v)) + (if h + 2 < n then z else 0) * F (m1 + δ (h + 2, v))
  --> r2 : F' m = F' m1 + ∑ u, w v u * F' (m1 + δ (h + 1, u)) + z * F' (m1 + δ (h, v)) + (if h + 2 < n then z else 0) * F' (m1 + δ (h + 2, v))
  --> ⊢ Inv (F m) (F' m) (F m1) (F' m1) (2 * θ ^ (h + 1))
  set ρ := F' m1 / F m1
  set c := 2 * θ ^ (h + 1) with hc
  --> ⊢ Inv (F m) (F' m) (F m1) (F' m1) c
  set z' := if h + 2 < n then z else 0 with hz'
  have z'0 : 0 ≤ z' := by positivity
  have b1 : |∑ u, w v u * F' (m1 + δ (h + 1, u)) - ρ * ∑ u, w v u * F (m1 + δ (h + 1, u))| ≤
      2 * c * ∑ u, w v u * F (m1 + δ (h + 1, u)) := by
    rw [mul_sum, mul_sum, ← sum_sub_distrib]
    --> ⊢ |∑ x, (w v x * F' (m1 + δ (h + 1, x)) - ρ * (w v x * F (m1 + δ (h + 1, x))))| ≤ ∑ i, 2 * c * (w v i * F (m1 + δ (h + 1, i)))
    refine (abs_sum_le_sum_abs _ _).trans (sum_le_sum fun u _ => ?_)
    --> u : V;  x✝ : u ∈ univ
    --> ⊢ |w v u * F' (m1 + δ (h + 1, u)) - ρ * (w v u * F (m1 + δ (h + 1, u)))| ≤ 2 * c * (w v u * F (m1 + δ (h + 1, u)))
    rw [mul_left_comm, ← mul_sub, abs_mul, abs_of_nonneg (w0 _ _), mul_left_comm]
    --> ⊢ w v u * |F' (m1 + δ (h + 1, u)) - ρ * F (m1 + δ (h + 1, u))| ≤ w v u * (2 * c * F (m1 + δ (h + 1, u)))
    exact mul_le_mul_of_nonneg_left ((I _ hn u).side (F0 _) (by positivity)) (w0 _ _)
  have b2 := (I h (by omega) v).up (F0 _) (by positivity) hz hθ
  --> b2 : z * |F' (m1 + δ (h, v)) - F' m1 / F m1 * F (m1 + δ (h, v))| ≤ 2 * θ ^ h * θ * (2 * z * F (m1 + δ (h, v)) + F m1)
  have b3 : z' * |F' (m1 + δ (h + 2, v)) - ρ * F (m1 + δ (h + 2, v))| ≤ z' * (2 * c * F (m1 + δ (h + 2, v))) := by
    by_cases h2 : h + 2 < n
    --> h2 : h + 2 < n
    · refine mul_le_mul_of_nonneg_left (((I _ h2 v).side (F0 _) (by positivity)).trans
        (mul_le_mul_of_nonneg_right ?_ (F0 _))) z'0
      --> ⊢ 2 * (2 * θ ^ (h + 2)) ≤ 2 * c
      linarith [pow_le_pow_of_le_one θ0.le θ1 (show h + 1 ≤ h + 2 by omega)]
    --> h2 : ¬h + 2 < n
    · simp [hz', h2]
  rw [show 2 * θ ^ h * θ = c by rw [hc]; ring] at b2
  --> b2 : z * |F' (m1 + δ (h, v)) - F' m1 / F m1 * F (m1 + δ (h, v))| ≤ c * (2 * z * F (m1 + δ (h, v)) + F m1)
  nth_rw 1 [← abs_of_pos hz, ← abs_mul] at b2
  --> b2 : |z * (F' (m1 + δ (h, v)) - F' m1 / F m1 * F (m1 + δ (h, v)))| ≤ c * (2 * z * F (m1 + δ (h, v)) + F m1)
  nth_rw 1 [← abs_of_nonneg z'0, ← abs_mul] at b3
  --> b3 : |z' * (F' (m1 + δ (h + 2, v)) - ρ * F (m1 + δ (h + 2, v)))| ≤ z' * (2 * c * F (m1 + δ (h + 2, v)))
  have hle : F m1 ≤ F m := by
    have := sum_nonneg fun u (_ : u ∈ univ) => mul_nonneg (w0 v u) (F0 (m1 + δ (h + 1, u)))
    --> this : 0 ≤ ∑ i, w v i * F (m1 + δ (h + 1, i))
    linarith [mul_nonneg hz.le (F0 (m1 + δ (h, v))), mul_nonneg z'0 (F0 (m1 + δ (h + 2, v)))]
  have key : |F' m - ρ * F m| ≤ c * (2 * F m - F m1) := by
    rw [abs_le] at b1 b2 b3 ⊢; rw [r1, r2]
    --> b1 : -(2 * c * ∑ u, w v u * F (m1 + δ (h + 1, u))) ≤ … ∧ ∑ u, w v u * F' (m1 + δ (h + 1, u)) - ρ * ∑ u, w v u * F (m1 + δ (h + 1, u)) ≤ …
    --> b2 : -(c * (2 * z * F (m1 + δ (h, v)) + F m1)) ≤ … ∧ z * (F' (m1 + δ (h, v)) - F' m1 / F m1 * F (m1 + δ (h, v))) ≤ …
    --> b3 : -(z' * (2 * c * F (m1 + δ (h + 2, v)))) ≤ … ∧ z' * (F' (m1 + δ (h + 2, v)) - ρ * F (m1 + δ (h + 2, v))) ≤ …
    --> ⊢ (long)
    constructor <;> linarith [b1.1, b1.2, b2.1, b2.2, b3.1, b3.2]
  have hpos := hb.trans_le hle
  --> hpos : 0 < F m
  refine ⟨hle, ?_⟩
  --> ⊢ |F' m1 - F' m / F m * F m1| ≤ c * (F m1 * (2 - F m1 / F m))
  calc _ = |F' m - ρ * F m| * (F m1 / F m) := by
        rw [← abs_of_pos (div_pos hb hpos), ← abs_mul, abs_sub_comm]; congr 1; simp only [ρ]; /-> ⊢ F' m / F m * F m1 - F' m1 = (F' m - F' m1 / F m1 * F m) * (F m1 / F m) -/ field_simp
    _ ≤ c * (2 * F m - F m1) * (F m1 / F m) := by gcongr
    _ = _ := by field_simp

lemma slab_shift (n : ℕ) (s : V → ℕ) :
    slab z Z f (n + 1) 0 s = slab z Z f (n + 1) (fun x => if x.1 = n then s x.2 else 0) 0 := by
  have : ∀ k ≤ n, slab z Z f k (fun x => if x.1 = n then s x.2 else 0) = slab z Z f k 0 := by
    intro k hk; induction k with
    --> hk : 0 ≤ n  ⊢ (slab z Z f 0 fun x => if x.1 = n then s x.2 else 0) = slab z Z f 0 0
    | zero => rfl
    --> k : ℕ;  ih : k ≤ n → (slab z Z f k fun x => if x.1 = n then s x.2 else 0) = slab z Z f k 0
    --> hk : k + 1 ≤ n  ⊢ (slab z Z f (k + 1) fun x => if x.1 = n then s x.2 else 0) = slab z Z f (k + 1) 0
    | succ k ih => ext t; rw [slab, slab, ih (by omega)]; congr! 5; ext v; simp [lay]; /-> t : V → ℕ;  v : V  ⊢ k = n → s v = 0 -/ omega
  rw [slab, slab, this n le_rfl]; congr! 4; ext v; /-> v : V  ⊢ (s + x✝ + lay 0 n) v = (0 + x✝ + lay (fun x => if x.1 = n then s x.2 else 0) n) v -/ simp [lay, add_comm]

lemma slab_decay {θ : ℝ} (hz : 0 < z) (θ0 : 0 < θ) (θ1 : θ ≤ 1) (hθ : z * (1 - θ) ^ 2 ≤ θ) (l : Layer Z w)
    (hf : ∀ s, |f' s| ≤ f s) (n : ℕ) : ∃ ρ : ℝ, |ρ| ≤ 1 ∧ ∀ s,
    |slab z Z f' (n + 1) 0 s - ρ * slab z Z f (n + 1) 0 s| ≤ (∑ v, s v : ℕ) * (4 * θ ^ n) * slab z Z f (n + 1) 0 s := by
  have hA := slab_abs hz l hf (n + 1)
  --> hA : ∀ (m : ℕ × V → ℕ) (s : V → ℕ), |slab z Z f' (n + 1) m s| ≤ slab z Z f (n + 1) m s
  have D := decay hz θ0 θ1 hθ l.w0 (fun m => hA m 0) (slab_rec l _) (slab_rec l _)
    (fun h hn m v hv => slab_zero l hn m 0 v hv)
    (fun m v => slab_anti hz l (fun s => (abs_nonneg _).trans (hf s)) n.succ_pos m 0 v)
  --> D : ∀ (m : ℕ × V → ℕ), ∀ h < n + 1, ∀ (v : V), Inv (slab z Z f (n + 1) m 0) (slab z Z f' (n + 1) m 0) (slab z Z f (n + 1) (m + δ (h, v)) 0) (slab z Z f' (n + 1) (m + δ (h, v)) 0) (2 * θ ^ h)
  obtain ⟨e1, e2⟩ := ratio (hA 0 0)
  --> e1 : slab z Z f' (n + 1) 0 0 = slab z Z f' (n + 1) 0 0 / slab z Z f (n + 1) 0 0 * slab z Z f (n + 1) 0 0
  --> e2 : |slab z Z f' (n + 1) 0 0 / slab z Z f (n + 1) 0 0| ≤ 1
  refine ⟨_, e2, fun s => ?_⟩
  --> s : V → ℕ
  --> ⊢ |slab z Z f' (n + 1) 0 s - slab z Z f' (n + 1) 0 0 / slab z Z f (n + 1) 0 0 * slab z Z f (n + 1) 0 s| ≤ …
  generalize slab z Z f' (n + 1) 0 0 / slab z Z f (n + 1) 0 0 = ρ at *
  --> ρ : ℝ;  e1 : slab z Z f' (n + 1) 0 0 = ρ * slab z Z f (n + 1) 0 0;  e2 : |ρ| ≤ 1
  --> ⊢ |slab z Z f' (n + 1) 0 s - ρ * slab z Z f (n + 1) 0 s| ≤ ↑(∑ v, s v) * (4 * θ ^ n) * slab z Z f (n + 1) 0 s
  induction hk : ∑ v, s v generalizing s with
  | zero =>
    --> hk : ∑ v, s v = 0
    --> ⊢ |slab z Z f' (n + 1) 0 s - ρ * slab z Z f (n + 1) 0 s| ≤ ↑0 * (4 * θ ^ n) * slab z Z f (n + 1) 0 s
    obtain rfl : s = 0 := by ext v; /-> v : V  ⊢ s v = 0 v -/ exact sum_eq_zero_iff.1 hk v (mem_univ v)
    --> ⊢ |slab z Z f' (n + 1) 0 0 - ρ * slab z Z f (n + 1) 0 0| ≤ ↑0 * (4 * θ ^ n) * slab z Z f (n + 1) 0 0
    simp [← e1]
  | succ k ih =>
    --> k : ℕ
    --> ih : ∀ (s : V → ℕ), ∑ v, s v = k → |slab z Z f' (n + 1) 0 s - ρ * slab z Z f (n + 1) 0 s| ≤ ↑k * (4 * θ ^ n) * slab z Z f (n + 1) 0 s
    --> hk : ∑ v, s v = k + 1
    --> ⊢ |slab z Z f' (n + 1) 0 s - ρ * slab z Z f (n + 1) 0 s| ≤ ↑(k + 1) * (4 * θ ^ n) * slab z Z f (n + 1) 0 s
    obtain ⟨v, -, hv⟩ := exists_ne_zero_of_sum_ne_zero (hk.trans_ne k.succ_ne_zero)
    --> v : V;  hv : s v ≠ 0
    obtain ⟨t, rfl⟩ : ∃ t, s = t + δ v := ⟨s - δ v, by ext u; by_cases hu : u = v <;> simp [δ, hu]; /-> u : V;  hu : u = v  ⊢ s v = s v - 1 + 1 -/ omega⟩
    --> ⊢ |slab z Z f' (n + 1) 0 (t + δ v) - ρ * slab z Z f (n + 1) 0 (t + δ v)| ≤ ↑(k + 1) * (4 * θ ^ n) * slab z Z f (n + 1) 0 (t + δ v)
    have h1 := ih t (by simpa [sum_add_distrib, δ] using hk)
    --> h1 : |slab z Z f' (n + 1) 0 t - ρ * slab z Z f (n + 1) 0 t| ≤ ↑k * (4 * θ ^ n) * slab z Z f (n + 1) 0 t
    have h2 := D (fun x => if x.1 = n then t x.2 else 0) n n.lt_succ_self v
    --> h2 : Inv (slab z Z f (n + 1) (fun x => if x.1 = n then t x.2 else 0) 0) (slab z Z f' (n + 1) (fun x => if x.1 = n then t x.2 else 0) 0) (slab z Z f (n + 1) ((fun x => if x.1 = n then t x.2 else 0) + δ (n, v)) 0) (slab z Z f' (n + 1) ((fun x => if x.1 = n then t x.2 else 0) + δ (n, v)) 0) (2 * θ ^ n)
    rw [show (fun x : ℕ × V => if x.1 = n then t x.2 else 0) + δ (n, v) = fun x => if x.1 = n then (t + δ v) x.2 else 0 by
      ext ⟨a, b⟩; by_cases ha : a = n <;> simp [δ, ha]] at h2
    --> h2 : Inv … … (slab z Z f (n + 1) (fun x => if x.1 = n then (t + δ v) x.2 else 0) 0) (slab z Z f' (n + 1) (fun x => if x.1 = n then (t + δ v) x.2 else 0) 0) (2 * θ ^ n)
    simp only [← slab_shift] at h2
    --> h2 : Inv (slab z Z f (n + 1) 0 t) (slab z Z f' (n + 1) 0 t) (slab z Z f (n + 1) 0 (t + δ v)) (slab z Z f' (n + 1) 0 (t + δ v)) (2 * θ ^ n)
    have b0 := (abs_nonneg _).trans (hA 0 (t + δ v))
    --> b0 : 0 ≤ slab z Z f (n + 1) 0 (t + δ v)
    have h3 := h2.side b0 (by positivity)
    --> h3 : |slab z Z f' (n + 1) 0 (t + δ v) - slab z Z f' (n + 1) 0 t / slab z Z f (n + 1) 0 t * slab z Z f (n + 1) 0 (t + δ v)| ≤ 2 * (2 * θ ^ n) * slab z Z f (n + 1) 0 (t + δ v)
    rcases b0.eq_or_lt with hb | hb
    --> hb : 0 = slab z Z f (n + 1) 0 (t + δ v)
    · rw [← hb] at h3 ⊢; /-> h3 : |slab z Z f' (n + 1) 0 (t + δ v) - slab z Z f' (n + 1) 0 t / slab z Z f (n + 1) 0 t * 0| ≤ 2 * (2 * θ ^ n) * 0  ⊢ |slab z Z f' (n + 1) 0 (t + δ v) - ρ * 0| ≤ ↑(k + 1) * (4 * θ ^ n) * 0 -/ simpa using h3
    --> hb : 0 < slab z Z f (n + 1) 0 (t + δ v)
    have ha := hb.trans_le h2.1
    --> ha : 0 < slab z Z f (n + 1) 0 t
    rw [(ratio (hA 0 t)).1, ← sub_mul, abs_mul, abs_of_pos ha] at h1
    --> h1 : |slab z Z f' (n + 1) 0 t / slab z Z f (n + 1) 0 t - ρ| * slab z Z f (n + 1) 0 t ≤ …
    have h4 := abs_le.1 (le_of_mul_le_mul_right h1 ha)
    --> h4 : -(↑k * (4 * θ ^ n)) ≤ slab z Z f' (n + 1) 0 t / slab z Z f (n + 1) 0 t - ρ ∧ slab z Z f' (n + 1) 0 t / slab z Z f (n + 1) 0 t - ρ ≤ ↑k * (4 * θ ^ n)
    rw [abs_le] at h3 ⊢; push_cast
    --> h3 : -(2 * (2 * θ ^ n) * slab z Z f (n + 1) 0 (t + δ v)) ≤ … ∧ slab z Z f' (n + 1) 0 (t + δ v) - slab z Z f' (n + 1) 0 t / slab z Z f (n + 1) 0 t * slab z Z f (n + 1) 0 (t + δ v) ≤ …
    --> ⊢ -((↑k + 1) * (4 * θ ^ n) * slab z Z f (n + 1) 0 (t + δ v)) ≤ … ∧ slab z Z f' (n + 1) 0 (t + δ v) - ρ * slab z Z f (n + 1) 0 (t + δ v) ≤ (↑k + 1) * (4 * θ ^ n) * slab z Z f (n + 1) 0 (t + δ v)
    constructor <;> nlinarith [h3.1, h3.2, h4.1, h4.2]

/-- The symmetric transfer matrix of the activity `y²`. -/
def TM (y : ℝ) (σ : K → Equiv.Perm V) : Matrix (V → Fin 2) (V → Fin 2) ℝ :=
  .of fun s t => wt y (nn s) * wt y (nn t) * ZG (y ^ 2) σ (nn s + nn t)

lemma TM_sy (y : ℝ) (σ : K → Equiv.Perm V) : Sy (TM y σ) := fun s t => by
  --> ⊢ TM y σ s t = TM y σ t s
  simp only [TM, of_apply]; rw [add_comm]; /-> ⊢ wt y (nn s) * wt y (nn t) * ZG (y ^ 2) σ (nn t + nn s) = wt y (nn t) * wt y (nn s) * ZG (y ^ 2) σ (nn t + nn s) -/ ring

lemma TM_slab {y : ℝ} (hy : 0 < y) (σ : K → Equiv.Perm V) (x : (V → Fin 2) → ℝ) (n : ℕ) (s) :
    (TM y σ ^ n *ᵥ x) s = wt y (nn s) *
      slab (y ^ 2) (ZG (y ^ 2) σ) (fun t => x (fun v => Fin.ofNat 2 (t v)) / wt y t) n 0 (nn s) := by
  induction n generalizing s with
  --> ⊢ (TM y σ ^ 0 *ᵥ x) s = wt y (nn s) * slab (y ^ 2) (ZG (y ^ 2) σ) … 0 0 (nn s)
  | zero => rw [slab, mul_div_cancel₀ _ (wt_pos hy _).ne']; /-> ⊢ (TM y σ ^ 0 *ᵥ x) s = x fun v => Fin.ofNat 2 (nn s v) -/ simp [nn]
  | succ n ih =>
    --> ih : ∀ (s : V → Fin 2), (TM y σ ^ n *ᵥ x) s = wt y (nn s) * slab (y ^ 2) (ZG (y ^ 2) σ) (fun t => (x fun v => Fin.ofNat 2 (t v)) / wt y t) n 0 (nn s)
    --> ⊢ (TM y σ ^ (n + 1) *ᵥ x) s = wt y (nn s) * slab (y ^ 2) (ZG (y ^ 2) σ) … (n + 1) 0 (nn s)
    rw [pow_succ', ← mulVec_mulVec, mulVec, dotProduct, slab, SS, mul_sum]
    --> ⊢ ∑ i, TM y σ s i * (TM y σ ^ n *ᵥ x) i = ∑ i, wt y (nn s) * (wt (y ^ 2) (nn i) * (ZG (y ^ 2) σ (nn s + nn i + lay 0 n) * slab (y ^ 2) (ZG (y ^ 2) σ) … n 0 (nn i)))
    refine sum_congr rfl fun t _ => ?_
    --> t : V → Fin 2;  x✝ : t ∈ univ
    --> ⊢ TM y σ s t * (TM y σ ^ n *ᵥ x) t = wt y (nn s) * (wt (y ^ 2) (nn t) * (ZG (y ^ 2) σ (nn s + nn t + lay 0 n) * slab (y ^ 2) (ZG (y ^ 2) σ) … n 0 (nn t)))
    rw [ih, wt_sq, show lay (0 : ℕ × V → ℕ) n = 0 from rfl, add_zero]; simp only [TM, of_apply]; /-> ⊢ wt y (nn s) * wt y (nn t) * ZG (y ^ 2) σ (nn s + nn t) * (wt y (nn t) * …) = wt y (nn s) * (wt y (nn t) * wt y (nn t) * (ZG (y ^ 2) σ (nn s + nn t) * slab (y ^ 2) (ZG (y ^ 2) σ) (fun t => (x fun v => Fin.ofNat 2 (t v)) / wt y t) n 0 (nn t))) -/ ring

lemma TM_decay {y θ : ℝ} (hy : 0 < y) (θ0 : 0 < θ) (θ1 : θ ≤ 1) (hθ : y ^ 2 * (1 - θ) ^ 2 ≤ θ)
    (σ : K → Equiv.Perm V) {x x' : (V → Fin 2) → ℝ} (hx : ∀ s, |x' s| ≤ x s) (n : ℕ) : ∃ ρ : ℝ, |ρ| ≤ 1 ∧ ∀ s,
    |(TM y σ ^ (n + 1) *ᵥ x') s| ≤ (TM y σ ^ (n + 1) *ᵥ x) s ∧
    |(TM y σ ^ (n + 1) *ᵥ x') s - ρ * (TM y σ ^ (n + 1) *ᵥ x) s| ≤
      Fintype.card V * (4 * θ ^ n) * (TM y σ ^ (n + 1) *ᵥ x) s := by
  have hz : 0 < y ^ 2 := by positivity
  obtain ⟨w, l⟩ := ZG_layer hz σ
  --> w : V → V → ℝ;  l : Layer (ZG (y ^ 2) σ) w
  have hf : ∀ t : V → ℕ, |x' (fun v => Fin.ofNat 2 (t v)) / wt y t| ≤ x (fun v => Fin.ofNat 2 (t v)) / wt y t := fun t => by
    --> t : V → ℕ  ⊢ |(x' fun v => Fin.ofNat 2 (t v)) / wt y t| ≤ (x fun v => Fin.ofNat 2 (t v)) / wt y t
    rw [abs_div, abs_of_pos (wt_pos hy _)]; /-> ⊢ |x' fun v => Fin.ofNat 2 (t v)| / wt y t ≤ (x fun v => Fin.ofNat 2 (t v)) / wt y t -/ exact div_le_div_of_nonneg_right (hx _) (wt_pos hy _).le
  obtain ⟨ρ, h1, h2⟩ := slab_decay hz θ0 θ1 hθ l hf n
  --> ρ : ℝ;  h1 : |ρ| ≤ 1
  --> h2 : ∀ (s : V → ℕ), |slab (y ^ 2) (ZG (y ^ 2) σ) (fun s => (x' fun v => Fin.ofNat 2 (s v)) / wt y s) (n + 1) 0 s - ρ * slab (y ^ 2) (ZG (y ^ 2) σ) (fun s => (x fun v => Fin.ofNat 2 (s v)) / wt y s) (n + 1) 0 s| ≤ ↑(∑ v, s v) * (4 * θ ^ n) * slab (y ^ 2) (ZG (y ^ 2) σ) (fun s => (x fun v => Fin.ofNat 2 (s v)) / wt y s) (n + 1) 0 s
  refine ⟨ρ, h1, fun s => ?_⟩
  --> s : V → Fin 2
  have h3 := slab_abs hz l hf (n + 1) 0 (nn s)
  --> h3 : |slab (y ^ 2) (ZG (y ^ 2) σ) (fun s => (x' fun v => Fin.ofNat 2 (s v)) / wt y s) (n + 1) 0 (nn s)| ≤ slab (y ^ 2) (ZG (y ^ 2) σ) (fun s => (x fun v => Fin.ofNat 2 (s v)) / wt y s) (n + 1) 0 (nn s)
  simp only [TM_slab hy, mul_left_comm _ (wt y (nn s)), ← mul_sub, abs_mul, abs_of_pos (wt_pos hy _)]
  refine ⟨mul_le_mul_of_nonneg_left h3 (wt_pos hy _).le, mul_le_mul_of_nonneg_left ((h2 _).trans
    (mul_le_mul_of_nonneg_right ?_ ((abs_nonneg _).trans h3))) (wt_pos hy _).le⟩
  --> ⊢ ↑(∑ v, nn s v) * (4 * θ ^ n) ≤ ↑(Fintype.card V) * (4 * θ ^ n)
  gcongr
  --> ⊢ ∑ v, nn s v ≤ Fintype.card V
  simpa using sum_le_card_nsmul univ (nn s) 1 fun v _ => Nat.le_of_lt_succ (s v).2

theorem TM_gap {y θ : ℝ} (hy : 0 < y) (θ0 : 0 < θ) (θ1 : θ ≤ 1) (hθ : y ^ 2 * (1 - θ) ^ 2 ≤ θ)
    (σ : K → Equiv.Perm V) : Gap (TM y σ) θ := by
  intro e R hR hr i j hij
  --> e : Eig (TM y σ);  R : ℝ;  hR : 0 < R;  hr : ∀ (i : V → Fin 2), |e.val i| ≤ R;  i j : V → Fin 2
  --> hij : i ≠ j  ⊢ |e.val i| * |e.val j| ≤ θ * R ^ 2
  obtain ⟨s, t, hst⟩ : ∃ s t, e.vec i s * e.vec j t - e.vec i t * e.vec j s ≠ 0 := by
    by_contra! h
    --> h : ∀ (s t : V → Fin 2), e.vec i s * e.vec j t - e.vec i t * e.vec j s = 0  ⊢ False
    have : (∑ s, e.vec i s * e.vec i s) * ∑ t, e.vec j t * e.vec j t =
        (∑ s, e.vec i s * e.vec j s) * ∑ t, e.vec i t * e.vec j t := by
      simp only [sum_mul_sum]; congr! 2 with s _ t; /-> s : V → Fin 2;  a✝¹ : s ∈ univ;  t : V → Fin 2;  a✝ : t ∈ univ  ⊢ e.vec i s * e.vec i s * (e.vec j t * e.vec j t) = e.vec i s * e.vec j s * (e.vec i t * e.vec j t) -/ linear_combination e.vec i s * e.vec j t * h s t
    simp [e.orth, hij] at this
  let x := fun s => |e.vec i s| + |e.vec j s|
  have grow : ∀ s, ∃ C, ∀ n, (TM y σ ^ n *ᵥ x) s ≤ C * R ^ n := fun s =>
    ⟨∑ k, |e.vec k s * ∑ b, e.vec k b * x b|, fun n => by
      --> hst : e.vec i s✝ * e.vec j t - e.vec i t * e.vec j s✝ ≠ 0;  n : ℕ
      --> ⊢ (TM y σ ^ n *ᵥ x) s ≤ (∑ k, |e.vec k s * ∑ b, e.vec k b * x b|) * R ^ n
      rw [e.app, sum_mul]; refine sum_le_sum fun k _ => (le_abs_self _).trans ?_
      --> k : V → Fin 2;  x✝ : k ∈ univ
      --> ⊢ |e.val k ^ n * e.vec k s * ∑ b, e.vec k b * x b| ≤ |e.vec k s * ∑ b, e.vec k b * x b| * R ^ n
      rw [mul_assoc, mul_comm, abs_mul _ (_ ^ _), abs_pow]; gcongr; /-> ⊢ |e.val k| ≤ R -/ exact hr k⟩
  obtain ⟨C1, c1⟩ := grow s
  --> C1 : ℝ;  c1 : ∀ (n : ℕ), (TM y σ ^ n *ᵥ x) s ≤ C1 * R ^ n
  obtain ⟨C2, c2⟩ := grow t
  --> C2 : ℝ;  c2 : ∀ (n : ℕ), (TM y σ ^ n *ᵥ x) t ≤ C2 * R ^ n
  refine le_of_pow_le (C := 16 * Fintype.card V / θ * C1 * C2 / |e.vec i s * e.vec j t - e.vec i t * e.vec j s|)
    (by positivity) fun k hk => ?_
  --> k : ℕ;  hk : k ≠ 0
  --> ⊢ (|e.val i| * |e.val j|) ^ k ≤ 16 * ↑(Fintype.card V) / θ * C1 * C2 / |e.vec i s * e.vec j t - e.vec i t * e.vec j s| * (θ * R ^ 2) ^ k
  obtain ⟨n, rfl⟩ := Nat.exists_eq_succ_of_ne_zero hk
  --> n : ℕ;  hk : n.succ ≠ 0  ⊢ (|e.val i| * |e.val j|) ^ n.succ ≤ … * (θ * R ^ 2) ^ n.succ
  obtain ⟨p, hp, P⟩ := TM_decay hy θ0 θ1 hθ σ (x := x) (x' := e.vec i) (fun s => by simp [x]) n
  --> p : ℝ;  hp : |p| ≤ 1
  --> P : ∀ (s : V → Fin 2), |(TM y σ ^ (n + 1) *ᵥ e.vec i) s| ≤ (TM y σ ^ (n + 1) *ᵥ x) s ∧ |(TM y σ ^ (n + 1) *ᵥ e.vec i) s - p * (TM y σ ^ (n + 1) *ᵥ x) s| ≤ ↑(Fintype.card V) * (4 * θ ^ n) * (TM y σ ^ (n + 1) *ᵥ x) s
  obtain ⟨q, hq, Q⟩ := TM_decay hy θ0 θ1 hθ σ (x := x) (x' := e.vec j) (fun s => by simp [x]) n
  --> q : ℝ;  hq : |q| ≤ 1
  --> Q : ∀ (s : V → Fin 2), |(TM y σ ^ (n + 1) *ᵥ e.vec j) s| ≤ (TM y σ ^ (n + 1) *ᵥ x) s ∧ |(TM y σ ^ (n + 1) *ᵥ e.vec j) s - q * (TM y σ ^ (n + 1) *ᵥ x) s| ≤ ↑(Fintype.card V) * (4 * θ ^ n) * (TM y σ ^ (n + 1) *ᵥ x) s
  have key : ∀ {a b c d F G ε : ℝ}, 0 ≤ ε → |a - p * F| ≤ ε * F → |b - p * G| ≤ ε * G → |c - q * F| ≤ ε * F →
      |d - q * G| ≤ ε * G → |c| ≤ F → |d| ≤ G → |a * d - b * c| ≤ 4 * ε * (F * G) := by
    intro a b c d F G ε h0 h1 h2 h3 h4 h5 h6
    --> a b c d F G ε : ℝ;  h0 : 0 ≤ ε;  h1 : |a - p * F| ≤ ε * F;  h2 : |b - p * G| ≤ ε * G
    --> h3 : |c - q * F| ≤ ε * F;  h4 : |d - q * G| ≤ ε * G;  h5 : |c| ≤ F;  h6 : |d| ≤ G
    have hF := (abs_nonneg _).trans h5
    --> hF : 0 ≤ F
    have hG := (abs_nonneg _).trans h6
    --> hG : 0 ≤ G
    calc _ = |(a - p * F) * d - (b - p * G) * c + p * F * (d - q * G) - p * G * (c - q * F)| := by congr 1; /-> ⊢ a * d - b * c = (a - p * F) * d - (b - p * G) * c + p * F * (d - q * G) - p * G * (c - q * F) -/ ring
      _ ≤ |a - p * F| * |d| + |b - p * G| * |c| + |p| * |F| * |d - q * G| + |p| * |G| * |c - q * F| := by
        simp only [← abs_mul]; /-> ⊢ … ≤ |(a - p * F) * d| + |(b - p * G) * c| + |p * F * (d - q * G)| + |p * G * (c - q * F)| -/ grw [abs_sub, abs_add_le, abs_sub]
      _ ≤ ε * F * G + ε * G * F + 1 * F * (ε * G) + 1 * G * (ε * F) := by
        rw [abs_of_nonneg hF, abs_of_nonneg hG]; /-> ⊢ … + |p| * F * |d - q * G| + |p| * G * |c - q * F| ≤ … -/ gcongr
      _ = _ := by ring
  have F0 := (abs_nonneg _).trans (Q s).1
  --> F0 : 0 ≤ (TM y σ ^ (n + 1) *ᵥ x) s
  have h1 := (key (by positivity) (P s).2 (P t).2 (Q s).2 (Q t).2 (Q s).1 (Q t).1).trans
    (mul_le_mul_of_nonneg_left (mul_le_mul (c1 _) (c2 _) ((abs_nonneg _).trans (Q t).1) (F0.trans (c1 _))) (by positivity))
  --> h1 : |(TM y σ ^ (n + 1) *ᵥ e.vec i) s * (TM y σ ^ (n + 1) *ᵥ e.vec j) t - (TM y σ ^ (n + 1) *ᵥ e.vec i) t * (TM y σ ^ (n + 1) *ᵥ e.vec j) s| ≤ 4 * (↑(Fintype.card V) * (4 * θ ^ n)) * (C1 * R ^ (n + 1) * (C2 * R ^ (n + 1)))
  simp only [e.app_vec] at h1
  --> h1 : |e.val i ^ (n + 1) * e.vec i s * (e.val j ^ (n + 1) * e.vec j t) - e.val i ^ (n + 1) * e.vec i t * (e.val j ^ (n + 1) * e.vec j s)| ≤ …
  rw [div_mul_eq_mul_div, le_div_iff₀ (abs_pos.2 hst), ← abs_mul, ← abs_pow, ← abs_mul]
  --> ⊢ |(e.val i * e.val j) ^ n.succ * (e.vec i s * e.vec j t - e.vec i t * e.vec j s)| ≤ … * (θ * R ^ 2) ^ n.succ
  refine le_of_eq_of_le (by congr 1; simp only [Nat.succ_eq_add_one]; ring) (h1.trans_eq ?_)
  --> ⊢ 4 * (↑(Fintype.card V) * (4 * θ ^ n)) * (C1 * R ^ (n + 1) * (C2 * R ^ (n + 1))) = …
  simp only [Nat.succ_eq_add_one]; field_simp; /-> ⊢ 4 ^ 2 * ↑(Fintype.card V) * θ ^ n * C1 * (R ^ (n + 1)) ^ 2 * C2 * θ = ↑(Fintype.card V) * C1 * C2 * 16 * (θ * R ^ 2) ^ (n + 1) -/ ring
end gap
end MD
end
/-! ## Tori, their transfer matrices, and the claim -/
noncomputable section
namespace MD
open Finset Matrix
section tori
variable {V K V' K' : Type*} [Fintype V] [DecidableEq V] [Fintype K] [DecidableEq K]
  [Fintype V'] [DecidableEq V'] [Fintype K'] [DecidableEq K'] {y z : ℝ}

/-- The partition function of a lattice with `n` layers is the trace of a power of the transfer matrix. -/
lemma transfer (y : ℝ) (σ : K → Equiv.Perm V) (σ' : K' → Equiv.Perm V') {n : ℕ} (n0 : n ≠ 0)
    (e : Fin n × V ≃ V') (κ : Option K ≃ K') (h0 : ∀ i v, σ' (κ none) (e (i, v)) = e (finRotate n i, v))
    (h1 : ∀ k i v, σ' (κ (some k)) (e (i, v)) = e (i, σ k v)) : ZG (y ^ 2) σ' 0 = (TM y σ ^ n).trace := by
  let E : (K' × V' → Fin 2) ≃ (Fin n → V → Fin 2) × (Fin n → K × V → Fin 2) :=
    ⟨fun x => (fun i v => x (κ none, e (i, v)), fun i p => x (κ (some p.1), e (i, p.2))),
     fun x p => (κ.symm p.1).elim (x.1 (e.symm p.2).1 (e.symm p.2).2) fun k => x.2 (e.symm p.2).1 (k, (e.symm p.2).2),
     fun x => by
      --> x : K' × V' → Fin 2
      --> ⊢ (fun x p => (κ.symm p.1).elim (x.1 (e.symm p.2).1 (e.symm p.2).2) fun k => x.2 (e.symm p.2).1 (k, (e.symm p.2).2)) ((fun x => (fun i v => x (κ none, e (i, v)), fun i p => x (κ (some p.1), e (i, p.2)))) x) = x
      funext ⟨k, v⟩; obtain ⟨_ | k, rfl⟩ := κ.surjective k <;> simp, fun x => by simp⟩
  have h2 : (TM y σ ^ n).trace = ∑ s : Fin n → V → Fin 2,
      ∏ i, wt (y ^ 2) (nn (s i)) * ZG (y ^ 2) σ (nn (s i) + nn (s (finRotate n i))) := by
    rw [cyc_const _ n0]; refine sum_congr rfl fun s _ => ?_
    --> s : Fin n → V → Fin 2;  x✝ : s ∈ univ
    --> ⊢ ∏ i, (fun x a b => TM y σ a b) i (s i) (s ((finRotate n) i)) = …
    simp only [TM, of_apply, prod_mul_distrib, wt_sq]
    --> ⊢ ((∏ x, wt y (nn (s x))) * ∏ x, wt y (nn (s ((finRotate n) x)))) * ∏ x, ZG (y ^ 2) σ (nn (s x) + nn (s ((finRotate n) x))) = ((∏ x, wt y (nn (s x))) * ∏ x, wt y (nn (s x))) * ∏ x, ZG (y ^ 2) σ (nn (s x) + nn (s ((finRotate n) x)))
    rw [Equiv.prod_comp (finRotate n) fun i => wt y (nn (s i))]
  rw [h2]; simp only [ZG, SS, mul_sum, Fintype.prod_sum]
  --> ⊢ ∑ x, wt (y ^ 2) (nn x) * OK (0 + deg σ' (nn x)) = ∑ x, ∑ x_1, ∏ i, wt (y ^ 2) (nn (x i)) * (wt (y ^ 2) (nn (x_1 i)) * OK (nn (x i) + nn (x ((finRotate n) i)) + deg σ (nn (x_1 i))))
  rw [← Fintype.sum_prod_type', ← E.sum_comp]
  --> ⊢ … = ∑ i, ∏ i_1, wt (y ^ 2) (nn ((E i).1 i_1)) * (wt (y ^ 2) (nn ((E i).2 i_1)) * OK (nn ((E i).1 i_1) + nn ((E i).1 ((finRotate n) i_1)) + deg σ (nn ((E i).2 i_1))))
  refine sum_congr rfl fun x _ => ?_
  --> x : K' × V' → Fin 2;  x✝ : x ∈ univ
  --> ⊢ … = ∏ i, wt (y ^ 2) (nn ((E x).1 i)) * (wt (y ^ 2) (nn ((E x).2 i)) * OK (nn ((E x).1 i) + nn ((E x).1 ((finRotate n) i)) + deg σ (nn ((E x).2 i))))
  simp only [wt, OK, Fintype.prod_prod_type_right, ← prod_mul_distrib]
  --> ⊢ ∏ x_1, (∏ x_2, (y ^ 2) ^ nn x (x_2, x_1)) * ok ((0 + deg σ' (nn x)) x_1) = ∏ i, ∏ x_1, (y ^ 2) ^ nn ((E x).1 i) x_1 * ((∏ x_2, (y ^ 2) ^ nn ((E x).2 i) (x_2, x_1)) * ok (… x_1))
  rw [← e.prod_comp, Fintype.prod_prod_type]
  --> ⊢ ∏ x_1, ∏ y_1, (∏ x_2, (y ^ 2) ^ nn x (x_2, e (x_1, y_1))) * ok ((0 + deg σ' (nn x)) (e (x_1, y_1))) = …
  refine prod_congr rfl fun i _ => prod_congr rfl fun v _ => ?_
  --> i : Fin n;  x✝¹ : i ∈ univ;  v : V;  x✝ : v ∈ univ
  --> ⊢ (∏ x_1, (y ^ 2) ^ nn x (x_1, e (i, v))) * ok ((0 + deg σ' (nn x)) (e (i, v))) = (y ^ 2) ^ nn ((E x).1 i) v * ((∏ x_1, (y ^ 2) ^ nn ((E x).2 i) (x_1, v)) * ok (… v))
  simp only [Pi.add_apply, deg]
  --> ⊢ … * ok (0 (e (i, v)) + ∑ k, (nn x (k, e (i, v)) + nn x (k, (σ' k) (e (i, v))))) = (y ^ 2) ^ nn ((E x).1 i) v * (… * ok (nn ((E x).1 i) v + nn ((E x).1 ((finRotate n) i)) v + ∑ k, (nn ((E x).2 i) (k, v) + nn ((E x).2 i) (k, (σ k) v))))
  rw [← κ.prod_comp, ← κ.sum_comp, Fintype.prod_option, Fintype.sum_option]
  --> ⊢ ((y ^ 2) ^ nn x (κ none, e (i, v)) * ∏ i_1, (y ^ 2) ^ nn x (κ (some i_1), e (i, v))) * ok (0 (e (i, v)) + (nn x (κ none, e (i, v)) + nn x (κ none, (σ' (κ none)) (e (i, v))) + ∑ i_1, (nn x (κ (some i_1), e (i, v)) + nn x (κ (some i_1), (σ' (κ (some i_1))) (e (i, v)))))) = …
  simp only [h0, h1, nn, E, Equiv.coe_fn_mk, Pi.zero_apply, zero_add, mul_assoc]

/-- The shifts of the periodic hypercube. -/
def tor (d L : ℕ) (k : Fin d) : Equiv.Perm (Fin d → Fin L) :=
  Equiv.piCongrRight fun j => if j = k then finRotate L else .refl _

lemma tor_apply {d L : ℕ} (k x j) : tor d L k x j = if j = k then finRotate L (x j) else x j := by
  simp only [tor, Equiv.piCongrRight_apply, Pi.map_apply]; /-> ⊢ (if j = k then finRotate L else Equiv.refl (Fin L)) (x j) = if j = k then (finRotate L) (x j) else x j -/ split_ifs <;> rfl

lemma tor_succ (y : ℝ) (d : ℕ) {L : ℕ} (L0 : L ≠ 0) : ZG (y ^ 2) (tor (d + 1) L) 0 = (TM y (tor d L) ^ L).trace := by
  refine transfer y _ _ L0 (Fin.consEquiv fun _ => Fin L) (finSuccEquiv d).symm (fun i v => ?_) fun k i v => ?_ <;>
  · funext j; induction j using Fin.cases <;> simp [tor_apply, (Fin.succ_ne_zero _).symm]

/-- On large even tori, the partition function is at least `c` per site. -/
def Lower (d : ℕ) (z c : ℝ) : Prop := 0 < c ∧ ∃ L0, ∀ L, L0 < L → Even L → c ^ L ^ d ≤ ZG z (tor d L) 0

/-- On large even tori, the partition function is at most `c` per site, up to a surface term. -/
def Upper (d : ℕ) (z c : ℝ) : Prop := 0 < c ∧ ∀ c', c < c' → ∃ L0, ∀ L, L0 < L → Even L → ZG z (tor d L) 0 ≤ c' ^ L ^ d

def en {d L : ℕ} (b : (Fin d → ZMod L) × Fin d) : Finset (Fin d → ZMod L) := {b.1, b.1 + Pi.single b.2 1}

def PF (d : ℕ) (z : ℝ) (L : ℕ) [NeZero L] : ℝ := ∑ D : Finset ((Fin d → ZMod L) × Fin d),
  if ∀ a ∈ D, ∀ b ∈ D, a ≠ b → Disjoint (en a) (en b) then z ^ D.card else 0

lemma matchings (σ : K → Equiv.Perm V) (hσ : ∀ k v, σ k v ≠ v) : (∑ D : Finset (V × K),
    if ∀ a ∈ D, ∀ b ∈ D, a ≠ b → Disjoint ({a.1, σ a.2 a.1} : Finset V) {b.1, σ b.2 b.1} then z ^ D.card else 0) = ZG z σ 0 := by
  let g : V × K ≃ K × V := ⟨fun b => (b.2, σ b.2 b.1), fun p => ((σ p.1).symm p.2, p.1), fun _ => by simp, fun _ => by simp⟩
  let E : Finset (V × K) ≃ (K × V → Fin 2) := ⟨fun D p => if g.symm p ∈ D then 1 else 0,
    fun x => univ.filter fun b => x (g b) = 1, fun D => by ext; simp, fun x => by funext p; simp; /-> x : K × V → Fin 2;  p : K × V  ⊢ (if x p = 1 then 1 else 0) = x p -/ split_ifs <;> omega⟩
  rw [ZG, SS, ← E.sum_comp]; refine sum_congr rfl fun D _ => ?_
  --> D : Finset (V × K);  x✝ : D ∈ univ
  --> ⊢ (if … then z ^ #D else 0) = wt z (nn (E D)) * OK (0 + deg σ (nn (E D)))
  have h0 : ∀ p, nn (E D) p = if g.symm p ∈ D then 1 else 0 := fun p => by
    --> p : K × V  ⊢ nn (E D) p = if g.symm p ∈ D then 1 else 0
    simp only [nn, E, Equiv.coe_fn_mk]; /-> ⊢ ↑(if g.symm p ∈ D then 1 else 0) = if g.symm p ∈ D then 1 else 0 -/ split_ifs <;> rfl
  have h1 : wt z (nn (E D)) = z ^ D.card := by rw [wt, ← g.prod_comp]; /-> ⊢ ∏ i, z ^ nn (E D) (g i) = z ^ #D -/ simp [h0]
  have h2 : ∀ v, deg σ (nn (E D)) v = #{b ∈ D | v ∈ ({b.1, σ b.2 b.1} : Finset V)} := fun v => by
    --> v : V  ⊢ deg σ (nn (E D)) v = #({b ∈ D | v ∈ {b.1, (σ b.2) b.1}})
    have : #{b ∈ D | v ∈ ({b.1, σ b.2 b.1} : Finset V)} = ∑ k, ∑ u, ((if (σ k).symm v = u then (if (u, k) ∈ D then 1 else 0) else 0) +
        if v = u then (if (u, k) ∈ D then 1 else 0) else 0) := by
      rw [card_filter, ← Fintype.sum_ite_mem, Fintype.sum_prod_type_right]
      --> ⊢ (∑ y, ∑ x, if (x, y) ∈ D then if v ∈ {(x, y).1, (σ (x, y).2) (x, y).1} then 1 else 0 else 0) = …
      refine sum_congr rfl fun k _ => sum_congr rfl fun u _ => ?_
      --> k : K;  x✝¹ : k ∈ univ;  u : V;  x✝ : u ∈ univ
      --> ⊢ (if (u, k) ∈ D then if v ∈ {(u, k).1, (σ (u, k).2) (u, k).1} then 1 else 0 else 0) = … + …
      have := hσ k u
      --> this : (σ k) u ≠ u
      simp only [Equiv.symm_apply_eq, mem_insert, mem_singleton]; /-> ⊢ (if (u, k) ∈ D then if v = u ∨ v = (σ k) u then 1 else 0 else 0) = (if v = (σ k) u then if (u, k) ∈ D then 1 else 0 else 0) + … -/ grind
    rw [this]; refine sum_congr rfl fun k _ => ?_
    --> k : K;  x✝ : k ∈ univ
    --> ⊢ nn (E D) (k, v) + nn (E D) (k, (σ k) v) = ∑ u, ((if (Equiv.symm (σ k)) v = u then if (u, k) ∈ D then 1 else 0 else 0) + if v = u then if (u, k) ∈ D then 1 else 0 else 0)
    simp only [sum_add_distrib, sum_ite_eq, mem_univ, if_true, h0]; /-> ⊢ ((if g.symm (k, v) ∈ D then 1 else 0) + if g.symm (k, (σ k) v) ∈ D then 1 else 0) = (if ((Equiv.symm (σ k)) v, k) ∈ D then 1 else 0) + if (v, k) ∈ D then 1 else 0 -/ simp [g]
  simp only [h1, OK, zero_add, h2, ok, Fintype.prod_boole, mul_ite, mul_one, mul_zero]
  --> ⊢ … = if ∀ (i : V), #({b ∈ D | i ∈ {b.1, (σ b.2) b.1}}) ≤ 1 then z ^ #D else 0
  congr 1; apply propext
  --> ⊢ (∀ a ∈ D, …) ↔ …
  simp only [card_le_one, mem_filter, Finset.disjoint_left]
  --> ⊢ (∀ a ∈ D, ∀ b ∈ D, a ≠ b → ∀ ⦃a_4 : V⦄, a_4 ∈ {a.1, (σ a.2) a.1} → a_4 ∉ {b.1, (σ b.2) b.1}) ↔ ∀ (i : V) (a : V × K), a ∈ D ∧ i ∈ {a.1, (σ a.2) a.1} → ∀ (b : V × K), b ∈ D ∧ i ∈ {b.1, (σ b.2) b.1} → a = b
  exact ⟨fun h v a ha b hb => by_contra fun e => h a ha.1 b hb.1 e ha.2 hb.2,
    fun h a ha b hb e v va vb => e (h v a ⟨ha, va⟩ b ⟨hb, vb⟩)⟩

lemma PF_eq (d : ℕ) (z : ℝ) (n : ℕ) : PF d z (n + 2) = ZG z (tor d (n + 2)) 0 := by
  have h : ∀ k (x : Fin d → Fin (n + 2)), tor d (n + 2) k x = x + Pi.single k 1 := fun k x => by
    --> k : Fin d;  x : Fin d → Fin (n + 2)  ⊢ (tor d (n + 2) k) x = x + Pi.single k 1
    funext j; /-> j : Fin d  ⊢ (tor d (n + 2) k) x j = (x + Pi.single k 1) j -/ by_cases hj : j = k <;> simp [tor_apply, hj]
  rw [← matchings _ fun k v => by simp [h]]
  --> ⊢ PF d z (n + 2) = ∑ D, if ∀ a ∈ D, ∀ b ∈ D, a ≠ b → Disjoint {a.1, (tor d (n + 2) a.2) a.1} {b.1, (tor d (n + 2) b.2) b.1} then z ^ #D else 0
  refine sum_congr rfl fun D _ => @if_congr _ _ _ (_) (_) _ _ _ _ ?_ rfl rfl
  --> D : Finset ((Fin d → ZMod (n + 2)) × Fin d);  x✝ : D ∈ univ
  --> ⊢ (∀ a ∈ D, ∀ b ∈ D, a ≠ b → Disjoint (en a) (en b)) ↔ …
  simp only [h]; /-> ⊢ … ↔ ∀ a ∈ D, ∀ b ∈ D, a ≠ b → Disjoint {a.1, a.1 + Pi.single a.2 1} {b.1, b.1 + Pi.single b.2 1} -/ rfl

lemma one_le_PF (d : ℕ) (hz : 0 < z) (L : ℕ) [NeZero L] : 1 ≤ PF d z L := by
  refine le_trans ?_ (single_le_sum (fun D _ => by positivity) (mem_univ ∅)); /-> ⊢ 1 ≤ if ∀ a ∈ ∅, ∀ b ∈ ∅, a ≠ b → Disjoint (en a) (en b) then z ^ #∅ else 0 -/ simp

lemma sum_le_sum_of_injOn {A B : Type*} [DecidableEq B] {s : Finset A} {t : Finset B} {f : A → ℝ} {g : B → ℝ} (e : A → B)
    (he : Set.InjOn e s) (ht : s.image e ⊆ t) (h : ∀ a ∈ s, f a ≤ g (e a)) (hg : ∀ b ∈ t, b ∉ s.image e → 0 ≤ g b) :
    ∑ a ∈ s, f a ≤ ∑ b ∈ t, g b :=
  (sum_le_sum h).trans ((sum_image he).ge.trans (sum_le_sum_of_subset_of_nonneg ht hg))

/-- A torus fits into a larger one once the bonds that wrap around are cut. -/
lemma PF_le (d : ℕ) (hz : 0 < z) {L M : ℕ} [NeZero L] [NeZero M] (h : L ≤ M) :
    ∃ k : ℕ, L * k ≤ L ^ d * d ∧ PF d z L ≤ (z + 1) ^ k * PF d z M := by
  let W : Finset ((Fin d → ZMod L) × Fin d) := {b | b.1 b.2 + 1 = 0}
  refine ⟨#W, ?_, ?_⟩
  --> ⊢ L * #W ≤ L ^ d * d
  · have := card_le_card_of_injOn (s := (univ : Finset (ZMod L)) ×ˢ W) (t := univ)
      (fun p => (Function.update p.2.1 p.2.2 p.1, p.2.2)) (fun _ _ => by simp) (by
        --> ⊢ Set.InjOn (fun p => (Function.update p.2.1 p.2.2 p.1, p.2.2)) ↑(univ ×ˢ W)
        rintro ⟨a, x, k⟩ h1 ⟨b, x', k'⟩ h2 h3
        --> a : ZMod L;  x : Fin d → ZMod L;  k : Fin d;  h1 : (a, x, k) ∈ ↑(univ ×ˢ W);  b : ZMod L
        --> x' : Fin d → ZMod L;  k' : Fin d;  h2 : (b, x', k') ∈ ↑(univ ×ˢ W)
        --> h3 : (fun p => (Function.update p.2.1 p.2.2 p.1, p.2.2)) (a, x, k) = (fun p => (Function.update p.2.1 p.2.2 p.1, p.2.2)) (b, x', k')
        --> ⊢ (a, x, k) = (b, x', k')
        simp [W] at h1 h2 h3
        --> h1 : x k + 1 = 0;  h2 : x' k' + 1 = 0;  h3 : Function.update x k a = Function.update x' k' b ∧ k = k'
        obtain ⟨h3, rfl⟩ := h3
        --> h2 : x' k + 1 = 0;  h3 : Function.update x k a = Function.update x' k b  ⊢ (a, x, k) = (b, x', k)
        have h4 := congrFun h3
        --> h4 : ∀ (a_1 : Fin d), Function.update x k a a_1 = Function.update x' k b a_1
        simp only [Prod.mk.injEq, and_true]
        --> ⊢ a = b ∧ x = x'
        refine ⟨by simpa using h4 k, funext fun j => ?_⟩
        --> j : Fin d  ⊢ x j = x' j
        by_cases hj : j = k
        --> hj : j = k
        · subst hj; /-> h1 : x j + 1 = 0;  h2 : x' j + 1 = 0;  h3 : Function.update x j a = Function.update x' j b;  h4 : ∀ (a_1 : Fin d), Function.update x j a a_1 = Function.update x' j b a_1 -/ linear_combination h1 - h2
        --> hj : ¬j = k
        · simpa [hj] using h4 j)
    --> this : #(univ ×ˢ W) ≤ #univ
    simpa using this
  --> ⊢ PF d z L ≤ (z + 1) ^ #W * PF d z M
  let ι : (Fin d → ZMod L) → Fin d → ZMod M := fun x j => ((x j).val : ZMod M)
  have hι : ι.Injective := fun x x' e => funext fun j => by
    --> x x' : Fin d → ZMod L;  e : ι x = ι x';  j : Fin d  ⊢ x j = x' j
    have := congrArg ZMod.val (congrFun e j)
    --> this : (ι x j).val = (ι x' j).val
    simp only [ι, ZMod.val_natCast_of_lt ((ZMod.val_lt _).trans_le h)] at this
    --> this : (x j).val = (x' j).val
    exact ZMod.val_injective _ this
  let φ : (Fin d → ZMod L) × Fin d ↪ (Fin d → ZMod M) × Fin d := ⟨Prod.map ι id, hι.prodMap fun _ _ h => h⟩
  have hφ : ∀ b, b ∉ W → en (φ b) = (en b).image ι := by
    rintro ⟨x, k⟩ hb
    --> x : Fin d → ZMod L;  k : Fin d;  hb : (x, k) ∉ W  ⊢ en (φ (x, k)) = image ι (en (x, k))
    have h1 : (x k).val + 1 < L := lt_of_le_of_ne (ZMod.val_lt _) fun e => hb (by
      --> e : (x k).val + 1 = L  ⊢ (x, k) ∈ W
      simpa [W] using congrArg (Nat.cast : ℕ → ZMod L) e)
    have h2 : (x k + 1).val = (x k).val + 1 := by simpa using ZMod.val_natCast_of_lt h1
    have : ι (x + Pi.single k 1) = ι x + Pi.single k 1 := by
      funext j; /-> j : Fin d  ⊢ ι (x + Pi.single k 1) j = (ι x + Pi.single k 1) j -/ by_cases hj : j = k <;> simp [ι, hj, h2, -ZMod.natCast_val]
    simp only [en, image_insert, image_singleton, this]; /-> ⊢ {(φ (x, k)).1, (φ (x, k)).1 + Pi.single (φ (x, k)).2 1} = {ι x, ι x + Pi.single k 1} -/ rfl
  rw [← Finset.sum_pow_mul_eq_add_pow, PF, PF, sum_mul_sum, ← sum_product']
  --> ⊢ (∑ D, if ∀ a ∈ D, ∀ b ∈ D, a ≠ b → Disjoint (en a) (en b) then z ^ #D else 0) ≤ ∑ x ∈ W.powerset ×ˢ univ, z ^ #x.1 * 1 ^ (#W - #x.1) * if ∀ a ∈ x.2, ∀ b ∈ x.2, a ≠ b → Disjoint (en a) (en b) then z ^ #x.2 else 0
  refine sum_le_sum_of_injOn (fun D => (D ∩ W, (D \ W).map φ)) (fun D _ D' _ e => ?_) ?_ (fun D _ => ?_)
    fun _ _ _ => by positivity
  --> D : Finset ((Fin d → ZMod L) × Fin d);  x✝¹ : D ∈ ↑univ;  D' : Finset ((Fin d → ZMod L) × Fin d)
  --> x✝ : D' ∈ ↑univ
  --> e : (fun D => (D ∩ W, Finset.map φ (D \ W))) D = (fun D => (D ∩ W, Finset.map φ (D \ W))) D'
  --> ⊢ D = D'
  · simp only [Prod.mk.injEq, Finset.map_inj] at e
    --> e : D ∩ W = D' ∩ W ∧ D \ W = D' \ W
    rw [← sdiff_union_inter D W, e.1, e.2, sdiff_union_inter]
  --> ⊢ image (fun D => (D ∩ W, Finset.map φ (D \ W))) univ ⊆ W.powerset ×ˢ univ
  · intro p hp; obtain ⟨D, -, rfl⟩ := mem_image.1 hp; /-> D : Finset ((Fin d → ZMod L) × Fin d);  hp : (D ∩ W, Finset.map φ (D \ W)) ∈ image (fun D => (D ∩ W, Finset.map φ (D \ W))) univ  ⊢ (D ∩ W, Finset.map φ (D \ W)) ∈ W.powerset ×ˢ univ -/ simp
  --> D : Finset ((Fin d → ZMod L) × Fin d);  x✝ : D ∈ univ
  --> ⊢ (if … then z ^ #D else 0) ≤ z ^ #(D ∩ W, Finset.map φ (D \ W)).1 * 1 ^ (#W - #(D ∩ W, Finset.map φ (D \ W)).1) * if ∀ a ∈ (D ∩ W, Finset.map φ (D \ W)).2, ∀ b ∈ (D ∩ W, Finset.map φ (D \ W)).2, a ≠ b → Disjoint (en a) (en b) then z ^ #(D ∩ W, Finset.map φ (D \ W)).2 else 0
  · dsimp only; split
    --> h✝ : ∀ a ∈ D, ∀ b ∈ D, a ≠ b → Disjoint (en a) (en b)
    --> ⊢ z ^ #D ≤ z ^ #(D ∩ W) * 1 ^ (#W - #(D ∩ W)) * if ∀ a ∈ Finset.map φ (D \ W), ∀ b ∈ Finset.map φ (D \ W), a ≠ b → Disjoint (en a) (en b) then z ^ #(Finset.map φ (D \ W)) else 0
    · rename_i hD
      --> hD : ∀ a ∈ D, ∀ b ∈ D, a ≠ b → Disjoint (en a) (en b)
      rw [if_pos, one_pow, mul_one, card_map, ← pow_add, card_inter_add_card_sdiff]
      --> ⊢ ∀ a ∈ Finset.map φ (D \ W), ∀ b ∈ Finset.map φ (D \ W), a ≠ b → Disjoint (en a) (en b)
      intro a ha b hb hab
      --> a : (Fin d → ZMod M) × Fin d;  ha : a ∈ Finset.map φ (D \ W);  b : (Fin d → ZMod M) × Fin d
      --> hb : b ∈ Finset.map φ (D \ W);  hab : a ≠ b
      obtain ⟨a, ha', rfl⟩ := mem_map.1 ha
      --> a : (Fin d → ZMod L) × Fin d;  ha' : a ∈ D \ W;  ha : φ a ∈ Finset.map φ (D \ W);  hab : φ a ≠ b
      --> ⊢ Disjoint (en (φ a)) (en b)
      obtain ⟨b, hb', rfl⟩ := mem_map.1 hb
      --> b : (Fin d → ZMod L) × Fin d;  hb' : b ∈ D \ W;  hb : φ b ∈ Finset.map φ (D \ W);  hab : φ a ≠ φ b
      --> ⊢ Disjoint (en (φ a)) (en (φ b))
      rw [mem_sdiff] at ha' hb'
      --> ha' : a ∈ D ∧ a ∉ W;  hb' : b ∈ D ∧ b ∉ W
      rw [hφ a ha'.2, hφ b hb'.2, disjoint_image hι]
      --> ⊢ Disjoint (en a) (en b)
      exact hD a ha'.1 b hb'.1 fun e => hab (by rw [e])
    --> h✝ : ¬∀ a ∈ D, ∀ b ∈ D, a ≠ b → Disjoint (en a) (en b)
    --> ⊢ 0 ≤ z ^ #(D ∩ W) * 1 ^ (#W - #(D ∩ W)) * if ∀ a ∈ Finset.map φ (D \ W), ∀ b ∈ Finset.map φ (D \ W), a ≠ b → Disjoint (en a) (en b) then z ^ #(Finset.map φ (D \ W)) else 0
    · positivity

open Filter Topology in
theorem Lower.claim {d : ℕ} {c b : ℝ} (h : Lower d z c) (hz : 0 < z) (b0 : 0 ≤ b) (hb : b < Real.log c) :
    ∀ᶠ L : ℕ in atTop, ∀ [NeZero L], L ^ d * b ≤ Real.log (PF d z L) := by
  obtain ⟨c0, L0, h⟩ := h
  --> c0 : 0 < c;  L0 : ℕ;  h : ∀ (L : ℕ), L0 < L → Even L → c ^ L ^ d ≤ ZG z (tor d L) 0
  have t0 := tendsto_one_div_atTop_nhds_zero_nat (𝕜 := ℝ)
  --> t0 : Tendsto (fun n => 1 / ↑n) atTop (𝓝 0)
  have t1 := (((t0.const_add 1).pow d).mul_const b).add (t0.mul_const (d * Real.log (z + 1)))
  --> t1 : Tendsto (fun x => (1 + 1 / ↑x) ^ d * b + 1 / ↑x * (↑d * Real.log (z + 1))) atTop (𝓝 ((1 + 0) ^ d * b + 0 * (↑d * Real.log (z + 1))))
  obtain ⟨N, hN⟩ := eventually_atTop.1 (t1.eventually_lt_const (u := Real.log c) (by simpa using hb))
  --> N : ℕ
  --> hN : ∀ (b_1 : ℕ), N ≤ b_1 → (1 + 1 / ↑b_1) ^ d * b + 1 / ↑b_1 * (↑d * Real.log (z + 1)) < Real.log c
  refine eventually_atTop.2 ⟨N + L0 + 4, fun M hM _ => ?_⟩
  --> M : ℕ;  hM : N + L0 + 4 ≤ M;  x✝ : NeZero M  ⊢ ↑M ^ d * b ≤ Real.log (PF d z M)
  obtain ⟨n, n1, n2, n3⟩ : ∃ n, Even (n + 2) ∧ n + 2 ≤ M ∧ M ≤ n + 2 + 1 := ⟨2 * (M / 2) - 2, ⟨M / 2, by omega⟩, by omega⟩
  obtain ⟨k, k1, k2⟩ := PF_le d hz n2
  --> k : ℕ;  k1 : (n + 2) * k ≤ (n + 2) ^ d * d;  k2 : PF d z (n + 2) ≤ (z + 1) ^ k * PF d z M
  have h1 := h (n + 2) (by omega) n1
  --> h1 : c ^ (n + 2) ^ d ≤ ZG z (tor d (n + 2)) 0
  rw [← PF_eq] at h1
  --> h1 : c ^ (n + 2) ^ d ≤ PF d z (n + 2)
  have h2 := Real.log_le_log (by positivity) (h1.trans k2)
  --> h2 : Real.log (c ^ (n + 2) ^ d) ≤ Real.log ((z + 1) ^ k * PF d z M)
  have h3 := hN (n + 2) (by omega)
  --> h3 : (1 + 1 / ↑(n + 2)) ^ d * b + 1 / ↑(n + 2) * (↑d * Real.log (z + 1)) < Real.log c
  have P := one_le_PF d hz M
  --> P : 1 ≤ PF d z M
  rw [Real.log_mul (by positivity) (by positivity), Real.log_pow, Real.log_pow, Nat.cast_pow] at h2
  --> h2 : ↑(n + 2) ^ d * Real.log c ≤ ↑k * Real.log (z + 1) + Real.log (PF d z M)
  have l0 : (0 : ℝ) < (n + 2 : ℕ) := by positivity
  have k3 : ((n + 2 : ℕ) : ℝ) * k ≤ (n + 2 : ℕ) ^ d * d := by exact_mod_cast k1
  have n4 : (M : ℝ) ≤ (n + 2 : ℕ) + 1 := by exact_mod_cast n3
  generalize ((n + 2 : ℕ) : ℝ) = l at *
  --> l : ℝ;  h2 : l ^ d * Real.log c ≤ ↑k * Real.log (z + 1) + Real.log (PF d z M)
  --> h3 : (1 + 1 / l) ^ d * b + 1 / l * (↑d * Real.log (z + 1)) < Real.log c;  l0 : 0 < l
  --> k3 : l * ↑k ≤ l ^ d * ↑d;  n4 : ↑M ≤ l + 1
  have h4 : (M : ℝ) ^ d * b ≤ l ^ d * (1 + 1 / l) ^ d * b := by
    rw [← mul_pow, mul_add, mul_one_div_cancel l0.ne', mul_one]; /-> ⊢ ↑M ^ d * b ≤ (l + 1) ^ d * b -/ gcongr
  have h5 : (k : ℝ) ≤ l ^ d * d * (1 / l) := by rwa [mul_one_div, le_div_iff₀' l0]
  linarith [mul_le_mul_of_nonneg_right h5 (Real.log_nonneg (by linarith : 1 ≤ z + 1)),
    mul_le_mul_of_nonneg_left h3.le (pow_pos l0 d).le]

open Filter in
theorem Upper.claim {d : ℕ} {c b : ℝ} (h : Upper d z c) (hz : 0 < z) (hb : Real.log c < b) :
    ¬∀ᶠ L : ℕ in atTop, ∀ [NeZero L], L ^ d * b ≤ Real.log (PF d z L) := by
  obtain ⟨u, u1, u2⟩ := exists_between hb
  --> u : ℝ;  u1 : Real.log c < u;  u2 : u < b
  obtain ⟨L0, h⟩ := h.2 (Real.exp u) ((Real.log_lt_iff_lt_exp h.1).1 u1)
  --> L0 : ℕ;  h : ∀ (L : ℕ), L0 < L → Even L → ZG z (tor d L) 0 ≤ Real.exp u ^ L ^ d
  rw [eventually_atTop]; rintro ⟨N, hN⟩
  --> N : ℕ;  hN : ∀ (b_1 : ℕ), N ≤ b_1 → ∀ [inst : NeZero b_1], ↑b_1 ^ d * b ≤ Real.log (PF d z b_1)
  --> ⊢ False
  have h1 := h (2 * (N + L0) + 2) (by omega) ⟨N + L0 + 1, by omega⟩
  --> h1 : ZG z (tor d (2 * (N + L0) + 2)) 0 ≤ Real.exp u ^ (2 * (N + L0) + 2) ^ d
  have h2 := hN (2 * (N + L0) + 2) (by omega)
  --> h2 : ↑(2 * (N + L0) + 2) ^ d * b ≤ Real.log (PF d z (2 * (N + L0) + 2))
  rw [← PF_eq] at h1
  --> h1 : PF d z (2 * (N + L0) + 2) ≤ Real.exp u ^ (2 * (N + L0) + 2) ^ d
  have h3 := h2.trans (Real.log_le_log (one_pos.trans_le (one_le_PF d hz _)) h1)
  --> h3 : ↑(2 * (N + L0) + 2) ^ d * b ≤ Real.log (Real.exp u ^ (2 * (N + L0) + 2) ^ d)
  rw [Real.log_pow, Real.log_exp, Nat.cast_pow] at h3
  --> h3 : ↑(2 * (N + L0) + 2) ^ d * b ≤ ↑(2 * (N + L0) + 2) ^ d * u
  linarith [le_of_mul_le_mul_left h3 (by positivity)]

lemma wt_deg (σ : K → Equiv.Perm V) (x : K × V → ℕ) (a : ℝ) : wt a (deg σ x) = wt (a ^ 2) x := by
  simp only [wt, deg, ← prod_pow_eq_pow_sum, Fintype.prod_prod_type]
  --> ⊢ ∏ e, ∏ i, a ^ (x (i, e) + x (i, (σ i) e)) = ∏ x_1, ∏ y, (a ^ 2) ^ x (x_1, y)
  rw [prod_comm]; refine prod_congr rfl fun k _ => ?_
  --> k : K;  x✝ : k ∈ univ  ⊢ ∏ x_1, a ^ (x (k, x_1) + x (k, (σ k) x_1)) = ∏ y, (a ^ 2) ^ x (k, y)
  simp only [pow_add, sq, mul_pow, prod_mul_distrib]
  --> ⊢ (∏ x_1, a ^ x (k, x_1)) * ∏ x_1, a ^ x (k, (σ k) x_1) = (∏ x_1, a ^ x (k, x_1)) * ∏ x_1, a ^ x (k, x_1)
  rw [Equiv.prod_comp (σ k) fun v => a ^ x (k, v)]

/-- A product state adds one dimension. -/
theorem Lower.succ {d : ℕ} {c t : ℝ} (hz : 0 < z) (ht : 0 ≤ t) (h : Lower d (z / (1 + 2 * z * t) ^ 2) c) :
    Lower (d + 1) z ((1 + 2 * z * t) * c / (1 + z * t ^ 2)) := by
  obtain ⟨c0, L0, h⟩ := h
  --> c0 : 0 < c;  L0 : ℕ
  --> h : ∀ (L : ℕ), L0 < L → Even L → c ^ L ^ d ≤ ZG (z / (1 + 2 * z * t) ^ 2) (tor d L) 0
  refine ⟨by positivity, L0, fun L hL eL => ?_⟩
  --> L : ℕ;  hL : L0 < L;  eL : Even L
  --> ⊢ ((1 + 2 * z * t) * c / (1 + z * t ^ 2)) ^ L ^ (d + 1) ≤ ZG z (tor (d + 1) L) 0
  obtain ⟨y, rfl⟩ : ∃ y, y ^ 2 = z := ⟨_, Real.sq_sqrt hz.le⟩
  --> ⊢ ((1 + 2 * y ^ 2 * t) * c / (1 + y ^ 2 * t ^ 2)) ^ L ^ (d + 1) ≤ ZG (y ^ 2) (tor (d + 1) L) 0
  set a := 1 + 2 * y ^ 2 * t with ha
  --> ⊢ (a * c / (1 + y ^ 2 * t ^ 2)) ^ L ^ (d + 1) ≤ ZG (y ^ 2) (tor (d + 1) L) 0
  have a0 : 0 < a := by positivity
  rw [tor_succ y d (by omega), pow_succ L, pow_mul, div_pow]
  --> ⊢ ((a * c) ^ L ^ d / (1 + y ^ 2 * t ^ 2) ^ L ^ d) ^ L ≤ (TM y (tor d L) ^ L).trace
  refine (TM_sy y _).le_trace (fun s => wt (y * t) (nn s)) (by positivity) (le_of_eq ?_) ?_ eL
  --> ⊢ ((fun s => wt (y * t) (nn s)) ⬝ᵥ fun s => wt (y * t) (nn s)) = (1 + y ^ 2 * t ^ 2) ^ L ^ d
  · simp only [dotProduct, wt, nn, ← prod_mul_distrib]
    --> ⊢ ∑ i, ∏ x, (y * t) ^ ↑(i x) * (y * t) ^ ↑(i x) = (1 + y ^ 2 * t ^ 2) ^ L ^ d
    rw [← Fintype.prod_sum fun _ (s : Fin 2) => (y * t) ^ (s : ℕ) * (y * t) ^ (s : ℕ)]
    --> ⊢ ∏ i, ∑ j, (y * t) ^ ↑j * (y * t) ^ ↑j = (1 + y ^ 2 * t ^ 2) ^ L ^ d
    simp; congr 1; /-> ⊢ 1 + y * t * (y * t) = 1 + y ^ 2 * t ^ 2 -/ ring
  --> ⊢ (a * c) ^ L ^ d ≤ (fun s => wt (y * t) (nn s)) ⬝ᵥ TM y (tor d L) *ᵥ fun s => wt (y * t) (nn s)
  rw [mul_pow]
  --> ⊢ a ^ L ^ d * c ^ L ^ d ≤ (fun s => wt (y * t) (nn s)) ⬝ᵥ TM y (tor d L) *ᵥ fun s => wt (y * t) (nn s)
  refine (mul_le_mul_of_nonneg_left (h L hL eL) (by positivity)).trans_eq ?_
  --> ⊢ a ^ L ^ d * ZG (y ^ 2 / a ^ 2) (tor d L) 0 = …
  simp only [dotProduct, mulVec, TM, of_apply, ZG, SS, mul_sum, sum_mul]
  --> ⊢ ∑ i, a ^ L ^ d * (wt (y ^ 2 / a ^ 2) (nn i) * OK (0 + deg (tor d L) (nn i))) = ∑ x, ∑ x_1, ∑ i, wt (y * t) (nn x) * (wt y (nn x) * wt y (nn x_1) * (wt (y ^ 2) (nn i) * OK (nn x + nn x_1 + deg (tor d L) (nn i))) * wt (y * t) (nn x_1))
  rw [sum_comm_cycle]; refine sum_congr rfl fun x _ => ?_
  --> x : Fin d × (Fin d → Fin L) → Fin 2;  x✝ : x ∈ univ
  --> ⊢ a ^ L ^ d * (wt (y ^ 2 / a ^ 2) (nn x) * OK (0 + deg (tor d L) (nn x))) = ∑ x_1, ∑ y_1, wt (y * t) (nn x_1) * (wt y (nn x_1) * wt y (nn y_1) * (wt (y ^ 2) (nn x) * OK (nn x_1 + nn y_1 + deg (tor d L) (nn x))) * wt (y * t) (nn y_1))
  have h1 : wt (y ^ 2 / a ^ 2) (nn x) = wt (y ^ 2) (nn x) * wt a⁻¹ (deg (tor d L) (nn x)) := by
    rw [wt_deg]; simp only [wt, ← prod_mul_distrib, ← mul_pow]; congr! 2; /-> x✝ : Fin d × (Fin d → Fin L);  a✝ : x✝ ∈ univ  ⊢ y ^ 2 / a ^ 2 = (y * a⁻¹) ^ 2 -/ field_simp
  rw [h1]; generalize deg (tor d L) (nn x) = m; generalize wt (y ^ 2) (nn x) = w
  --> m : (Fin d → Fin L) → ℕ;  w : ℝ
  --> ⊢ a ^ L ^ d * (w * wt a⁻¹ m * OK (0 + m)) = ∑ x, ∑ y_1, wt (y * t) (nn x) * (wt y (nn x) * wt y (nn y_1) * (w * OK (nn x + nn y_1 + m)) * wt (y * t) (nn y_1))
  calc _ = w * ∏ v, a * (a⁻¹ ^ m v * ok (m v)) := by simp [prod_mul_distrib, wt, OK]; /-> ⊢ a ^ L ^ d * (w * (∏ x, a ^ m x)⁻¹ * ∏ x, ok (m x)) = w * (a ^ L ^ d * ((∏ x, a ^ m x)⁻¹ * ∏ x, ok (m x))) -/ ring
    _ = w * ∏ v, ∑ s : Fin 2, ∑ r : Fin 2, (y * t) ^ (s : ℕ) * y ^ (s : ℕ) * y ^ (r : ℕ) * (y * t) ^ (r : ℕ) * ok (s + r + m v) := by
      congr 1; refine prod_congr rfl fun v _ => ?_
      --> v : Fin d → Fin L;  x✝ : v ∈ univ
      --> ⊢ a * (a⁻¹ ^ m v * ok (m v)) = ∑ s, ∑ r, (y * t) ^ ↑s * y ^ ↑s * y ^ ↑r * (y * t) ^ ↑r * ok (↑s + ↑r + m v)
      rcases m v with _ | _ | k <;> simp [ok, a0.ne', ← add_assoc]
      --> ⊢ a = 1 + y * (y * t) + y * t * y
      rw [ha]; /-> ⊢ 1 + 2 * y ^ 2 * t = 1 + y * (y * t) + y * t * y -/ ring
    _ = _ := by
      simp only [Fintype.prod_sum, mul_sum]; congr! 2
      --> x✝¹ : (Fin d → Fin L) → Fin 2;  a✝¹ : x✝¹ ∈ univ;  x✝ : (Fin d → Fin L) → Fin 2;  a✝ : x✝ ∈ univ
      --> ⊢ w * ∏ i, (y * t) ^ ↑(x✝¹ i) * y ^ ↑(x✝¹ i) * y ^ ↑(x✝ i) * (y * t) ^ ↑(x✝ i) * ok (↑(x✝¹ i) + ↑(x✝ i) + m i) = wt (y * t) (nn x✝¹) * (wt y (nn x✝¹) * wt y (nn x✝) * (w * OK (nn x✝¹ + nn x✝ + m)) * wt (y * t) (nn x✝))
      simp only [prod_mul_distrib, wt, OK, nn, Pi.add_apply]; /-> ⊢ w * (((((∏ x, (y * t) ^ ↑(x✝¹ x)) * ∏ x, y ^ ↑(x✝¹ x)) * ∏ x, y ^ ↑(x✝ x)) * ∏ x, (y * t) ^ ↑(x✝ x)) * ∏ x, ok (↑(x✝¹ x) + ↑(x✝ x) + m x)) = (∏ x, (y * t) ^ ↑(x✝¹ x)) * (((∏ x, y ^ ↑(x✝¹ x)) * ∏ x, y ^ ↑(x✝ x)) * (w * ∏ x, ok (↑(x✝¹ x) + ↑(x✝ x) + m x)) * ∏ x, (y * t) ^ ↑(x✝ x)) -/ ring

/-! ### Three dimensions -/
def sh (L M : ℕ) : Fin 2 → Equiv.Perm (Fin L × Fin M) := ![sh1 L M, sh2 L M]

def sh3 (L M N : ℕ) : Fin 3 → Equiv.Perm (Fin N × Fin L × Fin M) :=
  ![(finRotate N).prodCongr (.refl _), (Equiv.refl _).prodCongr (sh1 L M), (Equiv.refl _).prodCongr (sh2 L M)]

lemma Z3_cycle (y : ℝ) {L M N : ℕ} (L0 : L ≠ 0) (N0 : N ≠ 0) :
    (TM y (sh L M) ^ N).trace = (TM y (sh M N) ^ L).trace := by
  rw [← transfer y (sh L M) (sh3 L M N) N0 (.refl _) (finSuccEquiv 2).symm (fun _ _ => rfl) (fun k _ _ => by fin_cases k <;> rfl)]
  --> ⊢ ZG (y ^ 2) (sh3 L M N) 0 = (TM y (sh M N) ^ L).trace
  exact transfer y _ _ L0 ⟨fun p => (p.2.2, p.1, p.2.1), fun p => (p.2.1, p.2.2, p.1), fun _ => rfl, fun _ => rfl⟩
    ⟨fun k => k.elim 1 ![2, 0], ![some 1, none, some 0], by decide, by decide⟩ (fun _ _ => rfl) (fun k _ _ => by fin_cases k <;> rfl)

lemma tor_three (y : ℝ) {L : ℕ} (L0 : L ≠ 0) : ZG (y ^ 2) (tor 3 L) 0 = (TM y (sh L L) ^ L).trace :=
  transfer y _ _ L0 ⟨fun p => ![p.1, p.2.1, p.2.2], fun x => (x 0, x 1, x 2), fun _ => rfl, fun _ => by funext j; /-> j : Fin (Nat.succ 2)  ⊢ (fun p => ![p.1, p.2.1, p.2.2]) ((fun x => (x 0, x 1, x 2)) x✝) j = x✝ j -/ fin_cases j <;> rfl⟩
    (finSuccEquiv 2).symm (fun _ _ => by funext j; fin_cases j <;> rfl) (fun k _ _ => by funext j; /-> j : Fin 3  ⊢ (tor 3 L ((finSuccEquiv 2).symm (some k))) ({ toFun := fun p => ![p.1, p.2.1, p.2.2], invFun := fun x => (x 0, x 1, x 2), left_inv := ⋯, right_inv := ⋯ } (x✝¹, x✝)) j = { toFun := fun p => ![p.1, p.2.1, p.2.2], invFun := fun x => (x 0, x 1, x 2), left_inv := ⋯, right_inv := ⋯ } (x✝¹, (sh L L k) x✝) j -/ fin_cases k <;> fin_cases j <;> rfl)

/-- The `L × M` transfer matrix has a spectral radius of at most `c` per site. -/
def U3 (y : ℝ) (L M : ℕ) (c : ℝ) : Prop := 0 < c ∧ Rad (TM y (sh L M)) (c ^ (L * M))

lemma scale_pow {C c : ℝ} {L : ℕ} (hC : 0 < C) (hc : 0 ≤ c) (L0 : L ≠ 0) : C * c ^ L ≤ ((C + 1) * c) ^ L := by
  rw [mul_pow]; gcongr; /-> ⊢ C ≤ (C + 1) ^ L -/ exact le_trans (by linarith) (le_self_pow₀ (by linarith) L0)

lemma U3.mono {L M L' M' : ℕ} {c : ℝ} (h : U3 y L M c) (eL : Even L) (L0 : L ≠ 0) (eM : Even M) (M0 : M ≠ 0)
    (hL : L ≤ L') (hM : M ≤ M') : U3 y L' M' c := by
  obtain ⟨c0, C, C0, h⟩ := h
  --> c0 : 0 < c;  C : ℝ;  C0 : 0 < C
  --> h : ∀ (K : ℕ), K ≠ 0 → (TM y (sh L M) ^ K).trace ≤ C * (c ^ (L * M)) ^ K
  refine ⟨c0, ((C + 1) ^ L' + 1) ^ M', by positivity, fun N N0 => ?_⟩
  --> N : ℕ;  N0 : N ≠ 0  ⊢ (TM y (sh L' M') ^ N).trace ≤ ((C + 1) ^ L' + 1) ^ M' * (c ^ (L' * M')) ^ N
  have h1 := h N N0
  --> h1 : (TM y (sh L M) ^ N).trace ≤ C * (c ^ (L * M)) ^ N
  rw [Z3_cycle y L0 N0, show (c ^ (L * M)) ^ N = (c ^ (M * N)) ^ L by ring] at h1
  --> h1 : (TM y (sh M N) ^ L).trace ≤ C * (c ^ (M * N)) ^ L
  have h2 := (TM_sy y _).mono eL L0 (by positivity) (h1.trans (scale_pow C0 (by positivity) L0)) hL
  --> h2 : (TM y (sh M N) ^ L').trace ≤ ((C + 1) * c ^ (M * N)) ^ L'
  rw [Z3_cycle y M0 (by omega), mul_pow, show (c ^ (M * N)) ^ L' = (c ^ (N * L')) ^ M by ring] at h2
  --> h2 : (TM y (sh N L') ^ M).trace ≤ (C + 1) ^ L' * (c ^ (N * L')) ^ M
  have h3 := (TM_sy y _).mono eM M0 (by positivity) (h2.trans (scale_pow (by positivity) (by positivity) M0)) hM
  --> h3 : (TM y (sh N L') ^ M').trace ≤ (((C + 1) ^ L' + 1) * c ^ (N * L')) ^ M'
  rw [Z3_cycle y N0 (by omega), mul_pow] at h3
  --> h3 : (TM y (sh L' M') ^ N).trace ≤ ((C + 1) ^ L' + 1) ^ M' * (c ^ (N * L')) ^ M'
  exact h3.trans_eq (by congr 1; /-> ⊢ (c ^ (N * L')) ^ M' = (c ^ (L' * M')) ^ N -/ ring)

lemma upper_of_surface {d : ℕ} {c C : ℝ} (c0 : 0 < c) (C0 : 0 < C) (L0 : ℕ)
    (h : ∀ L, L0 < L → Even L → ZG z (tor (d + 1) L) 0 ≤ (C * c ^ L) ^ L ^ d) : Upper (d + 1) z c := by
  refine ⟨c0, fun c' hc => ?_⟩
  --> c' : ℝ;  hc : c < c'  ⊢ ∃ L0, ∀ (L : ℕ), L0 < L → Even L → ZG z (tor (d + 1) L) 0 ≤ c' ^ L ^ (d + 1)
  have h1 : 1 < c' / c := by rw [lt_div_iff₀ c0]; /-> ⊢ 1 * c < c' -/ linarith
  obtain ⟨N, hN⟩ := Filter.eventually_atTop.1 ((tendsto_pow_atTop_atTop_of_one_lt h1).eventually_ge_atTop C)
  --> N : ℕ;  hN : ∀ (b : ℕ), N ≤ b → C ≤ (c' / c) ^ b
  refine ⟨L0 + N, fun L hL eL => (h L (by omega) eL).trans ?_⟩
  --> L : ℕ;  hL : L0 + N < L;  eL : Even L  ⊢ (C * c ^ L) ^ L ^ d ≤ c' ^ L ^ (d + 1)
  rw [pow_succ', pow_mul]; gcongr
  --> ⊢ C * c ^ L ≤ c' ^ L
  rw [← le_div_iff₀ (by positivity), ← div_pow]; /-> ⊢ C ≤ (c' / c) ^ L -/ exact hN L (by omega)

theorem U3.upper {L M : ℕ} {c : ℝ} (h : U3 y L M c) (eL : Even L) (L0 : L ≠ 0) (eM : Even M) (M0 : M ≠ 0) :
    Upper 3 (y ^ 2) c := by
  obtain ⟨c0, C, C0, h⟩ := h
  --> c0 : 0 < c;  C : ℝ;  C0 : 0 < C
  --> h : ∀ (K : ℕ), K ≠ 0 → (TM y (sh L M) ^ K).trace ≤ C * (c ^ (L * M)) ^ K
  refine upper_of_surface (C := C + 1 + 1) c0 (by positivity) (L + M) fun N hN _ => ?_
  --> N : ℕ;  hN : L + M < N;  x✝ : Even N  ⊢ ZG (y ^ 2) (tor (2 + 1) N) 0 ≤ ((C + 1 + 1) * c ^ N) ^ N ^ 2
  have N0 : N ≠ 0 := by omega
  have h1 := h N N0
  --> h1 : (TM y (sh L M) ^ N).trace ≤ C * (c ^ (L * M)) ^ N
  rw [Z3_cycle y L0 N0, show (c ^ (L * M)) ^ N = (c ^ (M * N)) ^ L by ring] at h1
  --> h1 : (TM y (sh M N) ^ L).trace ≤ C * (c ^ (M * N)) ^ L
  have h2 := (TM_sy y _).mono eL L0 (by positivity) (h1.trans (scale_pow C0 (by positivity) L0)) (show L ≤ N by omega)
  --> h2 : (TM y (sh M N) ^ N).trace ≤ ((C + 1) * c ^ (M * N)) ^ N
  rw [Z3_cycle y M0 N0] at h2
  --> h2 : (TM y (sh N N) ^ M).trace ≤ ((C + 1) * c ^ (M * N)) ^ N
  have h3 : ((C + 1) * c ^ (M * N)) ^ N ≤ (((C + 1 + 1) * c ^ N) ^ N) ^ M := by
    rw [pow_right_comm _ N M, pow_mul']
    --> ⊢ ((C + 1) * (c ^ N) ^ M) ^ N ≤ (((C + 1 + 1) * c ^ N) ^ M) ^ N
    exact pow_le_pow_left₀ (by positivity) (scale_pow (by positivity) (by positivity) M0) N
  rw [tor_three y N0, sq, pow_mul]
  --> ⊢ (TM y (sh N N) ^ N).trace ≤ (((C + 1 + 1) * c ^ N) ^ N) ^ N
  exact (TM_sy y _).mono eM M0 (by positivity) (h2.trans h3) (by omega)

/-- The weight of a site with `n` dimers. -/
def site (y : ℝ) (n : ℕ) : ℝ := if n = 0 then 1 else if n = 1 then y else 0

lemma TM_site (y : ℝ) (σ : K → Equiv.Perm V) (s t) :
    TM y σ s t = ∑ x : K × V → Fin 2, ∏ v, site y (s v + t v + deg σ (nn x) v) := by
  have h : ∀ n, site y n = y ^ n * ok n := fun n => by rcases n with _ | _ | n <;> simp [site, ok]
  simp only [TM, of_apply, ZG, SS, mul_sum, ← wt_deg σ]; congr! 1
  --> x✝ : K × V → Fin 2;  a✝ : x✝ ∈ univ
  --> ⊢ wt y (nn s) * wt y (nn t) * (wt y (deg σ (nn x✝)) * OK (nn s + nn t + deg σ (nn x✝))) = ∏ v, site y (↑(s v) + ↑(t v) + deg σ (nn x✝) v)
  simp only [h, wt, OK, pow_add, prod_mul_distrib, Pi.add_apply, nn]; /-> ⊢ ((∏ e, y ^ ↑(s e)) * ∏ e, y ^ ↑(t e)) * ((∏ e, y ^ deg σ (nn x✝) e) * ∏ v, ok (↑(s v) + ↑(t v) + deg σ (nn x✝) v)) = (((∏ e, y ^ ↑(s e)) * ∏ e, y ^ ↑(t e)) * ∏ e, y ^ deg σ (nn x✝) e) * ∏ v, ok (↑(s v) + ↑(t v) + deg σ (nn x✝) v) -/ ring

def OO (y : ℝ) (s t l r u d : Fin 2) : ℝ := site y (s + t + ((l + r) + (u + d)))

lemma TM_net (y : ℝ) (L M : ℕ) (s t) : TM y (sh L M) s t = net (sh1 L M) (sh2 L M) fun v => OO y (s v) (t v) := by
  rw [TM_site, net, ← Fintype.sum_prod_type', ← ((Equiv.curry _ _ _).trans (finTwoArrowEquiv _)).sum_comp]
  refine sum_congr rfl fun x _ => prod_congr rfl fun v _ => ?_
  --> x : Fin 2 × Fin L × Fin M → Fin 2;  x✝¹ : x ∈ univ;  v : Fin L × Fin M;  x✝ : v ∈ univ  ⊢ (long)
  simp only [deg, Fin.sum_univ_two]; rfl

variable {α : Type*} [Fintype α] [DecidableEq α]
/-- One more layer on a PEPS. -/
def grow (y : ℝ) (a : Fin 2 → α → α → α → α → ℝ) (s : Fin 2) : Fin 2 × α → Fin 2 × α → Fin 2 × α → Fin 2 × α → ℝ :=
  dbl (OO y s) a

lemma TM_peps (y : ℝ) (L M : ℕ) (a : Fin 2 → α → α → α → α → ℝ) :
    TM y (sh L M) *ᵥ peps L M a = peps L M (grow y a) := by
  funext s; simp only [mulVec, dotProduct, TM_net]
  --> s : Fin L × Fin M → Fin 2
  --> ⊢ ∑ x, (net ⇑(sh1 L M) ⇑(sh2 L M) fun v => OO y (s v) (x v)) * peps L M a x = peps L M (grow y a) s
  exact net_dot _ _ (fun v => OO y (s v)) fun _ => a

lemma OO_sq (y : ℝ) (s t) : Sq (OO y s t) :=
  ⟨fun _ _ _ _ => by unfold OO; congr 1; omega, fun _ _ _ _ => by unfold OO; congr 1; /-> ⊢ ↑s + ↑t + (↑x✝³ + ↑x✝² + (↑x✝¹ + ↑x✝)) = ↑s + ↑t + (↑x✝¹ + ↑x✝ + (↑x✝³ + ↑x✝²)) -/ omega⟩

lemma grow_sq (y : ℝ) {a : Fin 2 → α → α → α → α → ℝ} (h : ∀ s, Sq (a s)) (s) : Sq (grow y a s) :=
  Sq.dbl (OO_sq y s) h

variable {β : Type*} [Fintype β] [DecidableEq β] {a : Fin 2 → α → α → α → α → ℝ} {b : Fin 2 → β → β → β → β → ℝ}

/-- The improved bound per site from Temple's inequality on `n` sites, or `c` if that doesn't apply. -/
def improve (θ c a0 a1 a2 : ℝ) (n : ℕ) : ℝ :=
  let g := θ * c ^ n
  if 0 < a0 ∧ g * a0 < a1 then min c (root (tem a0 a1 a2 g) n) else c

theorem U3.improve {L M : ℕ} {c θ a0 a1 a2 : ℝ} (h : U3 y L M c) (hy : 0 < y) (θ0 : 0 < θ) (θ1 : θ ≤ 1)
    (hθ : y ^ 2 * (1 - θ) ^ 2 ≤ θ) (n0 : L * M ≠ 0) (hb : ∀ L M, TM y (sh L M) *ᵥ peps L M a = peps L M b)
    (h0 : Z2 (dbl a a) L M ≤ a0) (h1 : a1 ≤ Z2 (dbl a b) L M)
    (h2 : Z2 (dbl b b) L M ≤ a2) : U3 y L M (improve θ c a0 a1 a2 (L * M)) := by
  unfold MD.improve; dsimp only; split_ifs with hc
  swap; /-> hc : ¬(0 < a0 ∧ θ * c ^ (L * M) * a0 < a1)  ⊢ U3 y L M c -/ exact h
  --> hc : 0 < a0 ∧ θ * c ^ (L * M) * a0 < a1
  --> ⊢ U3 y L M (min c (root (tem a0 a1 a2 (θ * c ^ (L * M))) (L * M)))
  rw [tem_eq hc, min_def]; split_ifs; /-> h✝ : c ≤ root ((a2 - θ * c ^ (L * M) * a1) / (a1 - θ * c ^ (L * M) * a0)) (L * M)  ⊢ U3 y L M c -/ exact h
  --> h✝ : ¬c ≤ root ((a2 - θ * c ^ (L * M) * a1) / (a1 - θ * c ^ (L * M) * a0)) (L * M)
  --> ⊢ U3 y L M (root ((a2 - θ * c ^ (L * M) * a1) / (a1 - θ * c ^ (L * M) * a0)) (L * M))
  refine ⟨root_pos _ _, Mom.rad ⟨peps L M a, ?_⟩ (TM_sy y _) (TM_gap hy θ0 θ1 hθ _) θ0 (pow_pos h.1 _) h.2 hc.1 hc.2 (le_root _ n0)⟩
  --> ⊢ peps L M a ⬝ᵥ peps L M a ≤ a0 ∧ a1 ≤ peps L M a ⬝ᵥ TM y (sh L M) *ᵥ peps L M a ∧ TM y (sh L M) *ᵥ peps L M a ⬝ᵥ TM y (sh L M) *ᵥ peps L M a ≤ a2
  simp only [hb, peps_dot]; /-> ⊢ Z2 (dbl a a) L M ≤ a0 ∧ a1 ≤ Z2 (dbl a b) L M ∧ Z2 (dbl b b) L M ≤ a2 -/ exact ⟨h0, h1, h2⟩

lemma U3.crude {L M : ℕ} {c t : ℝ} (h : U3 y L M c) (hb : ∀ L M, TM y (sh L M) *ᵥ peps L M a = peps L M b)
    (h0 : Z2 (dbl a a) L M ≤ t) : Z2 (dbl b b) L M ≤ (c ^ (L * M)) ^ 2 * t := by
  have c0 := h.1
  --> c0 : 0 < c
  obtain ⟨e⟩ := (TM_sy y (sh L M)).eig
  --> e : Eig (TM y (sh L M))
  obtain ⟨w, hw, e0, -, e1⟩ := e.moments (TM_sy y _) (peps L M a)
  --> w : (Fin L × Fin M → Fin 2) → ℝ;  hw : ∀ (i : Fin L × Fin M → Fin 2), 0 ≤ w i
  --> e0 : peps L M a ⬝ᵥ peps L M a = ∑ i, w i
  --> e1 : TM y (sh L M) *ᵥ peps L M a ⬝ᵥ TM y (sh L M) *ᵥ peps L M a = ∑ i, e.val i ^ 2 * w i
  refine le_trans ?_ (mul_le_mul_of_nonneg_left h0 (sq_nonneg _))
  --> ⊢ Z2 (dbl b b) L M ≤ (c ^ (L * M)) ^ 2 * Z2 (dbl a a) L M
  rw [← peps_dot, ← peps_dot, ← hb, e0, e1, mul_sum]
  --> ⊢ ∑ i, e.val i ^ 2 * w i ≤ ∑ i, (c ^ (L * M)) ^ 2 * w i
  refine sum_le_sum fun i _ => mul_le_mul_of_nonneg_right ?_ (hw i)
  --> i : Fin L × Fin M → Fin 2;  x✝ : i ∈ univ  ⊢ e.val i ^ 2 ≤ (c ^ (L * M)) ^ 2
  rw [← sq_abs]; gcongr; /-> ⊢ |e.val i| ≤ c ^ (L * M) -/ exact (e.rad (by positivity)).1 h.2 i

theorem lower_three {p q : ℝ} (hb : ∀ L M, TM y (sh L M) *ᵥ peps L M a = peps L M b) (p0 : 0 < p) (q0 : 0 < q) (L0 : ℕ)
    (h0 : ∀ L, L0 < L → Even L → Z2 (dbl a a) L L ≤ p ^ (L * L))
    (h2 : ∀ L, L0 < L → Even L → q ^ (L * L) ≤ Z2 (dbl b b) L L) : Lower 3 (y ^ 2) √(q / p) := by
  refine ⟨by positivity, L0, fun L hL eL => ?_⟩
  --> L : ℕ;  hL : L0 < L;  eL : Even L  ⊢ √(q / p) ^ L ^ 3 ≤ ZG (y ^ 2) (tor 3 L) 0
  obtain ⟨k, hk⟩ := eL.two_dvd
  --> k : ℕ;  hk : L = 2 * k
  have := (TM_sy y (sh L L)).le_trace2 (peps L L a) (pow_pos q0 (L * L)) ((peps_dot _ _).trans_le (h0 L hL eL))
    (by rw [hb, peps_dot]; exact h2 L hL eL) k
  --> this : (q ^ (L * L) / p ^ (L * L)) ^ k ≤ (TM y (sh L L) ^ (2 * k)).trace
  rw [← hk, ← div_pow, ← pow_mul] at this
  --> this : (q / p) ^ (L * L * k) ≤ (TM y (sh L L) ^ L).trace
  rwa [tor_three y (by omega), show L ^ 3 = 2 * (L * L * k) by rw [hk]; ring, pow_mul, Real.sq_sqrt (by positivity)]

theorem lower_three_rayleigh {p q : ℝ} (hb : ∀ L M, TM y (sh L M) *ᵥ peps L M a = peps L M b) (p0 : 0 < p) (q0 : 0 < q) (L0 : ℕ)
    (h0 : ∀ L, L0 < L → Even L → Z2 (dbl a a) L L ≤ p ^ (L * L))
    (h1 : ∀ L, L0 < L → Even L → q ^ (L * L) ≤ Z2 (dbl a b) L L) : Lower 3 (y ^ 2) (q / p) := by
  refine ⟨by positivity, L0, fun L hL eL => ?_⟩
  --> L : ℕ;  hL : L0 < L;  eL : Even L  ⊢ (q / p) ^ L ^ 3 ≤ ZG (y ^ 2) (tor 3 L) 0
  have := (TM_sy y (sh L L)).le_trace (peps L L a) (pow_pos q0 (L * L)) ((peps_dot _ _).trans_le (h0 L hL eL))
    (by rw [hb, peps_dot]; exact h1 L hL eL) eL
  --> this : (q ^ (L * L) / p ^ (L * L)) ^ L ≤ (TM y (sh L L) ^ L).trace
  rw [← div_pow, ← pow_mul] at this
  --> this : (q / p) ^ (L * L * L) ≤ (TM y (sh L L) ^ L).trace
  rwa [tor_three y (by omega), pow_three']

lemma dot_le {u v : V → ℝ} {c t : ℝ} (hc : 0 < c) (h0 : u ⬝ᵥ u ≤ t) (h2 : v ⬝ᵥ v ≤ c ^ 2 * t) : u ⬝ᵥ v ≤ c * t := by
  have : 0 ≤ (c • u - v) ⬝ᵥ (c • u - v) := sum_nonneg fun _ _ => mul_self_nonneg _
  simp only [sub_dotProduct, dotProduct_sub, smul_dotProduct, dotProduct_smul, smul_eq_mul, dotProduct_comm v u] at this
  --> this : 0 ≤ c * (c * u ⬝ᵥ u - u ⬝ᵥ v) - (c * u ⬝ᵥ v - v ⬝ᵥ v)
  exact le_of_mul_le_mul_left (by linarith [mul_le_mul_of_nonneg_left h0 (sq_nonneg c)]) hc

lemma U3.of_trace {L M N : ℕ} {t : ℝ} (eN : Even N) (N0 : N ≠ 0) (n0 : L * M * N ≠ 0)
    (h : (TM y (sh L M) ^ N).trace ≤ t) : U3 y L M (root t (L * M * N)) := by
  obtain ⟨e⟩ := (TM_sy y (sh L M)).eig
  --> e : Eig (TM y (sh L M))
  have r0 := root_pos t (L * M * N)
  --> r0 : 0 < root t (L * M * N)
  refine ⟨r0, (e.rad (by positivity)).2 fun i => abs_le_of_sum eN N0 (by positivity) ?_ (mem_univ i)⟩
  --> i : Fin L × Fin M → Fin 2  ⊢ ∑ i, e.val i ^ N ≤ (root t (L * M * N) ^ (L * M)) ^ N
  rw [← e.trace, ← pow_mul]; /-> ⊢ (TM y (sh L M) ^ N).trace ≤ root t (L * M * N) ^ (L * M * N) -/ exact h.trans (le_root _ n0)

def four : (α × α) × α × α ≃ (Fin 4 → α) :=
  ⟨fun p => ![p.1.1, p.1.2, p.2.2, p.2.1], fun x => ((x 0, x 1), x 3, x 2), fun _ => rfl, fun _ => by funext j; /-> j : Fin (Nat.succ 3)  ⊢ (fun p => ![p.1.1, p.1.2, p.2.2, p.2.1]) ((fun x => ((x 0, x 1), x 3, x 2)) x✝) j = x✝ j -/ fin_cases j <;> rfl⟩

lemma cyc_four (f : Fin 4 → α → α → ℝ) :
    cyc 4 f = ∑ l, ∑ r, (∑ m, f 0 l m * f 1 m r) * ∑ m, f 2 r m * f 3 m l := by
  rw [cyc, ← four.sum_comp]; simp only [Fintype.sum_prod_type, sum_mul_sum, Fin.prod_univ_four]
  --> ⊢ ∑ x, ∑ y, ∑ x_1, ∑ y_1, f 0 (four ((x, y), x_1, y_1) 0) (four ((x, y), x_1, y_1) ((finRotate 4) 0)) * f 1 (four ((x, y), x_1, y_1) 1) (four ((x, y), x_1, y_1) ((finRotate 4) 1)) * f 2 (four ((x, y), x_1, y_1) 2) (four ((x, y), x_1, y_1) ((finRotate 4) 2)) * f 3 (four ((x, y), x_1, y_1) 3) (four ((x, y), x_1, y_1) ((finRotate 4) 3)) = ∑ x, ∑ x_1, ∑ i, ∑ j, f 0 x i * f 1 i x_1 * (f 2 x_1 j * f 3 j x)
  refine sum_congr rfl fun l _ => ?_
  --> l : α;  x✝ : l ∈ univ
  --> ⊢ ∑ y, ∑ x, ∑ y_1, f 0 (four ((l, y), x, y_1) 0) (four ((l, y), x, y_1) ((finRotate 4) 0)) * f 1 (four ((l, y), x, y_1) 1) (four ((l, y), x, y_1) ((finRotate 4) 1)) * f 2 (four ((l, y), x, y_1) 2) (four ((l, y), x, y_1) ((finRotate 4) 2)) * f 3 (four ((l, y), x, y_1) 3) (four ((l, y), x, y_1) ((finRotate 4) 3)) = ∑ x, ∑ i, ∑ j, f 0 l i * f 1 i x * (f 2 x j * f 3 j l)
  rw [sum_comm_cycle]; congr! 3; exact mul_assoc _ _ _

/-- A ring of sites. -/
def loop {L : ℕ} (y : ℝ) (l r u d : Fin L → Fin 2) : ℝ := cyc L fun i a b => OO y (u i) (d i) a b (l i) (r i)
lemma loop_ud {L : ℕ} (y : ℝ) (l r u d : Fin L → Fin 2) : loop y l r u d = loop y l r d u := by unfold loop OO; congr! 5; /-> x✝² : Fin L;  x✝¹ x✝ : Fin 2  ⊢ ↑(u x✝²) + ↑(d x✝²) + (↑x✝¹ + ↑x✝ + (↑(l x✝²) + ↑(r x✝²))) = ↑(d x✝²) + ↑(u x✝²) + (↑x✝¹ + ↑x✝ + (↑(l x✝²) + ↑(r x✝²))) -/ omega
lemma loop_lr {L : ℕ} (y : ℝ) (l r u d : Fin L → Fin 2) : loop y l r u d = loop y r l u d := by unfold loop OO; congr! 5; /-> x✝² : Fin L;  x✝¹ x✝ : Fin 2  ⊢ ↑(u x✝²) + ↑(d x✝²) + (↑x✝¹ + ↑x✝ + (↑(l x✝²) + ↑(r x✝²))) = ↑(u x✝²) + ↑(d x✝²) + (↑x✝¹ + ↑x✝ + (↑(r x✝²) + ↑(l x✝²))) -/ omega
def half (W : α → α → α → α → ℝ) (s i j : α × α) : ℝ := ∑ m, W s.1 m i.1 j.1 * W m s.2 i.2 j.2

lemma row_half {W : α → α → α → α → ℝ} (h : ∀ l r u d, W l r u d = W r l u d) {N : ℕ} (N0 : N ≠ 0) :
    (row 4 W ^ N).trace = (EE (half W) (half W) ^ N).trace := by
  refine trace_equiv four (fun p q => ?_) N0
  --> p q : (α × α) × α × α  ⊢ row 4 W (four p) (four q) = EE (half W) (half W) p q
  simp only [row, EE, of_apply, cyc_four, Fintype.sum_prod_type, half]
  --> ⊢ ∑ l, ∑ r, (∑ m, W l m (four p 0) (four q 0) * W m r (four p 1) (four q 1)) * ∑ m, W r m (four p 2) (four q 2) * W m l (four p 3) (four q 3) = ∑ x, ∑ x_1, (∑ x_2, W x x_2 p.1.1 q.1.1 * W x_2 x_1 p.1.2 q.1.2) * ∑ x_2, W x x_2 p.2.1 q.2.1 * W x_2 x_1 p.2.2 q.2.2
  refine sum_congr rfl fun l _ => sum_congr rfl fun r _ => congrArg₂ _ rfl (sum_congr rfl fun m _ => ?_)
  --> l : α;  x✝² : l ∈ univ;  r : α;  x✝¹ : r ∈ univ;  m : α;  x✝ : m ∈ univ
  --> ⊢ W r m (four p 2) (four q 2) * W m l (four p 3) (four q 3) = W l m p.2.1 q.2.1 * W m r p.2.2 q.2.2
  rw [mul_comm, h m l, h r m]; /-> ⊢ W l m (four p 3) (four q 3) * W m r (four p 2) (four q 2) = W l m p.2.1 q.2.1 * W m r p.2.2 q.2.2 -/ rfl

lemma tube_half (y : ℝ) {L N : ℕ} (N0 : N ≠ 0) : (TM y (sh L 4) ^ N).trace = (EE (half (loop (L := L) y)) (half (loop y)) ^ N).trace := by
  rw [← row_half (loop_lr y) N0]
  --> ⊢ (TM y (sh L 4) ^ N).trace = (row 4 (loop y) ^ N).trace
  refine trace_equiv ⟨fun x v => x v.2 v.1, fun x j i => x (i, j), fun _ => rfl, fun _ => rfl⟩ (fun p q => ?_) N0
  --> p q : Fin 4 → Fin L → Fin 2
  --> ⊢ TM y (sh L 4) ({ toFun := fun x v => x v.2 v.1, invFun := fun x j i => x (i, j), left_inv := ⋯, right_inv := ⋯ } p) ({ toFun := fun x v => x v.2 v.1, invFun := fun x j i => x (i, j), left_inv := ⋯, right_inv := ⋯ } q) = row 4 (loop y) p q
  simp only [TM_net, net_cyc, row, loop, of_apply, Equiv.coe_fn_mk]
end tori
end MD
end
/-! ## Inequalities for Frobenius norms -/
noncomputable section
namespace MD
open Finset Matrix
section frobenius
variable {l m n r γ γ' : Type*} [Fintype l] [Fintype m] [Fintype n] [Fintype r] [Fintype γ] [Fintype γ']
  [DecidableEq l] [DecidableEq m] [DecidableEq n] [DecidableEq r] [DecidableEq γ] [DecidableEq γ']

def fro (M : Matrix m n ℝ) : ℝ := ∑ i, ∑ j, M i j ^ 2
def ip (M N : Matrix m n ℝ) : ℝ := ∑ i, ∑ j, M i j * N i j
def nrm (M : Matrix m n ℝ) : ℝ := √(fro M)

lemma fro_nonneg (M : Matrix m n ℝ) : 0 ≤ fro M := by unfold fro; /-> ⊢ 0 ≤ ∑ i, ∑ j, M i j ^ 2 -/ positivity
lemma nrm_nonneg (M : Matrix m n ℝ) : 0 ≤ nrm M := Real.sqrt_nonneg _
lemma nrm_sq (M : Matrix m n ℝ) : nrm M ^ 2 = fro M := Real.sq_sqrt (fro_nonneg M)
lemma fro_ip (M : Matrix m n ℝ) : fro M = ip M M := by simp only [fro, ip, sq]
lemma ip_tr (M N : Matrix m n ℝ) : ip M N = (M * Nᵀ).trace := rfl
lemma fro_sub (M N : Matrix m n ℝ) (c : ℝ) : fro (M - c • N) = fro M - 2 * c * ip M N + c ^ 2 * fro N := by
  simp only [fro, ip, mul_sum, ← sum_sub_distrib, ← sum_add_distrib]; congr! 2; simp; /-> x✝¹ : m;  a✝¹ : x✝¹ ∈ univ;  x✝ : n;  a✝ : x✝ ∈ univ  ⊢ (M x✝¹ x✝ - c * N x✝¹ x✝) ^ 2 = M x✝¹ x✝ ^ 2 - 2 * c * (M x✝¹ x✝ * N x✝¹ x✝) + c ^ 2 * N x✝¹ x✝ ^ 2 -/ ring
section
open scoped Matrix.Norms.Frobenius
lemma nrm_eq (M : Matrix m n ℝ) : nrm M = ‖M‖ := by simp [frobenius_norm_def, nrm, fro, Real.sqrt_eq_rpow]
lemma nrm_add (M N : Matrix m n ℝ) : nrm (M + N) ≤ nrm M + nrm N := by simp only [nrm_eq]; /-> ⊢ ‖M + N‖ ≤ ‖M‖ + ‖N‖ -/ exact norm_add_le _ _
lemma nrm_mul (M : Matrix l m ℝ) (N : Matrix m n ℝ) : nrm (M * N) ≤ nrm M * nrm N := by
  simp only [nrm_eq]; /-> ⊢ ‖M * N‖ ≤ ‖M‖ * ‖N‖ -/ exact frobenius_norm_mul _ _
lemma nrm_tr (M : Matrix m n ℝ) : nrm Mᵀ = nrm M := by simp only [nrm_eq]; /-> ⊢ ‖Mᵀ‖ = ‖M‖ -/ exact frobenius_norm_transpose _
lemma nrm_comm (M N : Matrix m n ℝ) : nrm (M - N) = nrm (N - M) := by simp only [nrm_eq]; /-> ⊢ ‖M - N‖ = ‖N - M‖ -/ exact norm_sub_rev _ _
lemma nrm_smul (c : ℝ) (M : Matrix m n ℝ) : nrm (c • M) = |c| * nrm M := by simp only [nrm_eq]; /-> ⊢ ‖c • M‖ = |c| * ‖M‖ -/ exact norm_smul _ _
lemma nrm_diff (M N : Matrix m n ℝ) : |nrm M - nrm N| ≤ nrm (M - N) := by simp only [nrm_eq]; /-> ⊢ |‖M‖ - ‖N‖| ≤ ‖M - N‖ -/ exact abs_norm_sub_norm_le _ _
end
lemma nrm_tri (M N P : Matrix m n ℝ) : nrm (M - P) ≤ nrm (M - N) + nrm (N - P) := by
  simpa using nrm_add (M - N) (N - P)
lemma nrm_mul_le {M : Matrix l m ℝ} {N : Matrix m n ℝ} {a b : ℝ} (h : nrm M ≤ a) (g : nrm N ≤ b) : nrm (M * N) ≤ a * b :=
  (nrm_mul _ _).trans (mul_le_mul h g (nrm_nonneg _) ((nrm_nonneg _).trans h))
lemma ip_le (M N : Matrix m n ℝ) : ip M N ≤ nrm M * nrm N := by
  simp only [ip, nrm, fro, ← Fintype.sum_prod_type']; /-> ⊢ ∑ x, M x.1 x.2 * N x.1 x.2 ≤ √(∑ x, M x.1 x.2 ^ 2) * √(∑ x, N x.1 x.2 ^ 2) -/ exact Real.sum_mul_le_sqrt_mul_sqrt _ _ _
lemma ip_gram (M : Matrix n l ℝ) (N : Matrix n m ℝ) : ip (M * Mᵀ) (N * Nᵀ) = fro (Nᵀ * M) := by
  simp only [fro_ip, ip_tr, transpose_mul, transpose_transpose, Matrix.mul_assoc]
  --> ⊢ (M * (Mᵀ * (N * Nᵀ))).trace = (Nᵀ * (M * (Mᵀ * N))).trace
  rw [trace_mul_comm Nᵀ]; /-> ⊢ (M * (Mᵀ * (N * Nᵀ))).trace = (M * (Mᵀ * N) * Nᵀ).trace -/ simp only [Matrix.mul_assoc]
lemma fro_gram (M : Matrix n l ℝ) : fro (M * Mᵀ) = fro (Mᵀ * M) := by rw [fro_ip, ip_gram]

lemma pert_op {M N : Matrix m n ℝ} {d a : ℝ} (h : nrm (M - N) ≤ d) (g : nrm (N * (M - N)ᵀ) ≤ a * d) :
    nrm (M * Mᵀ - N * Nᵀ) ≤ d * (2 * a + d) := by
  have e : M * Mᵀ - N * Nᵀ = N * (M - N)ᵀ + (N * (M - N)ᵀ)ᵀ + (M - N) * (M - N)ᵀ := by
    simp only [transpose_mul, transpose_transpose, transpose_sub, Matrix.mul_sub, Matrix.sub_mul]; /-> ⊢ M * Mᵀ - N * Nᵀ = N * Mᵀ - N * Nᵀ + (M * Nᵀ - N * Nᵀ) + (M * Mᵀ - N * Mᵀ - (M * Nᵀ - N * Nᵀ)) -/ abel
  rw [e]; grw [nrm_add, nrm_add, nrm_tr, g, nrm_mul_le h ((nrm_tr _).trans_le h)]; /-> ⊢ a * d + a * d + d * d ≤ d * (2 * a + d) -/ linarith

lemma pert {M N : Matrix m n ℝ} {d : ℝ} (h : nrm (M - N) ≤ d) : nrm (M * Mᵀ - N * Nᵀ) ≤ d * (2 * nrm N + d) :=
  pert_op h (nrm_mul_le le_rfl ((nrm_tr _).trans_le h))

lemma fourth_le (M N : Matrix m n ℝ) {t : ℝ} (h : fro (N * Nᵀ) ≤ t) : fro (M * Mᵀ) ≤ (√√t + nrm (M - N)) ^ 4 := by
  have h0 : nrm (N * Nᵀ) ≤ √√t ^ 2 := by rw [Real.sq_sqrt (Real.sqrt_nonneg _)]; /-> ⊢ nrm (N * Nᵀ) ≤ √t -/ exact Real.sqrt_le_sqrt h
  have d0 := nrm_nonneg (M - N)
  --> d0 : 0 ≤ nrm (M - N)
  have h1 : nrm (N * (M - N)ᵀ) ≤ √√t * nrm (M - N) := by
    refine Real.sqrt_le_iff.2 ⟨by positivity, ?_⟩
    --> ⊢ fro (N * (M - N)ᵀ) ≤ (√√t * nrm (M - N)) ^ 2
    have := (ip_gram (M - N)ᵀ Nᵀ).ge.trans (ip_le _ _)
    --> this : fro (Nᵀᵀ * (M - N)ᵀ) ≤ nrm ((M - N)ᵀ * (M - N)ᵀᵀ) * nrm (Nᵀ * Nᵀᵀ)
    simp only [transpose_transpose] at this
    --> this : fro (N * (M - N)ᵀ) ≤ nrm ((M - N)ᵀ * (M - N)) * nrm (Nᵀ * N)
    rw [nrm, fro_gram] at h0
    --> h0 : √(fro (Nᵀ * N)) ≤ √√t ^ 2
    exact this.trans ((mul_le_mul (nrm_mul_le (nrm_tr _).le le_rfl) h0 (nrm_nonneg _) (by positivity)).trans_eq (by ring))
  have h2 := (le_abs_self _).trans ((nrm_diff _ _).trans (pert_op le_rfl h1))
  --> h2 : nrm (M * Mᵀ) - nrm (N * Nᵀ) ≤ nrm (M - N) * (2 * √√t + nrm (M - N))
  rw [← nrm_sq, show (√√t + nrm (M - N)) ^ 4 = ((√√t + nrm (M - N)) ^ 2) ^ 2 by ring]
  --> ⊢ nrm (M * Mᵀ) ^ 2 ≤ ((√√t + nrm (M - N)) ^ 2) ^ 2
  exact pow_le_pow_left₀ (nrm_nonneg _) (by linarith) 2

/-- What a contraction `Z` misses of a Gram matrix is positive, so its trace bounds it. -/
lemma missed (Q : Matrix m n ℝ) (Z : Matrix n r ℝ) (h : ∀ x : r → ℝ, 0 ≤ x ⬝ᵥ (1 - Zᵀ * Z) *ᵥ x) :
    nrm (Q * Qᵀ - (Q * Z) * (Q * Z)ᵀ) ≤ fro Q - fro (Q * Z) := by
  have h1 : ∀ u : n → ℝ, (u ᵥ* Z) ⬝ᵥ (u ᵥ* Z) ≤ u ⬝ᵥ u := fun u => by
    --> u : n → ℝ  ⊢ u ᵥ* Z ⬝ᵥ u ᵥ* Z ≤ u ⬝ᵥ u
    have a := h (u ᵥ* Z)
    --> a : 0 ≤ u ᵥ* Z ⬝ᵥ (1 - Zᵀ * Z) *ᵥ u ᵥ* Z
    have b : 0 ≤ (u - Z *ᵥ (u ᵥ* Z)) ⬝ᵥ (u - Z *ᵥ (u ᵥ* Z)) := sum_nonneg fun _ _ => mul_self_nonneg _
    rw [sub_mulVec, one_mulVec, dotProduct_sub, ← mulVec_mulVec, dotProduct_mulVec, vecMul_transpose] at a
    --> a : 0 ≤ u ᵥ* Z ⬝ᵥ u ᵥ* Z - Z *ᵥ u ᵥ* Z ⬝ᵥ Z *ᵥ u ᵥ* Z
    rw [sub_dotProduct, dotProduct_sub, dotProduct_sub, dotProduct_comm (Z *ᵥ _) u, dotProduct_mulVec u] at b
    --> b : 0 ≤ u ⬝ᵥ u - u ᵥ* Z ⬝ᵥ u ᵥ* Z - (u ᵥ* Z ⬝ᵥ u ᵥ* Z - Z *ᵥ u ᵥ* Z ⬝ᵥ Z *ᵥ u ᵥ* Z)
    linarith
  set G := Q * Qᵀ - (Q * Z) * (Q * Z)ᵀ with hG
  --> ⊢ nrm G ≤ fro Q - fro (Q * Z)
  have sy : Sy G := fun a b => by
    --> a b : m  ⊢ G a b = G b a
    rw [hG]; generalize Q * Z = N; /-> N : Matrix m r ℝ  ⊢ (Q * Qᵀ - N * Nᵀ) a b = (Q * Qᵀ - N * Nᵀ) b a -/ simp [Matrix.mul_apply, mul_comm]
  obtain ⟨e⟩ := sy.eig
  --> e : Eig G
  have h2 : ∀ i, 0 ≤ e.val i := fun i => by
    --> i : m  ⊢ 0 ≤ e.val i
    have : e.vec i ⬝ᵥ G *ᵥ e.vec i = e.val i := by simpa [e.orth] using e.mom 1 (e.vec i)
    rw [← this]; generalize e.vec i = x
    --> x : m → ℝ  ⊢ 0 ≤ x ⬝ᵥ G *ᵥ x
    rw [hG, sub_mulVec, dotProduct_sub, ← mulVec_mulVec, ← mulVec_mulVec, dotProduct_mulVec _ Q,
      dotProduct_mulVec _ (Q * Z), mulVec_transpose, mulVec_transpose, ← vecMul_vecMul]
    --> ⊢ 0 ≤ x ᵥ* Q ⬝ᵥ x ᵥ* Q - x ᵥ* Q ᵥ* Z ⬝ᵥ x ᵥ* Q ᵥ* Z
    exact sub_nonneg.2 (h1 _)
  have h3 : fro Q - fro (Q * Z) = ∑ i, e.val i := by
    rw [fro_ip, fro_ip, ip_tr, ip_tr, ← trace_sub, ← hG]; /-> ⊢ G.trace = ∑ i, e.val i -/ simpa using e.trace 1
  have h4 : fro G = ∑ i, e.val i ^ 2 := by
    rw [← e.trace, fro_ip, ip_tr, sq, show Gᵀ = G from Matrix.ext fun a b => sy b a]
  rw [h3, nrm, h4]
  --> ⊢ √(∑ i, e.val i ^ 2) ≤ ∑ i, e.val i
  exact Real.sqrt_le_iff.2 ⟨sum_nonneg fun i _ => h2 i, sum_sq_le_sq_sum_of_nonneg fun i _ => h2 i⟩

lemma residual_le {Q Q' : Matrix n n ℝ} {Y Y' : Matrix n m ℝ} {X N : Matrix n r ℝ} {R : Matrix r r ℝ} {dQ dN dR μ : ℝ}
    (hμ : 0 ≤ μ) (hQ : nrm (Q - Q') ≤ dQ) (hN : nrm (Q' * X - N) ≤ dN) (hR : dR = dN * (1 + nrm (R - 1)))
    (h : ∀ x : r → ℝ, 0 ≤ x ⬝ᵥ (1 - (X * R)ᵀ * (X * R)) *ᵥ x) :
    nrm (Q * Qᵀ - μ • (Y * Yᵀ)) ≤ dQ * (2 * nrm Q' + dQ) + (nrm Q' ^ 2 - nrm (N * R) ^ 2) + dR * (4 * nrm (N * R) + dR) +
      √|fro ((N * R)ᵀ * (N * R)) - 2 * μ * fro (Y'ᵀ * (N * R)) + μ ^ 2 * fro (Y'ᵀ * Y')| +
      μ * (nrm (Y - Y') * (2 * nrm Y + nrm (Y - Y'))) := by
  have h1 : nrm (Q' * (X * R) - N * R) ≤ dR := by
    rw [show Q' * (X * R) - N * R = (Q' * X - N) + (Q' * X - N) * (R - 1) by
      simp only [Matrix.mul_sub, Matrix.sub_mul, Matrix.mul_one, Matrix.mul_assoc]; /-> ⊢ Q' * (X * R) - N * R = Q' * X - N + (Q' * (X * R) - N * R - (Q' * X - N)) -/ abel]
    --> ⊢ nrm (Q' * X - N + (Q' * X - N) * (R - 1)) ≤ dR
    grw [nrm_add, nrm_mul_le hN le_rfl]; /-> ⊢ nrm (Q' * X - N) + dN * nrm (R - 1) ≤ dR -/ linarith
  have h2 := missed Q' (X * R) h
  --> h2 : nrm (Q' * Q'ᵀ - Q' * (X * R) * (Q' * (X * R))ᵀ) ≤ fro Q' - fro (Q' * (X * R))
  rw [← fro_gram, ← fro_gram, ← ip_gram, ← fro_sub, abs_of_nonneg (fro_nonneg _), ← nrm]
  --> ⊢ nrm (Q * Qᵀ - μ • (Y * Yᵀ)) ≤ … + nrm (N * R * (N * R)ᵀ - μ • (Y' * Y'ᵀ)) + …
  generalize Q' * (X * R) = N0 at *; generalize N * R = N1 at *
  --> N0 : Matrix n r ℝ;  h2 : nrm (Q' * Q'ᵀ - N0 * N0ᵀ) ≤ fro Q' - fro N0;  N1 : Matrix n r ℝ
  --> h1 : nrm (N0 - N1) ≤ dR
  --> ⊢ nrm (Q * Qᵀ - μ • (Y * Yᵀ)) ≤ dQ * (2 * nrm Q' + dQ) + (nrm Q' ^ 2 - nrm N1 ^ 2) + dR * (4 * nrm N1 + dR) + nrm (N1 * N1ᵀ - μ • (Y' * Y'ᵀ)) + …
  have h3 : nrm (μ • (Y' * Y'ᵀ) - μ • (Y * Yᵀ)) ≤ μ * (nrm (Y - Y') * (2 * nrm Y + nrm (Y - Y'))) := by
    rw [← smul_sub, nrm_smul, abs_of_nonneg hμ]; /-> ⊢ μ * nrm (Y' * Y'ᵀ - Y * Yᵀ) ≤ μ * (nrm (Y - Y') * (2 * nrm Y + nrm (Y - Y'))) -/ exact mul_le_mul_of_nonneg_left (pert (nrm_comm _ _).le) hμ
  have h4 := (abs_le.1 ((nrm_diff _ _).trans h1)).1
  --> h4 : -dR ≤ nrm N0 - nrm N1
  have h5 : nrm N1 ^ 2 - 2 * nrm N1 * dR ≤ nrm N0 ^ 2 := by nlinarith [sq_nonneg (nrm N0 - nrm N1), nrm_nonneg N1]
  rw [← nrm_sq, ← nrm_sq] at h2
  --> h2 : nrm (Q' * Q'ᵀ - N0 * N0ᵀ) ≤ nrm Q' ^ 2 - nrm N0 ^ 2
  linarith [pert hQ, pert h1, nrm_tri (Q * Qᵀ) (Q' * Q'ᵀ) (μ • (Y * Yᵀ)), nrm_tri (Q' * Q'ᵀ) (N0 * N0ᵀ) (μ • (Y * Yᵀ)),
    nrm_tri (N0 * N0ᵀ) (N1 * N1ᵀ) (μ • (Y * Yᵀ)), nrm_tri (N1 * N1ᵀ) (μ • (Y' * Y'ᵀ)) (μ • (Y * Yᵀ))]

lemma miss_le {Q Q' : Matrix n n ℝ} (Y P : Matrix n m ℝ) {X N : Matrix n r ℝ} (J : Matrix r m ℝ) {dQ dN : ℝ}
    (hQ : nrm (Q - Q') ≤ dQ) (hN : nrm (Q' * X - N) ≤ dN) :
    |nrm (Q * Y - P) - nrm (N * J - P)| ≤ dQ * nrm Y + nrm Q' * nrm (Y - X * J) + dN * nrm J := by
  refine (nrm_diff _ _).trans ?_
  --> ⊢ nrm (Q * Y - P - (N * J - P)) ≤ dQ * nrm Y + nrm Q' * nrm (Y - X * J) + dN * nrm J
  rw [show Q * Y - P - (N * J - P) = (Q - Q') * Y + Q' * (Y - X * J) + (Q' * X - N) * J by
    simp only [Matrix.mul_sub, Matrix.sub_mul, Matrix.mul_assoc]; /-> ⊢ Q * Y - P - (N * J - P) = Q * Y - Q' * Y + (Q' * Y - Q' * (X * J)) + (Q' * (X * J) - N * J) -/ abel]
  --> ⊢ nrm ((Q - Q') * Y + Q' * (Y - X * J) + (Q' * X - N) * J) ≤ dQ * nrm Y + nrm Q' * nrm (Y - X * J) + dN * nrm J
  grw [nrm_add, nrm_add, nrm_mul_le hN le_rfl, nrm_mul_le hQ le_rfl, nrm_mul Q']

lemma Sy.tr {T : Matrix n n ℝ} (h : Sy T) : Tᵀ = T := Matrix.ext fun a b => h b a
lemma Sy.trace2 {T : Matrix n n ℝ} (h : Sy T) : (T ^ 2).trace = fro T := by rw [fro_ip, ip_tr, h.tr, sq]
lemma Sy.trace4 {T : Matrix n n ℝ} (h : Sy T) : (T ^ 4).trace = fro (T * Tᵀ) := by
  simp only [fro_ip, ip_tr, transpose_mul, h.tr, pow_succ, pow_zero, one_mul, mul_assoc]

lemma Sy.trace8 {T : Matrix n n ℝ} (h : Sy T) : (T ^ 8).trace = fro (T * Tᵀ * (T * Tᵀ)ᵀ) := by
  simp only [fro_ip, ip_tr, transpose_mul, h.tr, pow_succ, pow_zero, one_mul, mul_assoc]

lemma ip_EE (F : γ → n → n → ℝ) (G : γ' → n → n → ℝ) :
    ip (EE F F) (EE G G) = ∑ s, ∑ t, (∑ i, ∑ j, F s i j * G t i j) ^ 2 := by
  have := ip_gram (.of fun (p : n × n) t => G t p.1 p.2) (.of fun (p : n × n) s => F s p.1 p.2)
  --> this : ip ((of fun p t => G t p.1 p.2) * (of fun p t => G t p.1 p.2)ᵀ) ((of fun p s => F s p.1 p.2) * (of fun p s => F s p.1 p.2)ᵀ) = fro ((of fun p s => F s p.1 p.2)ᵀ * of fun p t => G t p.1 p.2)
  simp only [ip, fro, EE, Matrix.mul_apply, of_apply, transpose_apply, Fintype.sum_prod_type] at this ⊢
  --> this : ∑ x, ∑ x_1, ∑ x_2, ∑ x_3, (∑ x_4, G x_4 x x_1 * G x_4 x_2 x_3) * ∑ x_4, F x_4 x x_1 * F x_4 x_2 x_3 = ∑ x, ∑ x_1, (∑ x_2, ∑ x_3, F x x_2 x_3 * G x_1 x_2 x_3) ^ 2
  --> ⊢ ∑ x, ∑ x_1, ∑ x_2, ∑ x_3, (∑ x_4, F x_4 x x_2 * F x_4 x_1 x_3) * ∑ x_4, G x_4 x x_2 * G x_4 x_1 x_3 = …
  rw [← this]; refine sum_congr rfl fun i _ => ?_
  --> i : n;  x✝ : i ∈ univ
  --> ⊢ ∑ x, ∑ x_1, ∑ x_2, (∑ x_3, F x_3 i x_1 * F x_3 x x_2) * ∑ x_3, G x_3 i x_1 * G x_3 x x_2 = ∑ x, ∑ x_1, ∑ x_2, (∑ x_3, G x_3 i x * G x_3 x_1 x_2) * ∑ x_3, F x_3 i x * F x_3 x_1 x_2
  rw [sum_comm]; congr! 3; /-> a✝² : x✝² ∈ univ;  a✝¹ : x✝¹ ∈ univ;  a✝ : x✝ ∈ univ  ⊢ (∑ x, F x i x✝² * F x x✝¹ x✝) * ∑ x, G x i x✝² * G x x✝¹ x✝ = (∑ x, G x i x✝² * G x x✝¹ x✝) * ∑ x, F x i x✝² * F x x✝¹ x✝ -/ exact mul_comm _ _

lemma EE_sq (G : γ → n → n → ℝ) : EE G G * (EE G G)ᵀ =
    EE (fun (s : γ × γ) i k => ∑ j, G s.1 i j * G s.2 k j) (fun (s : γ × γ) i k => ∑ j, G s.1 i j * G s.2 k j) := by
  ext p q
  --> p q : n × n  ⊢ (EE G G * (EE G G)ᵀ) p q = EE … (fun s i k => ∑ j, G s.1 i j * G s.2 k j) p q
  simp only [EE, Matrix.mul_apply, of_apply, transpose_apply, sum_mul_sum, ← Fintype.sum_prod_type']
  --> ⊢ ∑ x, G x.2.1 p.1 x.1.1 * G x.2.1 p.2 x.1.2 * (G x.2.2 q.1 x.1.1 * G x.2.2 q.2 x.1.2) = ∑ x, G x.1.1 p.1 x.2.1 * G x.1.2 q.1 x.2.1 * (G x.1.1 p.2 x.2.2 * G x.1.2 q.2 x.2.2)
  exact Fintype.sum_equiv (.prodComm _ _) _ _ fun x => by simp only [Equiv.prodComm_apply, Prod.swap]; /-> x : (n × n) × γ × γ  ⊢ … = G x.2.1 p.1 x.1.1 * G x.2.2 q.1 x.1.1 * (G x.2.1 p.2 x.1.2 * G x.2.2 q.2 x.1.2) -/ ring

lemma EE_fourth {F : γ → n → n → ℝ} (h : SyF F) (G : γ' → n → n → ℝ) {t : ℝ}
    (ht : ∑ s, ∑ u, ∑ t, ∑ v, (∑ i, ∑ k, (∑ j, G s i j * G t k j) * ∑ j, G u i j * G v k j) ^ 2 ≤ t) :
    (EE F F ^ 4).trace ≤ (√√t + √|ip (EE F F) (EE F F) - 2 * ip (EE F F) (EE G G) + ip (EE G G) (EE G G)|) ^ 4 := by
  have := fro_sub (EE F F) (EE G G) 1
  --> this : fro (EE F F - 1 • EE G G) = fro (EE F F) - 2 * 1 * ip (EE F F) (EE G G) + 1 ^ 2 * fro (EE G G)
  simp only [one_smul, mul_one, one_pow, one_mul] at this
  --> this : fro (EE F F - EE G G) = fro (EE F F) - 2 * ip (EE F F) (EE G G) + fro (EE G G)
  rw [(h.EE h).trace4, ← fro_ip, ← fro_ip, ← this, abs_of_nonneg (fro_nonneg _)]
  --> ⊢ fro (EE F F * (EE F F)ᵀ) ≤ (√√t + √(fro (EE F F - EE G G))) ^ 4
  refine fourth_le _ _ (le_of_eq_of_le ?_ ht)
  --> ⊢ fro (EE G G * (EE G G)ᵀ) = ∑ s, ∑ u, ∑ t, ∑ v, (∑ i, ∑ k, (∑ j, G s i j * G t k j) * ∑ j, G u i j * G v k j) ^ 2
  rw [EE_sq, fro_ip, ip_EE]; simp only [Fintype.sum_prod_type]
  --> ⊢ ∑ x, ∑ x_1, ∑ x_2, ∑ x_3, (∑ x_4, ∑ x_5, (∑ x_6, G x x_4 x_6 * G x_1 x_5 x_6) * ∑ x, G x_2 x_4 x * G x_3 x_5 x) ^ 2 = …
  exact sum_congr rfl fun _ _ => sum_comm

def vc (X : Matrix m n ℝ) : m × n → ℝ := fun p => X p.1 p.2
lemma vc_dot (X Y : Matrix m n ℝ) : vc X ⬝ᵥ vc Y = ip X Y := Fintype.sum_prod_type _

/-- Each matrix of the family times `Y`, side by side. -/
def fan (F : γ → n → n → ℝ) (Y : Matrix n r ℝ) : Matrix n (γ × r) ℝ := .of fun i p => ∑ j, F p.1 i j * Y j p.2

lemma EE_vc (F : γ → m → m → ℝ) (G : γ → n → n → ℝ) (X : Matrix m r ℝ) (Y : Matrix n r ℝ) :
    EE F G *ᵥ vc (X * Yᵀ) = vc (fan F X * (fan G Y)ᵀ) := by
  ext p
  --> p : m × n  ⊢ (EE F G *ᵥ vc (X * Yᵀ)) p = vc (fan F X * (fan G Y)ᵀ) p
  simp only [EE, vc, fan, mulVec, dotProduct, Matrix.mul_apply, of_apply, transpose_apply, sum_mul_sum, ← Fintype.sum_prod_type']
  --> ⊢ ∑ x, F x.2.1 p.1 x.1.1 * G x.2.1 p.2 x.1.2 * (X x.1.1 x.2.2 * Y x.1.2 x.2.2) = ∑ x, F x.1.1 p.1 x.2.1 * X x.2.1 x.1.2 * (G x.1.1 p.2 x.2.2 * Y x.2.2 x.1.2)
  exact Fintype.sum_equiv (.prodComm _ _) _ _ fun x => by simp only [Equiv.prodComm_apply, Prod.swap]; /-> x : (m × n) × γ × r  ⊢ … = F x.2.1 p.1 x.1.1 * X x.1.1 x.2.2 * (G x.2.1 p.2 x.1.2 * Y x.1.2 x.2.2) -/ ring

/-- The edge tensor times the corner weights. -/
def edge (A : γ → n → n → ℝ) (c : n → ℝ) : Matrix (γ × n) n ℝ := .of fun p k => c p.2 * A p.1 p.2 k

lemma fan_diag {A : γ → n → n → ℝ} (h : SyF A) (c : n → ℝ) : fan A (diagonal c) = (edge A c)ᵀ := by
  ext i p; /-> i : n;  p : γ × n  ⊢ fan A (diagonal c) i p = (edge A c)ᵀ i p -/ simp [fan, edge, diagonal_apply, h p.1 i, mul_comm]

lemma mom_zero {A : γ → n → n → ℝ} (h : SyF A) (c : n → ℝ) :
    Mom (EE A A) (∑ i, c i ^ 2 * c i ^ 2) (fro (edge A c * diagonal c)) (fro ((edge A c)ᵀ * edge A c)) := by
  refine ⟨vc (diagonal c * (diagonal c)ᵀ), ?_⟩
  --> ⊢ vc (diagonal c * (diagonal c)ᵀ) ⬝ᵥ vc (diagonal c * (diagonal c)ᵀ) ≤ ∑ i, c i ^ 2 * c i ^ 2 ∧ fro (edge A c * diagonal c) ≤ vc (diagonal c * (diagonal c)ᵀ) ⬝ᵥ EE A A *ᵥ vc (diagonal c * (diagonal c)ᵀ) ∧ EE A A *ᵥ vc (diagonal c * (diagonal c)ᵀ) ⬝ᵥ EE A A *ᵥ vc (diagonal c * (diagonal c)ᵀ) ≤ fro ((edge A c)ᵀ * edge A c)
  simp only [EE_vc, vc_dot, fan_diag h]
  --> ⊢ ip (diagonal c * (diagonal c)ᵀ) (diagonal c * (diagonal c)ᵀ) ≤ ∑ i, c i ^ 2 * c i ^ 2 ∧ fro (edge A c * diagonal c) ≤ ip (diagonal c * (diagonal c)ᵀ) ((edge A c)ᵀ * (edge A c)ᵀᵀ) ∧ ip ((edge A c)ᵀ * (edge A c)ᵀᵀ) ((edge A c)ᵀ * (edge A c)ᵀᵀ) ≤ fro ((edge A c)ᵀ * edge A c)
  refine ⟨?_, ?_, ?_⟩
  --> ⊢ ip (diagonal c * (diagonal c)ᵀ) (diagonal c * (diagonal c)ᵀ) ≤ ∑ i, c i ^ 2 * c i ^ 2
  · simp [ip, diagonal_apply, sq]
  --> ⊢ fro (edge A c * diagonal c) ≤ ip (diagonal c * (diagonal c)ᵀ) ((edge A c)ᵀ * (edge A c)ᵀᵀ)
  · rw [ip_gram, transpose_transpose]
  --> ⊢ ip ((edge A c)ᵀ * (edge A c)ᵀᵀ) ((edge A c)ᵀ * (edge A c)ᵀᵀ) ≤ fro ((edge A c)ᵀ * edge A c)
  · rw [← fro_ip, transpose_transpose]

lemma mom_one {A : γ → n → n → ℝ} {W : γ → γ → γ → γ → ℝ} (h : SyF A) (hW : Sq W) (c : n → ℝ) {z : ℝ} (z0 : 0 < z)
    (hz : z ≤ ip (fan (act W A) (edge A c) * edge A c) (edge A c * diagonal c)) {L : ℕ} (eL : Even L) :
    (z / fro (edge A c * diagonal c)) ^ L ≤ (EE A (act W A) ^ L).trace := by
  refine (h.EE (hW.act h)).le_trace (vc (diagonal c * (edge A c)ᵀ)) z0 ?_ (hz.trans_eq ?_) eL
  --> ⊢ vc (diagonal c * (edge A c)ᵀ) ⬝ᵥ vc (diagonal c * (edge A c)ᵀ) ≤ fro (edge A c * diagonal c)
  · rw [vc_dot, ← fro_ip, ← nrm_sq, ← nrm_tr, nrm_sq]; /-> ⊢ fro (diagonal c * (edge A c)ᵀ)ᵀ ≤ fro (edge A c * diagonal c) -/ simp
  --> ⊢ ip (fan (act W A) (edge A c) * edge A c) (edge A c * diagonal c) = vc (diagonal c * (edge A c)ᵀ) ⬝ᵥ EE A (act W A) *ᵥ vc (diagonal c * (edge A c)ᵀ)
  · rw [EE_vc, vc_dot, fan_diag h, ip_tr, ip_tr, trace_mul_comm]; /-> ⊢ ((edge A c * diagonal c)ᵀ * …).trace = (diagonal c * (edge A c)ᵀ * ((edge A c)ᵀ * (fan (act W A) (edge A c))ᵀ)ᵀ).trace -/ simp

lemma mom_two {B : γ → γ × n → γ × n → ℝ} {Y P : Matrix (γ × n) n ℝ} (h : Sy (fan B Y)) {μ ν z ez r er res : ℝ}
    (hμ : 0 ≤ μ) (hν : 0 ≤ ν) (hz : |ip (fan B Y * Y) P - z| ≤ ez) (r0 : 0 ≤ r) (hr : |nrm (fan B Y * Y - ν • P) - r| ≤ er)
    (hres : nrm (fan B Y * (fan B Y)ᵀ - μ • (Y * Yᵀ)) ≤ res) :
    Mom (EE B B) (fro (Yᵀ * Y)) (r ^ 2 - 2 * r * er + 2 * ν * (z - ez) - ν ^ 2 * fro P)
      (res ^ 2 + 2 * μ * ((r + er) ^ 2 + 2 * ν * (z + ez) - ν ^ 2 * fro P) - μ ^ 2 * fro (Yᵀ * Y)) := by
  refine ⟨vc (Y * Yᵀ), ?_⟩
  --> ⊢ vc (Y * Yᵀ) ⬝ᵥ vc (Y * Yᵀ) ≤ fro (Yᵀ * Y) ∧ … - ν ^ 2 * fro P ≤ vc (Y * Yᵀ) ⬝ᵥ EE B B *ᵥ vc (Y * Yᵀ) ∧ EE B B *ᵥ vc (Y * Yᵀ) ⬝ᵥ EE B B *ᵥ vc (Y * Yᵀ) ≤ … - μ ^ 2 * fro (Yᵀ * Y)
  simp only [EE_vc, vc_dot]
  --> ⊢ ip (Y * Yᵀ) (Y * Yᵀ) ≤ fro (Yᵀ * Y) ∧ … ≤ ip (Y * Yᵀ) (fan B Y * (fan B Y)ᵀ) ∧ ip (fan B Y * (fan B Y)ᵀ) (fan B Y * (fan B Y)ᵀ) ≤ …
  generalize fan B Y = Q at *
  --> Q : Matrix (γ × n) (γ × n) ℝ;  h : Sy Q;  hz : |ip (Q * Y) P - z| ≤ ez
  --> hr : |nrm (Q * Y - ν • P) - r| ≤ er;  hres : nrm (Q * Qᵀ - μ • (Y * Yᵀ)) ≤ res
  --> ⊢ ip (Y * Yᵀ) (Y * Yᵀ) ≤ fro (Yᵀ * Y) ∧ … ≤ ip (Y * Yᵀ) (Q * Qᵀ) ∧ ip (Q * Qᵀ) (Q * Qᵀ) ≤ …
  have h1 := fro_sub (Q * Y) P ν
  --> h1 : fro (Q * Y - ν • P) = fro (Q * Y) - 2 * ν * ip (Q * Y) P + ν ^ 2 * fro P
  have h2 := pow_le_pow_left₀ (nrm_nonneg _) hres 2
  --> h2 : nrm (Q * Qᵀ - μ • (Y * Yᵀ)) ^ 2 ≤ res ^ 2
  have h3 : ip (Q * Qᵀ) (Y * Yᵀ) = fro (Q * Y) := by rw [ip_gram, ← nrm_sq, ← nrm_tr, nrm_sq]; /-> ⊢ fro (Yᵀ * Q)ᵀ = fro (Q * Y) -/ simp [h.tr]
  rw [nrm_sq, fro_sub, h3, fro_gram Y] at h2
  --> h2 : fro (Q * Qᵀ) - 2 * μ * fro (Q * Y) + μ ^ 2 * fro (Yᵀ * Y) ≤ res ^ 2
  rw [← nrm_sq (_ - _)] at h1
  --> h1 : nrm (Q * Y - ν • P) ^ 2 = fro (Q * Y) - 2 * ν * ip (Q * Y) P + ν ^ 2 * fro P
  rw [← fro_ip, ← fro_ip, fro_gram Y, ip_gram]; nth_rw 1 [h.tr]
  --> ⊢ fro (Yᵀ * Y) ≤ fro (Yᵀ * Y) ∧ … ≤ fro (Q * Y) ∧ fro (Q * Qᵀ) ≤ …
  rw [abs_le] at hz hr
  --> hz : -ez ≤ ip (Q * Y) P - z ∧ ip (Q * Y) P - z ≤ ez
  --> hr : -er ≤ nrm (Q * Y - ν • P) - r ∧ nrm (Q * Y - ν • P) - r ≤ er
  have h4 := pow_le_pow_left₀ (nrm_nonneg _) (show nrm (Q * Y - ν • P) ≤ r + er by linarith) 2
  --> h4 : nrm (Q * Y - ν • P) ^ 2 ≤ (r + er) ^ 2
  refine ⟨le_rfl, ?_, ?_⟩
  --> ⊢ r ^ 2 - 2 * r * er + 2 * ν * (z - ez) - ν ^ 2 * fro P ≤ fro (Q * Y)
  · linarith [sq_nonneg (nrm (Q * Y - ν • P) - r), mul_le_mul_of_nonneg_left hz.1 hν, mul_le_mul_of_nonneg_left hr.1 r0]
  --> ⊢ fro (Q * Qᵀ) ≤ res ^ 2 + 2 * μ * ((r + er) ^ 2 + 2 * ν * (z + ez) - ν ^ 2 * fro P) - μ ^ 2 * fro (Yᵀ * Y)
  · have : fro (Q * Y) ≤ (r + er) ^ 2 + 2 * ν * (z + ez) - ν ^ 2 * fro P := by linarith [mul_le_mul_of_nonneg_left hz.2 hν]
    linarith [mul_le_mul_of_nonneg_left this hμ]

lemma corner_apply {A : γ → n → n → ℝ} (W : γ → γ → γ → γ → ℝ) (h : SyF A) (c : n → ℝ) (p q : γ × n) :
    fan (act W A) (edge A c) p q = ∑ u, ∑ r, W p.1 r q.1 u * ∑ j, A u p.2 j * (A r q.2 j * c j) := by
  simp only [fan, act, edge, of_apply, Fintype.sum_prod_type, sum_mul, mul_sum]
  --> ⊢ ∑ x, ∑ x_1, ∑ x_2, W p.1 x q.1 x_2 * A x_2 p.2 x_1 * (c x_1 * A x x_1 q.2) = ∑ x, ∑ x_1, ∑ i, W p.1 x_1 q.1 x * (A x p.2 i * (A x_1 q.2 i * c i))
  rw [sum_comm_cycle]; congr! 3 with u _ r _ j; rw [h r j]; /-> u : γ;  a✝² : u ∈ univ;  r : γ;  a✝¹ : r ∈ univ;  j : n;  a✝ : j ∈ univ  ⊢ W p.1 r q.1 u * A u p.2 j * (c j * A r q.2 j) = W p.1 r q.1 u * (A u p.2 j * (A r q.2 j * c j)) -/ ring

lemma corner_sy {A : γ → n → n → ℝ} {W : γ → γ → γ → γ → ℝ} (h : SyF A) (hW : Sq W) (c : n → ℝ) :
    Sy (fan (act W A) (edge A c)) := fun p q => by
  --> ⊢ fan (act W A) (edge A c) p q = fan (act W A) (edge A c) q p
  rw [corner_apply W h, corner_apply W h, sum_comm]; congr! 3
  --> x✝¹ : γ;  a✝¹ : x✝¹ ∈ univ;  x✝ : γ;  a✝ : x✝ ∈ univ  ⊢ W p.1 x✝¹ q.1 x✝ = W q.1 x✝ p.1 x✝¹
  · exact hW.dg ..
  --> x✝¹ : γ;  a✝¹ : x✝¹ ∈ univ;  x✝ : γ;  a✝ : x✝ ∈ univ
  --> ⊢ ∑ j, A x✝ p.2 j * (A x✝¹ q.2 j * c j) = ∑ j, A x✝¹ q.2 j * (A x✝ p.2 j * c j)
  · congr! 1; /-> a✝² : x✝² ∈ univ;  x✝ : n  ⊢ A x✝¹ p.2 x✝ * (A x✝² q.2 x✝ * c x✝) = A x✝² q.2 x✝ * (A x✝¹ p.2 x✝ * c x✝) -/ ring

lemma ip_corner (Q : Matrix m m ℝ) (Y : Matrix m n ℝ) (c : n → ℝ) :
    ip (Q * Y) (Y * diagonal c) = ∑ p, ∑ q, Q p q * ∑ j, Y p j * (Y q j * c j) := by
  simp only [ip, mul_diagonal]; simp only [Matrix.mul_apply, sum_mul, mul_sum]
  --> ⊢ ∑ x, ∑ x_1, ∑ i, Q x i * Y i x_1 * (Y x x_1 * c x_1) = ∑ x, ∑ x_1, ∑ i, Q x x_1 * (Y x i * (Y x_1 i * c i))
  refine sum_congr rfl fun p _ => ?_
  --> p : m;  x✝ : p ∈ univ
  --> ⊢ ∑ x, ∑ i, Q p i * Y i x * (Y p x * c x) = ∑ x, ∑ i, Q p x * (Y p i * (Y x i * c i))
  rw [sum_comm]; congr! 2; /-> a✝¹ : x✝¹ ∈ univ;  x✝ : n;  a✝ : x✝ ∈ univ  ⊢ Q p x✝¹ * Y x✝¹ x✝ * (Y p x✝ * c x✝) = Q p x✝¹ * (Y p x✝ * (Y x✝¹ x✝ * c x✝)) -/ ring
end frobenius
end MD
end
/-! ## Fixed-point arithmetic and sums over ranges -/
noncomputable section
namespace MD
open Finset Matrix Numerics
section fixed
variable {ι : Type*}

lemma ulp_eq : ulp = 1 / 18014398509481984 := rfl
lemma ulp_pos : 0 < ulp := by rw [ulp_eq]; positivity
lemma fval_eq (x : ℕ) : fval x = x * ulp - 1 := by rw [fval, ulp_eq]; /-> ⊢ ↑x / 18014398509481984 - 1 = ↑x * (1 / 18014398509481984) - 1 -/ ring
lemma fval_one : fval 18014398509481984 = 0 := by norm_num [fval]

lemma fmul_nat {x y : ℕ} (hx : x ≤ 36028797018963968) (hy : y ≤ 36028797018963968) :
    (fmul x y + (x + y)) * 18014398509481984 + frem x y = x * y + 54043195528445952 * 18014398509481984 ∧ frem x y ≤ 36028797018963968 := by
  have h1 : x * y = (x / 134217728) * (y / 134217728) * 18014398509481984 + ((x / 134217728) * (y % 134217728) + (x % 134217728) * (y / 134217728)) * 134217728 + (x % 134217728) * (y % 134217728) := by
    conv_lhs => rw [← Nat.div_add_mod x 134217728, ← Nat.div_add_mod y 134217728]
    --> ⊢ (134217728 * (x / 134217728) + x % 134217728) * (134217728 * (y / 134217728) + y % 134217728) = …
    ring
  have h2 : (x % 134217728) * (y % 134217728) ≤ 134217728 * 134217728 := Nat.mul_le_mul (by omega) (by omega)
  have h3 : (x + y) * 18014398509481984 ≤ x * y + 36028797018963968 * 18014398509481984 := by
    zify at hx hy ⊢
    --> hx : ↑x ≤ 36028797018963968;  hy : ↑y ≤ 36028797018963968
    --> ⊢ (↑x + ↑y) * 18014398509481984 ≤ ↑x * ↑y + 36028797018963968 * 18014398509481984
    nlinarith [mul_nonneg (sub_nonneg.2 hx) (sub_nonneg.2 hy), mul_nonneg (Int.natCast_nonneg x) (Int.natCast_nonneg y)]
  unfold fmul frem
  generalize (x / 134217728) * (y / 134217728) = a at *
  --> a : ℕ;  h1 : x * y = a * 18014398509481984 + … + x % 134217728 * (y % 134217728)  ⊢ (long)
  generalize (x / 134217728) * (y % 134217728) + (x % 134217728) * (y / 134217728) = b at *
  --> b : ℕ;  h1 : x * y = a * 18014398509481984 + b * 134217728 + x % 134217728 * (y % 134217728)
  --> ⊢ (a + b / 134217728 + 54043195528445952 - (x + y) + (x + y)) * 18014398509481984 + (b % 134217728 * 134217728 + x % 134217728 * (y % 134217728)) = … ∧ b % 134217728 * 134217728 + x % 134217728 * (y % 134217728) ≤ 36028797018963968
  generalize (x % 134217728) * (y % 134217728) = c at *
  --> c : ℕ;  h2 : c ≤ 134217728 * 134217728;  h1 : x * y = a * 18014398509481984 + b * 134217728 + c
  --> ⊢ … + (b % 134217728 * 134217728 + c) = … ∧ b % 134217728 * 134217728 + c ≤ 36028797018963968
  generalize x * y = d at *
  --> d : ℕ;  h3 : (x + y) * 18014398509481984 ≤ d + 36028797018963968 * 18014398509481984
  --> h1 : d = a * 18014398509481984 + b * 134217728 + c
  --> ⊢ (a + b / 134217728 + 54043195528445952 - (x + y) + (x + y)) * 18014398509481984 + (b % 134217728 * 134217728 + c) = d + 54043195528445952 * 18014398509481984 ∧ b % 134217728 * 134217728 + c ≤ 36028797018963968
  rw [Nat.sub_add_cancel (by omega)]; /-> ⊢ (a + b / 134217728 + 54043195528445952) * 18014398509481984 + (b % 134217728 * 134217728 + c) = … ∧ … -/ omega

lemma fmul_eq {x y : ℕ} (hx : x ≤ 36028797018963968) (hy : y ≤ 36028797018963968) : fval x * fval y = (fmul x y + frem x y * ulp) * ulp - 2 := by
  have := congrArg (Nat.cast : ℕ → ℝ) (fmul_nat hx hy).1
  --> this : ↑((fmul x y + (x + y)) * 18014398509481984 + frem x y) = ↑(x * y + 54043195528445952 * 18014398509481984)
  simp only [fval_eq, ulp_eq]; push_cast at this; /-> this : (↑(fmul x y) + (↑x + ↑y)) * 18014398509481984 + ↑(frem x y) = ↑x * ↑y + 973555660975280180349468061728768  ⊢ (↑x * (1 / 18014398509481984) - 1) * (↑y * (1 / 18014398509481984) - 1) = (↑(fmul x y) + ↑(frem x y) * (1 / 18014398509481984)) * (1 / 18014398509481984) - 2 -/ linarith

lemma fmul_err {x y : ℕ} (hx : x ≤ 36028797018963968) (hy : y ≤ 36028797018963968) : |fmul x y * ulp - 2 - fval x * fval y| ≤ 2 * ulp := by
  have h1 : (frem x y : ℝ) ≤ 36028797018963968 := by exact_mod_cast (fmul_nat hx hy).2
  have h2 : (0 : ℝ) ≤ frem x y := Nat.cast_nonneg _
  rw [fmul_eq hx hy, ulp_eq, abs_le]; /-> ⊢ -(2 * (1 / 18014398509481984)) ≤ ↑(fmul x y) * (1 / 18014398509481984) - 2 - ((↑(fmul x y) + ↑(frem x y) * (1 / 18014398509481984)) * (1 / 18014398509481984) - 2) ∧ ↑(fmul x y) * (1 / 18014398509481984) - 2 - ((↑(fmul x y) + ↑(frem x y) * (1 / 18014398509481984)) * (1 / 18014398509481984) - 2) ≤ 2 * (1 / 18014398509481984) -/ constructor <;> linarith

lemma fabs_eq (x : ℕ) : |fval x| = Numerics.fabs x * ulp := by
  rw [fval_eq, ulp_eq, Numerics.fabs]
  --> ⊢ |↑x * (1 / 18014398509481984) - 1| = ↑(x - 18014398509481984 + (18014398509481984 - x)) * (1 / 18014398509481984)
  rcases le_total x 18014398509481984 with h | h <;> rw [Nat.sub_eq_zero_of_le h] <;> have h' := (Nat.cast_le (α := ℝ)).2 h <;>
    push_cast [Nat.cast_sub h] at h' ⊢
  --> h : x ≤ 18014398509481984;  h' : ↑x ≤ 18014398509481984
  --> ⊢ |↑x * (1 / 18014398509481984) - 1| = (0 + (18014398509481984 - ↑x)) * (1 / 18014398509481984)
  · rw [abs_of_nonpos] <;> linarith
  --> h : 18014398509481984 ≤ x;  h' : 18014398509481984 ≤ ↑x
  --> ⊢ |↑x * (1 / 18014398509481984) - 1| = (↑x - 18014398509481984 + 0) * (1 / 18014398509481984)
  · rw [abs_of_nonneg] <;> linarith

lemma inside {x : ℕ} (h : Numerics.fabs x < 18014398509481984) : 0 < x ∧ x ≤ 36028797018963968 := by unfold Numerics.fabs at h; /-> h : x - 18014398509481984 + (18014398509481984 - x) < 18014398509481984 -/ omega
lemma fval_le {x : ℕ} (h : x ≤ 36028797018963968) : |fval x| ≤ 1 := by
  have h1 : (x : ℝ) ≤ 36028797018963968 := by exact_mod_cast h
  have h2 : (0 : ℝ) ≤ x := Nat.cast_nonneg _
  rw [fval, abs_le]; /-> ⊢ -1 ≤ ↑x / 18014398509481984 - 1 ∧ ↑x / 18014398509481984 - 1 ≤ 1 -/ constructor <;> linarith

lemma fexact_eq {n : ℕ} {x y : ℕ → ℕ} (hx : ∀ i < n, x i ≤ 36028797018963968) (hy : ∀ i < n, y i ≤ 36028797018963968) :
    fexact (∑ i ∈ range n, fmul (x i) (y i)) (∑ i ∈ range n, frem (x i) (y i)) n = ∑ i ∈ range n, fval (x i) * fval (y i) := by
  rw [sum_congr rfl fun i hi => fmul_eq (hx i (mem_range.1 hi)) (hy i (mem_range.1 hi))]
  --> ⊢ … = ∑ i ∈ range n, ((↑(fmul (x i) (y i)) + ↑(frem (x i) (y i)) * ulp) * ulp - 2)
  simp only [fexact, sum_sub_distrib, ← sum_mul, sum_add_distrib, sum_const, card_range, nsmul_eq_mul, ulp_eq]
  --> ⊢ (↑(∑ i ∈ range n, fmul (x i) (y i)) + ↑(∑ i ∈ range n, frem (x i) (y i)) * 55511151231257827021181583404541015625e-54) * 55511151231257827021181583404541015625e-54 - ↑(2 * n) = (∑ x_1 ∈ range n, ↑(fmul (x x_1) (y x_1)) + (∑ i ∈ range n, ↑(frem (x i) (y i))) * (1 / 18014398509481984)) * (1 / 18014398509481984) - ↑n * 2
  push_cast; /-> ⊢ (… + (∑ x_1 ∈ range n, ↑(frem (x x_1) (y x_1))) * 55511151231257827021181583404541015625e-54) * 55511151231257827021181583404541015625e-54 - 2 * ↑n = (∑ x_1 ∈ range n, ↑(fmul (x x_1) (y x_1)) + …) * (1 / 18014398509481984) - ↑n * 2 -/ ring

/-- The fixed-point number `x` is within `e` of `a`. -/
def Near (x : ℕ) (a e : ℝ) : Prop := x ≤ 36028797018963968 ∧ |fval x - a| ≤ e

lemma Near.mul {x y : ℕ} {a b e f : ℝ} (h : Near x a e) (g : Near y b f) :
    |fmul x y * ulp - 2 - a * b| ≤ 2 * ulp + e + |a| * f := by
  rw [show fmul x y * ulp - 2 - a * b = (fmul x y * ulp - 2 - fval x * fval y) + (fval x - a) * fval y + a * (fval y - b) by ring]
  --> ⊢ |↑(fmul x y) * ulp - 2 - fval x * fval y + (fval x - a) * fval y + a * (fval y - b)| ≤ 2 * ulp + e + |a| * f
  grw [abs_add_le, abs_add_le, fmul_err h.1 g.1, abs_mul, abs_mul, fval_le g.1, h.2, g.2, mul_one]

lemma Near.abs {x : ℕ} {a e : ℝ} (h : Near x a e) : |a| ≤ 1 + e := by
  have := abs_sub (fval x) (fval x - a); rw [sub_sub_cancel] at this; /-> this : |a| ≤ |fval x| + |fval x - a| -/ linarith [fval_le h.1, h.2]

lemma Near.mul' {x y : ℕ} {a b e f : ℝ} (h : Near x a e) (g : Near y b f) :
    |fmul x y * ulp - 2 - a * b| ≤ 2 * ulp + e + (1 + e) * f := by
  have := (abs_nonneg _).trans g.2
  --> this : 0 ≤ f
  grw [h.mul g, h.abs]

lemma sum_err {s : Finset ι} {a b e : ι → ℝ} (h : ∀ i ∈ s, |a i - b i| ≤ e i) :
    |∑ i ∈ s, a i - ∑ i ∈ s, b i| ≤ ∑ i ∈ s, e i := by
  rw [← sum_sub_distrib]; exact (abs_sum_le_sum_abs _ _).trans (sum_le_sum h)

lemma acc_err {n : ℕ} {t : ℕ → ℕ} {a e : ℕ → ℝ} (h : ∀ i < n, |t i * ulp - 2 - a i| ≤ e i) :
    |(∑ i ∈ range n, t i : ℕ) * ulp - 2 * n - ∑ i ∈ range n, a i| ≤ ∑ i ∈ range n, e i := by
  refine le_of_eq_of_le ?_ (sum_err fun i hi => h i (mem_range.1 hi))
  --> ⊢ … = |∑ i ∈ range n, (↑(t i) * ulp - 2) - ∑ i ∈ range n, a i|
  simp [sum_mul, mul_comm (2 : ℝ)]

lemma fend_near {t n : ℕ} {a e : ℝ} (h : Numerics.fabs (fend t n) < 18014398509481984) (g : |t * ulp - 2 * n - a| ≤ e) : Near (fend t n) a e := by
  refine ⟨(inside h).2, le_of_eq_of_le ?_ g⟩
  --> ⊢ |fval (fend t n) - a| = |↑t * ulp - 2 * ↑n - a|
  have := (inside h).1
  --> this : 0 < fend t n
  unfold fend at this ⊢
  --> this : 0 < t + 18014398509481984 - n * 36028797018963968
  --> ⊢ |fval (t + 18014398509481984 - n * 36028797018963968) - a| = |↑t * ulp - 2 * ↑n - a|
  rw [fval_eq, Nat.cast_sub (by omega), ulp_eq]; push_cast; congr 1; /-> ⊢ (↑t + 18014398509481984 - ↑n * 36028797018963968) * (1 / 18014398509481984) - 1 - a = ↑t * (1 / 18014398509481984) - 2 * ↑n - a -/ ring

lemma acc8_err {n : ℕ} {t : ℕ → ℕ} {a e : ℕ → ℝ} (h : ∀ i < n, |t i * ulp - 2 - a i| ≤ e i) :
    |(∑ i ∈ range n, t i / 8 : ℕ) * (8 * ulp) - 2 * n - ∑ i ∈ range n, a i| ≤ ∑ i ∈ range n, (e i + 8 * ulp) := by
  refine le_of_eq_of_le ?_ (acc_err (t := fun i => t i / 8 * 8) (a := a) fun i hi => ?_)
  --> ⊢ … = |↑(∑ i ∈ range n, t i / 8 * 8) * ulp - 2 * ↑n - ∑ i ∈ range n, a i|
  · rw [← sum_mul, Nat.cast_mul, mul_assoc, Nat.cast_ofNat]
  --> i : ℕ;  hi : i < n  ⊢ |↑(t i / 8 * 8) * ulp - 2 - a i| ≤ e i + 8 * ulp
  have h1 : ((t i / 8 * 8 : ℕ) : ℝ) ≤ t i := by norm_cast; /-> ⊢ t i / 8 * 8 ≤ t i -/ omega
  have h2 : (t i : ℝ) ≤ (t i / 8 * 8 : ℕ) + 8 := by norm_cast; /-> ⊢ t i ≤ t i / 8 * 8 + 8 -/ omega
  have h3 := h i hi
  --> h3 : |↑(t i) * ulp - 2 - a i| ≤ e i
  rw [abs_le, ulp_eq] at h3 ⊢; /-> h3 : -e i ≤ ↑(t i) * (1 / 18014398509481984) - 2 - a i ∧ ↑(t i) * (1 / 18014398509481984) - 2 - a i ≤ e i  ⊢ -(e i + 8 * (1 / 18014398509481984)) ≤ ↑(t i / 8 * 8) * (1 / 18014398509481984) - 2 - a i ∧ ↑(t i / 8 * 8) * (1 / 18014398509481984) - 2 - a i ≤ e i + 8 * (1 / 18014398509481984) -/ constructor <;> linarith [h3.1, h3.2]

lemma fend8_near {t n : ℕ} {a e : ℝ} (h : Numerics.fabs (fend8 t n) < 18014398509481984) (g : |t * (8 * ulp) - 2 * n - a| ≤ e) : Near (fend8 t n) a e := by
  rw [show fend8 t n = fend (t * 8) n by unfold fend8 fend; omega] at h ⊢
  --> h : fabs (fend (t * 8) n) < 18014398509481984  ⊢ Near (fend (t * 8) n) a e
  exact fend_near h (by rwa [Nat.cast_mul, mul_assoc, Nat.cast_ofNat])

lemma sum_tri (n : ℕ) {f : ℕ → ℕ → ℝ} (h : ∀ i < n, ∀ j < n, f i j = f j i) :
    ∑ i ∈ range n, ∑ j ∈ range n, f i j = ∑ i ∈ range n, (f i i + 2 * ∑ j ∈ range i, f i j) := by
  induction n with
  | zero => simp
  | succ n ih =>
    rw [sum_range_succ (fun i => f i i + _), ← ih fun i _ j _ => h i (by omega) j (by omega)]
    simp only [sum_range_succ, sum_add_distrib]
    rw [sum_congr rfl fun i hi => h i (by have := mem_range.1 hi; omega) n (by omega)]; ring

lemma sum_halves (n : ℕ) (f : ℕ → ℕ → ℝ) : ∑ i ∈ range n, ∑ k ∈ range n, f i k =
    ∑ i ∈ range n, ∑ k ∈ range (i + 0), f k i + ∑ i ∈ range n, ∑ k ∈ range (i + 1), f i k := by
  induction n with
  --> ⊢ ∑ i ∈ range 0, ∑ k ∈ range 0, f i k = ∑ i ∈ range 0, ∑ k ∈ range (i + 0), f k i + ∑ i ∈ range 0, ∑ k ∈ range (i + 1), f i k
  | zero => simp
  --> ih : ∑ i ∈ range n, ∑ k ∈ range n, f i k = ∑ i ∈ range n, ∑ k ∈ range (i + 0), f k i + ∑ i ∈ range n, ∑ k ∈ range (i + 1), f i k
  --> ⊢ ∑ i ∈ range (n + 1), ∑ k ∈ range (n + 1), f i k = ∑ i ∈ range (n + 1), ∑ k ∈ range (i + 0), f k i + ∑ i ∈ range (n + 1), ∑ k ∈ range (i + 1), f i k
  | succ n ih => simp only [sum_range_succ, sum_add_distrib, add_zero] at ih ⊢; /-> ih : ∑ i ∈ range n, ∑ k ∈ range n, f i k = ∑ x ∈ range n, ∑ x_1 ∈ range x, f x_1 x + (∑ x ∈ range n, ∑ k ∈ range x, f x k + ∑ x ∈ range n, f x x)  ⊢ ∑ x ∈ range n, ∑ k ∈ range n, f x k + ∑ k ∈ range n, f n k + (∑ x ∈ range n, f x n + f n n) = ∑ x ∈ range n, ∑ x_1 ∈ range x, f x_1 x + ∑ x ∈ range n, f x n + (∑ x ∈ range n, ∑ k ∈ range x, f x k + ∑ k ∈ range n, f n k + (∑ x ∈ range n, f x x + f n n)) -/ linarith

lemma sum_tri_le (n : ℕ) {f g : ℕ → ℕ → ℝ} (h : ∀ i j, f i j = f j i) (e : ∀ i < n, ∀ j ≤ i, f i j ≤ g i j) :
    ∑ i ∈ range n, ∑ j ∈ range n, f i j ≤ ∑ i ∈ range n, (g i i + 2 * ∑ j ∈ range i, g i j) := by
  rw [sum_tri n fun i _ j _ => h i j]; gcongr with i a j b
  --> i : ℕ;  a : i ∈ range n  ⊢ f i i ≤ g i i
  exacts [e i (mem_range.1 a) i le_rfl, e i (mem_range.1 a) j (mem_range.1 b).le]

/-- The trace of a product of four matrices of a family. -/
def quad (n : ℕ) (G : ℕ → ℕ → ℕ → ℝ) (s t u v : ℕ) : ℝ :=
  ∑ i ∈ range n, ∑ k ∈ range n, (∑ j ∈ range n, G s i j * G t k j) * ∑ j ∈ range n, G u i j * G v k j

lemma quad_swap (n G s t u v) : quad n G s t u v = quad n G u v s t := by unfold quad; congr! 2; /-> a✝¹ : x✝¹ ∈ range n;  a✝ : x✝ ∈ range n  ⊢ (∑ j ∈ range n, G s x✝¹ j * G t x✝ j) * ∑ j ∈ range n, G u x✝¹ j * G v x✝ j = (∑ j ∈ range n, G u x✝¹ j * G v x✝ j) * ∑ j ∈ range n, G s x✝¹ j * G t x✝ j -/ exact mul_comm _ _

lemma quad_flip (n : ℕ) {G : ℕ → ℕ → ℕ → ℝ} (h : ∀ s i j, G s i j = G s j i) (s t u v : ℕ) :
    quad n G s t u v = quad n G s u t v ∧ quad n G s t u v = quad n G v t u s := by
  let M : ℕ → Matrix (Fin n) (Fin n) ℝ := fun s => .of fun i j => G s i j
  have m : ∀ s, (M s)ᵀ = M s := fun s => Matrix.ext fun i j => h s j i
  have e : ∀ s t u v, quad n G s t u v = (M s * (M t * (M v * M u))).trace := fun s t u v => by
    --> ⊢ quad n G s t u v = (M s * (M t * (M v * M u))).trace
    trans ip (M s * (M t)ᵀ) (M u * (M v)ᵀ)
    --> ⊢ quad n G s t u v = ip (M s * (M t)ᵀ) (M u * (M v)ᵀ)
    · simp only [quad, sum_range, ip, Matrix.mul_apply, transpose_apply, M, of_apply]
    --> ⊢ ip (M s * (M t)ᵀ) (M u * (M v)ᵀ) = (M s * (M t * (M v * M u))).trace
    · simp only [ip_tr, transpose_mul, m, mul_assoc]
  simp only [e]; rw [← trace_transpose]; simp only [transpose_mul, m]; constructor
  --> ⊢ (M u * M v * M t * M s).trace = (M s * (M u * (M v * M t))).trace
  · rw [trace_mul_comm, mul_assoc]
  --> ⊢ (M u * M v * M t * M s).trace = (M v * (M t * (M s * M u))).trace
  · rw [mul_assoc, mul_assoc, trace_mul_comm, ← trace_transpose]; simp only [transpose_mul, m]
    --> ⊢ (M u * (M s * M t * M v)).trace = (M v * (M t * (M s * M u))).trace
    rw [← mul_assoc, trace_mul_comm, ← trace_transpose (M v * (M t * _))]; simp only [transpose_mul, m]
    --> ⊢ (M v * (M u * (M s * M t))).trace = (M u * M s * M t * M v).trace
    rw [trace_mul_comm _ (M v), mul_assoc]

lemma dec1 {n b : ℕ} (h : b < n) (a : ℕ) : (a * n + b) / n = a := by
  rw [add_comm, Nat.add_mul_div_right _ _ (by omega), Nat.div_eq_of_lt h, zero_add]
lemma dec2 {n b : ℕ} (h : b < n) (a : ℕ) : (a * n + b) % n = b := by
  rw [add_comm, Nat.add_mul_mod_self_right, Nat.mod_eq_of_lt h]
lemma enc_lt {m n a b : ℕ} (g : a < m) (h : b < n) : a * n + b < m * n := by nlinarith
lemma dec_lt {m n a : ℕ} (h : a < m * n) : a / n < m ∧ a % n < n :=
  ⟨Nat.div_lt_of_lt_mul (by rwa [mul_comm]), Nat.mod_lt _ (Nat.pos_of_ne_zero fun e => by simp [e] at h)⟩

lemma sum_enc (m n : ℕ) (f : ℕ → ℝ) : ∑ i ∈ range (m * n), f i = ∑ a ∈ range m, ∑ b ∈ range n, f (a * n + b) := by
  induction m with
  | zero => simp
  | succ m ih => rw [add_mul, one_mul, sum_range_add, ih, sum_range_succ]

lemma sum_cut {m n : ℕ} {f : ℕ → ℝ} (h : m ≤ n) (g : ∀ i < n, ¬i < m → f i = 0) : ∑ i ∈ range n, f i = ∑ i ∈ range m, f i :=
  (sum_subset (range_subset_range.2 h) fun i a b => g i (mem_range.1 a) (mt mem_range.2 b)).symm

lemma sum_rg {M : Type*} [AddCommMonoid M] {n : ℕ} {f g : ℕ → M} (h : ∀ i < n, f i = g i) : ∑ i ∈ range n, f i = ∑ i ∈ range n, g i :=
  sum_congr rfl fun i hi => h i (mem_range.1 hi)

lemma sum_upto {n : ℕ} (c : Fin n) (f g : ℕ → ℝ) :
    ∑ a : Fin n, f a * (if (a : ℕ) ≤ c then g a else 0) = ∑ a ∈ range (c + 1), f a * g a := by
  rw [← sum_range fun a => f a * if a ≤ c then g a else 0, sum_cut c.2 fun i _ h => by rw [if_neg (by omega), mul_zero]]
  --> ⊢ (∑ i ∈ range (↑c).succ, f i * if i ≤ ↑c then g i else 0) = ∑ a ∈ range (↑c + 1), f a * g a
  exact sum_rg fun i h => by rw [if_pos (by omega)]

lemma lower_half {f g : ℕ → ℕ → ℝ} {a b : ℕ} (h : g a b = g b a) (h1 : b ≤ a → f a b = g a b) (h2 : a ≤ b → f b a = g b a) :
    f (max a b) (min a b) = g a b := by
  rcases le_total a b with e | e
  --> e : a ≤ b
  · rw [max_eq_right e, min_eq_left e, h, h2 e]
  --> e : b ≤ a
  · rw [max_eq_left e, min_eq_right e, h1 e]

def fam (m n : ℕ) (F : ℕ → ℕ → ℕ → ℝ) (s : Fin m) (i j : Fin n) : ℝ := F s i j
def ten (E : ℕ) (t : ℕ → ℕ → ℕ → ℕ → ℕ → ℝ) (s : Fin 2) (l r u d : Fin E) : ℝ := t s l r u d

lemma ip_fam {m m' n : ℕ} {F G : ℕ → ℕ → ℕ → ℝ} (h : ∀ s < m, ∀ i < n, ∀ j < n, F s i j = F s j i)
    (g : ∀ s < m', ∀ i < n, ∀ j < n, G s i j = G s j i) : ip (EE (fam m n F) (fam m n F)) (EE (fam m' n G) (fam m' n G)) =
    ∑ s ∈ range m, ∑ t ∈ range m', (∑ i ∈ range n, (F s i i * G t i i + 2 * ∑ j ∈ range i, F s i j * G t i j)) ^ 2 := by
  refine Eq.trans ?_ (sum_rg fun s a => sum_rg fun t b => congrArg (· ^ 2)
    (sum_tri n (f := fun i j => F s i j * G t i j) fun i c j d => by rw [h s a i c j d, g t b i c j d]))
  --> ⊢ … = ∑ i ∈ range m, ∑ i_1 ∈ range m', (∑ i_2 ∈ range n, ∑ j ∈ range n, F i i_2 j * G i_1 i_2 j) ^ 2
  simp only [ip_EE, sum_range, fam]

lemma sq_le_of_err {a b e : ℝ} (h : |a - b| ≤ e) : b ^ 2 ≤ (|a| + e) ^ 2 := by
  rw [← sq_abs b]; gcongr; /-> ⊢ |b| ≤ |a| + e -/ linarith [abs_sub_abs_le_abs_sub b a, abs_sub_comm a b]

lemma trace_family {S S' I I' : Type*} [Fintype S] [Fintype S'] [Fintype I] [Fintype I'] [DecidableEq I] [DecidableEq I']
    {F : S → I → I → ℝ} {G : S' → I' → I' → ℝ} {c : ℝ} (e : S ≃ S') (g : I ≃ I') (h : ∀ s i j, F s i j = c * G (e s) (g i) (g j))
    {L : ℕ} (L0 : L ≠ 0) : (EE F F ^ L).trace = (c ^ 2) ^ L * (EE G G ^ L).trace := by
  rw [← smul_eq_mul, ← trace_smul, ← _root_.smul_pow]
  --> ⊢ (EE F F ^ L).trace = ((c ^ 2 • EE G G) ^ L).trace
  refine (trace_equiv (g.prodCongr g) (fun p q => ?_) L0).symm
  --> p q : I × I  ⊢ (c ^ 2 • EE G G) ((g.prodCongr g) p) ((g.prodCongr g) q) = EE F F p q
  simp only [EE, Matrix.smul_apply, of_apply, smul_eq_mul, mul_sum, h]
  --> ⊢ ∑ i, c ^ 2 * (G i ((g.prodCongr g) p).1 ((g.prodCongr g) q).1 * G i ((g.prodCongr g) p).2 ((g.prodCongr g) q).2) = ∑ x, c * G (e x) (g p.1) (g q.1) * (c * G (e x) (g p.2) (g q.2))
  rw [← e.sum_comp]; congr! 1; simp; /-> x✝ : S;  a✝ : x✝ ∈ univ  ⊢ c ^ 2 * (G (e x✝) (g p.1) (g q.1) * G (e x✝) (g p.2) (g q.2)) = c * G (e x✝) (g p.1) (g q.1) * (c * G (e x✝) (g p.2) (g q.2)) -/ ring

/-- A partition of the pairs below `E` into `n` classes. -/
structure Pairs (E n : ℕ) (size : ℕ → ℕ) (fst snd pair slot : ℕ → ℕ → ℕ) : Prop where
  one : ∀ p < n, 0 < size p ∧ ∀ m < size p, fst p m < E ∧ snd p m < E ∧ pair (fst p m) (snd p m) = p ∧ slot (fst p m) (snd p m) = m
  two : ∀ u < E, ∀ r < E, pair u r < n ∧ slot u r < size (pair u r) ∧ fst (pair u r) (slot u r) = u ∧ snd (pair u r) (slot u r) = r

lemma Pairs.sum {E n size fst snd pair slot} (h : Pairs E n size fst snd pair slot) (f : ℕ → ℕ → ℝ) :
    ∑ u ∈ range E, ∑ r ∈ range E, f u r = ∑ p ∈ range n, ∑ m ∈ range (size p), f (fst p m) (snd p m) := by
  rw [← sum_product', sum_sigma']
  --> ⊢ ∑ x ∈ range E ×ˢ range E, f x.1 x.2 = ∑ x ∈ (range n).sigma fun p => range (size p), f (fst x.fst x.snd) (snd x.fst x.snd)
  refine sum_nbij' (fun x => ⟨pair x.1 x.2, slot x.1 x.2⟩) (fun p => (fst p.1 p.2, snd p.1 p.2)) ?_ ?_ ?_ ?_ ?_ <;>
    simp only [mem_product, mem_sigma, mem_range, Prod.forall, Sigma.forall, and_imp]
  --> ⊢ ∀ (a b : ℕ), a < E → b < E → pair a b < n ∧ slot a b < size (pair a b)
  · exact fun a b x y => ⟨(h.two a x b y).1, (h.two a x b y).2.1⟩
  --> ⊢ ∀ (a b : ℕ), a < n → b < size a → fst a b < E ∧ snd a b < E
  · exact fun p m x y => ⟨((h.one p x).2 m y).1, ((h.one p x).2 m y).2.1⟩
  --> ⊢ ∀ (a b : ℕ), a < E → b < E → (fst (pair a b) (slot a b), snd (pair a b) (slot a b)) = (a, b)
  · exact fun a b x y => by rw [(h.two a x b y).2.2.1, (h.two a x b y).2.2.2]
  --> ⊢ ∀ (a b : ℕ), a < n → b < size a → ⟨pair (fst a b) (snd a b), slot (fst a b) (snd a b)⟩ = ⟨a, b⟩
  · exact fun p m x y => by rw [((h.one p x).2 m y).2.2.1, ((h.one p x).2 m y).2.2.2]
  --> ⊢ ∀ (a b : ℕ), a < E → b < E → f a b = f (fst (pair a b) (slot a b)) (snd (pair a b) (slot a b))
  · exact fun a b x y => by rw [(h.two a x b y).2.2.1, (h.two a x b y).2.2.2]

lemma Pairs.sum2 {E n size fst snd pair slot E' n' size' fst' snd' pair' slot'} (h : Pairs E n size fst snd pair slot)
    (g : Pairs E' n' size' fst' snd' pair' slot') (f : ℕ → ℕ → ℝ) :
    ∑ u ∈ range (E * E'), ∑ r ∈ range (E * E'), f u r = ∑ p ∈ range n, ∑ q ∈ range n', ∑ m ∈ range (size p * size' q),
      f (fst p (m / size' q) * E' + fst' q (m % size' q)) (snd p (m / size' q) * E' + snd' q (m % size' q)) := by
  trans ∑ u ∈ range E, ∑ r ∈ range E, ∑ a ∈ range E', ∑ b ∈ range E', f (u * E' + a) (r * E' + b)
  --> ⊢ … = ∑ u ∈ range E, ∑ r ∈ range E, ∑ a ∈ range E', ∑ b ∈ range E', f (u * E' + a) (r * E' + b)
  · simp only [sum_enc]; /-> ⊢ ∑ a ∈ range E, ∑ b ∈ range E', ∑ a_1 ∈ range E, ∑ b_1 ∈ range E', f (a * E' + b) (a_1 * E' + b_1) = … -/ exact sum_rg fun _ _ => sum_comm
  --> ⊢ ∑ u ∈ range E, ∑ r ∈ range E, ∑ a ∈ range E', ∑ b ∈ range E', f (u * E' + a) (r * E' + b) = …
  rw [h.sum]; refine sum_rg fun p _ => ?_
  --> p : ℕ;  x✝ : p < n
  --> ⊢ ∑ m ∈ range (size p), ∑ a ∈ range E', ∑ b ∈ range E', f (fst p m * E' + a) (snd p m * E' + b) = …
  simp only [g.sum]; rw [sum_comm]; refine sum_rg fun q _ => ?_
  --> q : ℕ;  x✝ : q < n'
  --> ⊢ ∑ x ∈ range (size p), ∑ m ∈ range (size' q), f (fst p x * E' + fst' q m) (snd p x * E' + snd' q m) = …
  rw [sum_enc]; /-> ⊢ … = ∑ a ∈ range (size p), ∑ b ∈ range (size' q), f (fst p ((a * size' q + b) / size' q) * E' + fst' q ((a * size' q + b) % size' q)) (snd p ((a * size' q + b) / size' q) * E' + snd' q ((a * size' q + b) % size' q)) -/ exact sum_rg fun a _ => sum_rg fun b hb => by rw [dec1 hb, dec2 hb]

/-- Two pairs of legs differ at most in which of them carries a dimer of the transfer matrix. -/
def Alike (D a b u r : ℕ) : Prop := a % D = u % D ∧ b % D = r % D ∧ a / D + b / D = u / D + r / D

lemma Alike.eq {D a b u r : ℕ} (h : Alike D a b u r) (g : a < D ∧ b < D ∧ u < D ∧ r < D) : a = u ∧ b = r := by
  simp only [Alike, Nat.mod_eq_of_lt g.1, Nat.mod_eq_of_lt g.2.1, Nat.mod_eq_of_lt g.2.2.1, Nat.mod_eq_of_lt g.2.2.2] at h
  --> h : a = u ∧ b = r ∧ a / D + b / D = u / D + r / D
  exact ⟨h.1, h.2.1⟩

lemma Near.mono {x : ℕ} {a e f : ℝ} (h : Near x a e) (g : e ≤ f) : Near x a f := ⟨h.1, h.2.trans g⟩

lemma Near.prod {x y : ℕ} {a b e f : ℝ} (h : Near x a e) (g : Near y b f) : |a * b - fval x * fval y| ≤ e + (1 + e) * f := by
  have := (abs_nonneg _).trans g.2
  --> this : 0 ≤ f
  rw [abs_sub_comm, show fval x * fval y - a * b = (fval x - a) * fval y + a * (fval y - b) by ring]
  --> ⊢ |(fval x - a) * fval y + a * (fval y - b)| ≤ e + (1 + e) * f
  grw [abs_add_le, abs_mul, abs_mul, fval_le g.1, h.2, g.2, mul_one, h.abs]

/-- Two layers, with their bonds combined into one index. -/
def two (E E' : ℕ) (t t' : ℕ → ℕ → ℕ → ℕ → ℕ → ℝ) (l r u d : Fin (E * E')) : ℝ :=
  dbl (ten E t) (ten E' t') (finProdFinEquiv.symm l) (finProdFinEquiv.symm r) (finProdFinEquiv.symm u) (finProdFinEquiv.symm d)

lemma Z2_two (E E' t t' L M) : Z2 (dbl (ten E t) (ten E' t')) L M = Z2 (two E E' t t') L M :=
  net_equiv _ _ finProdFinEquiv.symm _

lemma two_sq {E E' t t'} (h : ∀ s, Sq (ten E t s)) (g : ∀ s, Sq (ten E' t' s)) : Sq (two E E' t t') :=
  ⟨fun _ _ _ _ => (Sq.dbl h g).lr .., fun _ _ _ _ => (Sq.dbl h g).dg ..⟩

lemma sum_ulp {n m : ℕ} (h : n ≤ m) : ∑ _i ∈ range n, (2 * ulp + ulp) ≤ m * (3 * ulp) := by
  rw [sum_const, card_range, nsmul_eq_mul]; /-> ⊢ ↑n * (2 * ulp + ulp) ≤ ↑m * (3 * ulp) -/ nlinarith [ulp_pos, (Nat.cast_le (α := ℝ)).2 h]

lemma scaled_sq (c : ℝ) {a e : ℝ} (h : |a| ≤ e) : (c * a) ^ 2 ≤ c ^ 2 * e ^ 2 := by rw [mul_pow, ← sq_abs a]; /-> ⊢ c ^ 2 * |a| ^ 2 ≤ c ^ 2 * e ^ 2 -/ gcongr
lemma scaled_abs (c : ℝ) {a b e : ℝ} (h : |a - b| ≤ e) : |c * a - c * b| ≤ |c| * e := by rw [← mul_sub, abs_mul]; gcongr
lemma tri_err {a b c d e f : ℝ} (h : |a - b| ≤ e) (g : |c - d| ≤ f) : |a + 2 * c - (b + 2 * d)| ≤ e + 2 * f := by
  rw [abs_le] at *; /-> h : -e ≤ a - b ∧ a - b ≤ e;  g : -f ≤ c - d ∧ c - d ≤ f  ⊢ -(e + 2 * f) ≤ a + 2 * c - (b + 2 * d) ∧ a + 2 * c - (b + 2 * d) ≤ e + 2 * f -/ constructor <;> linarith

lemma sum_four {m n : ℕ} (f : ℕ → ℕ → ℕ → ℕ → ℝ) : ∑ p : Fin m × Fin n, ∑ q : Fin m × Fin n, f p.1 p.2 q.1 q.2 =
    ∑ i ∈ range n, ∑ k ∈ range n, ∑ l ∈ range m, ∑ d ∈ range m, f l i d k := by
  simp only [sum_range, Fintype.sum_prod_type_right]; /-> ⊢ ∑ x, ∑ x_1, ∑ x_2, ∑ x_3, f ↑x_1 ↑x ↑x_3 ↑x_2 = ∑ i, ∑ i_1, ∑ i_2, ∑ i_3, f ↑i_2 ↑i ↑i_3 ↑i_1 -/ exact sum_congr rfl fun _ _ => sum_comm

lemma fexact_err {n : ℕ} {x y : ℕ → ℕ} {a b : ℕ → ℝ} {e f : ℝ} (hx : ∀ i < n, Near (x i) (a i) e) (hy : ∀ i < n, Near (y i) (b i) f) :
    |∑ i ∈ range n, a i * b i - fexact (∑ i ∈ range n, fmul (x i) (y i)) (∑ i ∈ range n, frem (x i) (y i)) n| ≤
      (∑ i ∈ range n, Numerics.fabs (x i) : ℕ) * ulp * f + (∑ i ∈ range n, Numerics.fabs (y i) : ℕ) * ulp * e + n * (e * f) := by
  rw [fexact_eq (fun i h => (hx i h).1) fun i h => (hy i h).1]
  --> ⊢ |∑ i ∈ range n, a i * b i - ∑ i ∈ range n, fval (x i) * fval (y i)| ≤ …
  refine (sum_err (e := fun i => |fval (x i)| * f + |fval (y i)| * e + e * f) fun i h => ?_).trans_eq
    (by simp [sum_add_distrib, fabs_eq, sum_mul])
  --> i : ℕ;  h : i ∈ range n
  --> ⊢ |a i * b i - fval (x i) * fval (y i)| ≤ |fval (x i)| * f + |fval (y i)| * e + e * f
  rw [mem_range] at h
  --> h : i < n
  rw [abs_sub_comm, show fval (x i) * fval (y i) - a i * b i =
    fval (x i) * (fval (y i) - b i) + fval (y i) * (fval (x i) - a i) - (fval (x i) - a i) * (fval (y i) - b i) by ring]
  --> ⊢ |fval (x i) * (fval (y i) - b i) + fval (y i) * (fval (x i) - a i) - (fval (x i) - a i) * (fval (y i) - b i)| ≤ …
  have := (abs_nonneg _).trans (hx i h).2
  --> this : 0 ≤ e
  grw [abs_sub, abs_add_le, abs_mul, abs_mul, abs_mul, (hx i h).2, (hy i h).2]

lemma outer_err {n : ℕ} {t : ℕ → ℕ} {a e : ℕ → ℝ} (h : Numerics.fabs (∑ d ∈ range n, t d + 18014398509481984 - n * 54043195528445952) < 18014398509481984)
    (g : ∀ d < n, |a d - (t d * ulp - 3)| ≤ e d) :
    |∑ d ∈ range n, a d - fval (∑ d ∈ range n, t d + 18014398509481984 - n * 54043195528445952)| ≤ ∑ d ∈ range n, e d := by
  refine le_of_eq_of_le ?_ (sum_err fun d hd => g d (mem_range.1 hd))
  --> ⊢ … = |∑ i ∈ range n, a i - ∑ i ∈ range n, (↑(t i) * ulp - 3)|
  have := (inside h).1
  --> this : 0 < ∑ d ∈ range n, t d + 18014398509481984 - n * 54043195528445952
  rw [fval_eq, Nat.cast_sub (by omega), ulp_eq]
  --> ⊢ |∑ d ∈ range n, a d - ((↑(∑ d ∈ range n, t d + 18014398509481984) - ↑(n * 54043195528445952)) * (1 / 18014398509481984) - 1)| = |∑ i ∈ range n, a i - ∑ i ∈ range n, (↑(t i) * (1 / 18014398509481984) - 3)|
  simp only [sum_sub_distrib, ← sum_mul, sum_const, card_range, nsmul_eq_mul]; push_cast; congr 1; /-> ⊢ ∑ d ∈ range n, a d - ((∑ x ∈ range n, ↑(t x) + 18014398509481984 - ↑n * 54043195528445952) * (1 / 18014398509481984) - 1) = ∑ d ∈ range n, a d - ((∑ i ∈ range n, ↑(t i)) * (1 / 18014398509481984) - ↑n * 3) -/ ring

lemma inner_err {n : ℕ} {x y : ℕ → ℕ} (hx : ∀ i < n, x i ≤ 36028797018963968) (hy : ∀ i < n, y i ≤ 36028797018963968)
    (h : ∑ i ∈ range n, (Numerics.fabs (x i) + 2) ≤ 54043195528445952) :
    |∑ i ∈ range n, fval (x i) * fval (y i) - ((∑ i ∈ range n, fmul (x i) (y i) + n + 54043195528445952 - n * 36028797018963968 : ℕ) * ulp - 3)| ≤ n * ulp := by
  have h1 : ∑ _i ∈ range n, 36028797018963968 ≤ ∑ i ∈ range n, (fmul (x i) (y i) + (Numerics.fabs (x i) + 2)) := sum_le_sum fun i hi => by
    --> i : ℕ;  hi : i ∈ range n  ⊢ 36028797018963968 ≤ fmul (x i) (y i) + (fabs (x i) + 2)
    rw [mem_range] at hi
    --> hi : i < n
    have a := (abs_le.1 (fmul_err (hx i hi) (hy i hi))).1
    --> a : -(2 * ulp) ≤ ↑(fmul (x i) (y i)) * ulp - 2 - fval (x i) * fval (y i)
    have b : |fval (x i) * fval (y i)| ≤ Numerics.fabs (x i) * ulp := by grw [abs_mul, fval_le (hy i hi), mul_one, fabs_eq]
    have c := (abs_le.1 b).1
    --> c : -(↑(fabs (x i)) * ulp) ≤ fval (x i) * fval (y i)
    rw [← Nat.cast_le (α := ℝ)]; rw [ulp_eq] at a c; push_cast; /-> a : -(2 * (1 / 18014398509481984)) ≤ ↑(fmul (x i) (y i)) * (1 / 18014398509481984) - 2 - fval (x i) * fval (y i);  c : -(↑(fabs (x i)) * (1 / 18014398509481984)) ≤ fval (x i) * fval (y i)  ⊢ 36028797018963968 ≤ ↑(fmul (x i) (y i)) + (↑(fabs (x i)) + 2) -/ linarith
  rw [sum_add_distrib, sum_const, card_range, smul_eq_mul] at h1
  --> h1 : n * 36028797018963968 ≤ ∑ x_1 ∈ range n, fmul (x x_1) (y x_1) + ∑ x_1 ∈ range n, (fabs (x x_1) + 2)
  have h2 := acc_err (n := n) (t := fun i => fmul (x i) (y i) + 1) (a := fun i => fval (x i) * fval (y i)) (e := fun _ => ulp) fun i hi => by
    --> i : ℕ;  hi : i < n  ⊢ |↑(fmul (x i) (y i) + 1) * ulp - 2 - fval (x i) * fval (y i)| ≤ ulp
    have a : (frem (x i) (y i) : ℝ) ≤ 36028797018963968 := by exact_mod_cast (fmul_nat (hx i hi) (hy i hi)).2
    have b : (0 : ℝ) ≤ frem (x i) (y i) := Nat.cast_nonneg _
    rw [fmul_eq (hx i hi) (hy i hi), ulp_eq, abs_le]; push_cast; /-> ⊢ -(1 / 18014398509481984) ≤ (↑(fmul (x i) (y i)) + 1) * (1 / 18014398509481984) - 2 - ((↑(fmul (x i) (y i)) + ↑(frem (x i) (y i)) * (1 / 18014398509481984)) * (1 / 18014398509481984) - 2) ∧ (↑(fmul (x i) (y i)) + 1) * (1 / 18014398509481984) - 2 - ((↑(fmul (x i) (y i)) + ↑(frem (x i) (y i)) * (1 / 18014398509481984)) * (1 / 18014398509481984) - 2) ≤ 1 / 18014398509481984 -/ constructor <;> linarith
  --> h2 : |↑(∑ i ∈ range n, (fmul (x i) (y i) + 1)) * ulp - 2 * ↑n - ∑ i ∈ range n, fval (x i) * fval (y i)| ≤ ∑ i ∈ range n, ulp
  rw [sum_const, card_range, nsmul_eq_mul, abs_sub_comm, sum_add_distrib, sum_const, card_range, smul_eq_mul] at h2
  --> h2 : |… - (↑(∑ x_1 ∈ range n, fmul (x x_1) (y x_1) + n * 1) * ulp - 2 * ↑n)| ≤ ↑n * ulp
  refine le_of_eq_of_le ?_ h2
  --> ⊢ … = |∑ i ∈ range n, fval (x i) * fval (y i) - (↑(∑ x_1 ∈ range n, fmul (x x_1) (y x_1) + n * 1) * ulp - 2 * ↑n)|
  rw [Nat.cast_sub (by omega), ulp_eq]; push_cast; congr 1; /-> ⊢ … - ((∑ x_1 ∈ range n, ↑(fmul (x x_1) (y x_1)) + ↑n + 54043195528445952 - ↑n * 36028797018963968) * (1 / 18014398509481984) - 3) = … - ((∑ x_1 ∈ range n, ↑(fmul (x x_1) (y x_1)) + ↑n * 1) * (1 / 18014398509481984) - 2 * ↑n) -/ ring

lemma gram_eq {m n r : ℕ} (f g : ℕ → ℕ → ℕ → ℝ) (a b : Fin r) :
    ((Matrix.of fun (p : Fin m × Fin n) (c : Fin r) => f p.1 p.2 c)ᵀ * Matrix.of fun (p : Fin m × Fin n) (c : Fin r) => g p.1 p.2 c) a b =
      ∑ i ∈ range n, ∑ s ∈ range m, f s i a * g s i b := by
  simp only [sum_range, Matrix.mul_apply, Fintype.sum_prod_type_right, transpose_apply, of_apply]

variable [Fintype ι] {n r : ℕ}
lemma gram_half {X : Matrix ι (Fin r) ℝ} {K : ℕ → ℕ → ℝ} (h : ∀ a b : Fin r, b.1 ≤ a.1 → K a b = (Xᵀ * X) a b) (a b : Fin r) :
    (Xᵀ * X) a b = K (max a.1 b.1) (min a.1 b.1) := by
  rcases le_total a.1 b.1 with e | e
  --> e : ↑a ≤ ↑b
  · rw [max_eq_right e, min_eq_left e, h _ _ e]; /-> ⊢ (Xᵀ * X) a b = (Xᵀ * X) b a -/ simp only [Matrix.mul_apply, transpose_apply, mul_comm]
  --> e : ↑b ≤ ↑a
  · rw [max_eq_left e, min_eq_right e, h _ _ e]

lemma fro_three {m : ℕ} (M : Matrix (Fin m × Fin n) (Fin r) ℝ) (f : ℕ → ℕ → ℕ → ℝ) (h : ∀ s j k, M (s, j) k = f s j k) :
    fro M = ∑ s ∈ range m, ∑ j ∈ range n, ∑ k ∈ range r, f s j k ^ 2 := by
  simp only [fro, sum_range, Fintype.sum_prod_type, h]
lemma fro_two (M : Matrix (Fin n) (Fin r) ℝ) (f : ℕ → ℕ → ℝ) (h : ∀ j k, M j k = f j k) :
    fro M = ∑ j ∈ range n, ∑ k ∈ range r, f j k ^ 2 := by simp only [fro, sum_range, h]
lemma fro_diag (M : Matrix ι (Fin r) ℝ) : fro M = ∑ c, (Mᵀ * M) c c := by
  rw [fro, sum_comm]; /-> ⊢ ∑ y, ∑ x, M x y ^ 2 = ∑ c, (Mᵀ * M) c c -/ simp only [Matrix.mul_apply, transpose_apply, sq]

def pick (h : n ≤ r) (f : ℕ → ℝ) : Matrix (Fin r) (Fin n) ℝ := .of fun c k => if c = k.castLE h then f k else 0
def upperTri (r : ℕ) (R : ℕ → ℕ → ℝ) : Matrix (Fin r) (Fin r) ℝ := .of fun a c => if a.1 ≤ c.1 then R c a else 0

lemma mul_pick (h : n ≤ r) (f : ℕ → ℝ) (X : Matrix ι (Fin r) ℝ) (p k) : (X * pick h f) p k = X p (k.castLE h) * f k := by
  simp [pick, Matrix.mul_apply]
lemma pick_mul (h : n ≤ r) (f : ℕ → ℝ) (X : Matrix (Fin r) ι ℝ) (p k) : ((pick h f)ᵀ * X) k p = f k * X (k.castLE h) p := by
  simp [pick, Matrix.mul_apply]
lemma nrm_pick (h : n ≤ r) (f : ℕ → ℝ) : nrm (pick h f) = √(∑ k ∈ range n, f k ^ 2) := by
  rw [nrm, fro, sum_comm]; /-> ⊢ √(∑ y, ∑ x, pick h f x y ^ 2) = √(∑ k ∈ range n, f k ^ 2) -/ simp [pick, sum_range]
lemma nrm_upperTri (R : ℕ → ℕ → ℝ) : nrm (upperTri r R - 1) =
    √(∑ a ∈ range r, ∑ c ∈ range r, ((if a ≤ c then R c a else 0) - if a = c then 1 else 0) ^ 2) :=
  congrArg Real.sqrt (fro_two _ _ fun a c => by simp only [Matrix.sub_apply, one_apply, Fin.ext_iff, upperTri, of_apply])

lemma mul_tri (R : ℕ → ℕ → ℝ) {X : Matrix ι (Fin r) ℝ} {p : ι} (f : ℕ → ℝ) (h : ∀ a, X p a = f a) (c : Fin r) :
    (X * upperTri r R) p c = ∑ a ∈ range (c + 1), f a * R c a := by
  simp only [Matrix.mul_apply, h]; /-> ⊢ ∑ x, f ↑x * upperTri r R x c = ∑ a ∈ range (↑c + 1), f a * R (↑c) a -/ exact sum_upto c f (R c)

lemma gram_tri (R : ℕ → ℕ → ℝ) {X : Matrix ι (Fin r) ℝ} {K : ℕ → ℕ → ℝ} (h : ∀ a b, (Xᵀ * X) a b = K a b) (c e : Fin r) :
    ((X * upperTri r R)ᵀ * (X * upperTri r R)) c e = ∑ a ∈ range (e + 1), (∑ b ∈ range (c + 1), K a b * R c b) * R e a := by
  rw [show (X * upperTri r R)ᵀ * (X * upperTri r R) = (Xᵀ * X * upperTri r R)ᵀ * upperTri r R by simp [Matrix.mul_assoc]]
  --> ⊢ ((Xᵀ * X * upperTri r R)ᵀ * upperTri r R) c e = …
  exact mul_tri R _ (fun a => mul_tri R (K a) (h a) c) e

lemma psd_tri (R : ℕ → ℕ → ℝ) {X : Matrix ι (Fin r) ℝ} {K : ℕ → ℕ → ℝ} (h : ∀ a b, (Xᵀ * X) a b = K a b)
    (g : psd r fun c e => (if c = e then 1 else 0) - ∑ a ∈ range (e + 1), (∑ b ∈ range (c + 1), K a b * R c b) * R e a) (x : Fin r → ℝ) :
    0 ≤ x ⬝ᵥ (1 - (X * upperTri r R)ᵀ * (X * upperTri r R)) *ᵥ x := by
  refine (g fun i => if h : i < r then x ⟨i, h⟩ else 0).trans_eq ?_
  --> ⊢ (∑ i ∈ range r, ∑ j ∈ range r, (if h : i < r then x ⟨i, h⟩ else 0) * (fun c e => (if c = e then 1 else 0) - ∑ a ∈ range (e + 1), (∑ b ∈ range (c + 1), K a b * R c b) * R e a) i j * if h : j < r then x ⟨j, h⟩ else 0) = …
  rw [sum_range]; refine sum_congr rfl fun c _ => ?_
  --> c : Fin r;  x✝ : c ∈ univ
  --> ⊢ (∑ j ∈ range r, (if h : ↑c < r then x ⟨↑c, h⟩ else 0) * … (↑c) j * if h : j < r then x ⟨j, h⟩ else 0) = x c * (… *ᵥ x) c
  rw [sum_range, mulVec, dotProduct, mul_sum]; refine sum_congr rfl fun e _ => ?_
  --> e : Fin r;  x✝ : e ∈ univ
  --> ⊢ (… * … ↑c ↑e * if h : ↑e < r then x ⟨↑e, h⟩ else 0) = x c * (… c e * x e)
  simp only [Matrix.sub_apply, gram_tri R h, one_apply, Fin.ext_iff, Fin.is_lt, dif_pos, mul_assoc, Fin.eta]

lemma fro_mixed (le : n ≤ r) (f : ℕ → ℝ) (R : ℕ → ℕ → ℝ) {X N : Matrix ι (Fin r) ℝ} {K : ℕ → ℕ → ℝ} (h : ∀ a b, (Xᵀ * N) a b = K a b) :
    fro ((X * pick le f)ᵀ * (N * upperTri r R)) = ∑ k ∈ range n, ∑ c ∈ range r, (f k * ∑ a ∈ range (c + 1), K k a * R c a) ^ 2 :=
  fro_two _ _ fun k c => by
    --> ⊢ ((X * pick le f)ᵀ * (N * upperTri r R)) k c = f ↑k * ∑ a ∈ range (↑c + 1), K (↑k) a * R (↑c) a
    rw [transpose_mul, Matrix.mul_assoc, pick_mul, ← Matrix.mul_assoc, mul_tri R (K k) (h (k.castLE le))]

lemma fro_picked (le : n ≤ r) (f : ℕ → ℝ) {X : Matrix ι (Fin r) ℝ} {K : ℕ → ℕ → ℝ} (h : ∀ a b, (Xᵀ * X) a b = K a b) :
    fro ((X * pick le f)ᵀ * (X * pick le f)) = ∑ k ∈ range n, ∑ j ∈ range n, (f k * K k j * f j) ^ 2 :=
  fro_two _ _ fun k j => by
    --> ⊢ ((X * pick le f)ᵀ * (X * pick le f)) k j = f ↑k * K ↑k ↑j * f ↑j
    rw [transpose_mul, Matrix.mul_assoc, pick_mul, ← Matrix.mul_assoc, mul_pick, h, mul_assoc]; /-> ⊢ f ↑k * (K ↑(Fin.castLE le k) ↑(Fin.castLE le j) * f ↑j) = f ↑k * (K ↑k ↑j * f ↑j) -/ rfl

lemma sign_ite (n : ℕ) (a : ℝ) : (if n % 2 = 0 then a else -a) = (-1) ^ n * a := by
  rw [neg_one_pow_eq_pow_mod_two]; /-> ⊢ (if n % 2 = 0 then a else -a) = (-1) ^ (n % 2) * a -/ rcases Nat.mod_two_eq_zero_or_one n with h | h <;> simp [h]
lemma sign_sq (n : ℕ) : ((-1 : ℝ) ^ n) ^ 2 = 1 := by rw [pow_right_comm]; simp
lemma fval_turn {x : ℕ} (h : x ≤ 36028797018963968) (n : ℕ) : fval (turn x n) = (-1) ^ n * fval x := by
  rw [← sign_ite, turn]; split_ifs
  --> h✝ : n % 2 = 0  ⊢ fval x = fval x
  · rfl
  --> h✝ : ¬n % 2 = 0  ⊢ fval (36028797018963968 - x) = -fval x
  · rw [fval, fval, Nat.cast_sub h]; push_cast; /-> ⊢ (36028797018963968 - ↑x) / 18014398509481984 - 1 = -(↑x / 18014398509481984 - 1) -/ ring
lemma fabs_turn {x n : ℕ} (h : Numerics.fabs (turn x n) < 18014398509481984) : Numerics.fabs x < 18014398509481984 := by
  unfold turn at h; split_ifs at h
  --> h✝ : n % 2 = 0;  h : fabs x < 18014398509481984
  · exact h
  --> h✝ : ¬n % 2 = 0;  h : fabs (36028797018963968 - x) < 18014398509481984
  · have a := (Nat.lt_of_sub_pos (inside h).1).le
    --> a : x ≤ 36028797018963968
    have b := congrArg abs (fval_turn a 1)
    --> b : |fval (turn x 1)| = |(-1) ^ 1 * fval x|
    rw [pow_one, neg_one_mul, abs_neg, fabs_eq, fabs_eq, turn, if_neg (by decide)] at b
    --> b : ↑(fabs (36028797018963968 - x)) * ulp = ↑(fabs x) * ulp
    rwa [← Nat.cast_injective (mul_right_cancel₀ ulp_pos.ne' b)]

lemma corner_mirror {S I : Type*} [Fintype S] [Fintype I] [DecidableEq S] [DecidableEq I] {A : S → I → I → ℝ} {W : S → S → S → S → ℝ}
    (h : SyF A) (c : I → ℝ) (τ : S ≃ S) (p : I → ℕ) (hW : ∀ l r u d, W (τ l) (τ r) (τ u) (τ d) = W l r u d)
    (hA : ∀ s i j, A (τ s) i j = (-1) ^ (p i + p j) * A s i j) (l d i k) :
    fan (act W A) (edge A c) (τ l, i) (τ d, k) = (-1) ^ (p i + p k) * fan (act W A) (edge A c) (l, i) (d, k) := by
  simp only [corner_apply W h, mul_sum]
  --> ⊢ ∑ x, ∑ x_1, ∑ i_1, W (τ l) x_1 (τ d) x * (A x i i_1 * (A x_1 k i_1 * c i_1)) = ∑ x, ∑ x_1, ∑ i_1, (-1) ^ (p i + p k) * (W l x_1 d x * (A x i i_1 * (A x_1 k i_1 * c i_1)))
  rw [← τ.sum_comp]; refine sum_congr rfl fun u _ => ?_
  --> u : S;  x✝ : u ∈ univ
  --> ⊢ ∑ x, ∑ i_1, W (τ l) x (τ d) (τ u) * (A (τ u) i i_1 * (A x k i_1 * c i_1)) = ∑ x, ∑ i_1, (-1) ^ (p i + p k) * (W l x d u * (A u i i_1 * (A x k i_1 * c i_1)))
  rw [← τ.sum_comp]; refine sum_congr rfl fun r _ => sum_congr rfl fun j _ => ?_
  --> r : S;  x✝¹ : r ∈ univ;  j : I;  x✝ : j ∈ univ
  --> ⊢ W (τ l) (τ r) (τ d) (τ u) * (A (τ u) i j * (A (τ r) k j * c j)) = (-1) ^ (p i + p k) * (W l r d u * (A u i j * (A r k j * c j)))
  simp only [hW, hA, pow_add]; /-> ⊢ W l r d u * ((-1) ^ p i * (-1) ^ p j * A u i j * ((-1) ^ p k * (-1) ^ p j * A r k j * c j)) = (-1) ^ p i * (-1) ^ p k * … -/ rcases neg_one_pow_eq_or ℝ (p j) with e | e <;> rw [e] <;> ring

def fdot (x y : ℕ → ℕ) (a n : ℕ) : ℝ :=
  fexact (∑ m ∈ range n, fmul (x (a + m)) (y (a + m))) (∑ m ∈ range n, frem (x (a + m)) (y (a + m))) n

lemma fold_dot {n a b i p q : ℕ} {o w τ x y : ℕ → ℕ}
    (h : n = a + b + b ∧ (∀ m < n, o m < n ∧ w (o m) = m ∧ w m < n ∧ o (w m) = m) ∧ ∀ m < b, o (a + b + m) = τ (o (a + m)))
    (hx : (∀ s < n, x s ≤ 36028797018963968) ∧ ∀ m < b, x (τ (o (a + m))) = turn (x (o (a + m))) (i + p))
    (hy : (∀ s < n, y s ≤ 36028797018963968) ∧ ∀ m < b, y (τ (o (a + m))) = turn (y (o (a + m))) (i + q)) :
    (if (p + q) % 2 = 0 then fdot (x ∘ o) (y ∘ o) 0 a + 2 * fdot (x ∘ o) (y ∘ o) a b else fdot (x ∘ o) (y ∘ o) 0 a) =
      ∑ s ∈ range n, fval (x s) * fval (y s) := by
  obtain ⟨rfl, h1, h2⟩ := h
  --> hx : (∀ s < a + b + b, x s ≤ 36028797018963968) ∧ ∀ m < b, x (τ (o (a + m))) = turn (x (o (a + m))) (i + p)
  --> hy : (∀ s < a + b + b, y s ≤ 36028797018963968) ∧ ∀ m < b, y (τ (o (a + m))) = turn (y (o (a + m))) (i + q)
  --> h1 : ∀ m < a + b + b, o m < a + b + b ∧ w (o m) = m ∧ w m < a + b + b ∧ o (w m) = m
  --> h2 : ∀ m < b, o (a + b + m) = τ (o (a + m))  ⊢ … = ∑ s ∈ range (a + b + b), fval (x s) * fval (y s)
  have e : ∀ c k, c + k ≤ a + b + b → fdot (x ∘ o) (y ∘ o) c k = ∑ m ∈ range k, fval (x (o (c + m))) * fval (y (o (c + m))) := fun c k g =>
    fexact_eq (fun m _ => hx.1 _ (h1 _ (by omega)).1) fun m _ => hy.1 _ (h1 _ (by omega)).1
  rw [e 0 a (by omega), e a b (by omega), ← sum_nbij' (s := range (a + b + b)) (t := range (a + b + b)) (g := fun s => fval (x s) * fval (y s)) o w
    (fun m g => mem_range.2 (h1 m (mem_range.1 g)).1) (fun m g => mem_range.2 (h1 m (mem_range.1 g)).2.2.1)
    (fun m g => (h1 m (mem_range.1 g)).2.1) (fun m g => (h1 m (mem_range.1 g)).2.2.2) fun _ _ => rfl, sum_range_add, sum_range_add]
  --> ⊢ (if (p + q) % 2 = 0 then ∑ m ∈ range a, fval (x (o (0 + m))) * fval (y (o (0 + m))) + 2 * ∑ m ∈ range b, fval (x (o (a + m))) * fval (y (o (a + m))) else ∑ m ∈ range a, fval (x (o (0 + m))) * fval (y (o (0 + m)))) = ∑ x_1 ∈ range a, fval (x (o x_1)) * fval (y (o x_1)) + ∑ x_1 ∈ range b, fval (x (o (a + x_1))) * fval (y (o (a + x_1))) + ∑ x_1 ∈ range b, fval (x (o (a + b + x_1))) * fval (y (o (a + b + x_1)))
  have : ∑ m ∈ range b, fval (x (o (a + b + m))) * fval (y (o (a + b + m))) =
      (-1) ^ (p + q) * ∑ m ∈ range b, fval (x (o (a + m))) * fval (y (o (a + m))) := by
    rw [mul_sum]; refine sum_rg fun m g => ?_
    --> m : ℕ;  g : m < b  ⊢ … = (-1) ^ (p + q) * (fval (x (o (a + m))) * fval (y (o (a + m))))
    have l := (h1 (a + m) (by omega)).1
    --> l : o (a + m) < a + b + b
    rw [h2 m g, hx.2 m g, hy.2 m g, fval_turn (hx.1 _ l), fval_turn (hy.1 _ l)]
    --> ⊢ (-1) ^ (i + p) * fval (x (o (a + m))) * ((-1) ^ (i + q) * fval (y (o (a + m)))) = …
    simp only [pow_add]; /-> ⊢ (-1) ^ i * (-1) ^ p * fval (x (o (a + m))) * ((-1) ^ i * (-1) ^ q * fval (y (o (a + m)))) = (-1) ^ p * (-1) ^ q * … -/ rcases neg_one_pow_eq_or ℝ i with e | e <;> rw [e] <;> ring
  rw [this, ← sign_ite]; /-> ⊢ … = … + if (p + q) % 2 = 0 then ∑ m ∈ range b, fval (x (o (a + m))) * fval (y (o (a + m))) else -∑ m ∈ range b, fval (x (o (a + m))) * fval (y (o (a + m))) -/ split_ifs <;> ring

lemma tb_eq : Numerics.tb = MD.tb := rfl
lemma root_eq : Numerics.root = MD.root := rfl
end fixed
end MD
end
/-! ## The numerical facts -/
structure Given : Prop where
  common_0 : ((((4 : ℕ) ≤ (Numerics.«width» (0 : ℕ))) ∧ (((Numerics.«width» (0 : ℕ)) ≤ (1000 : ℕ)) ∧ (((Numerics.«width» (0 : ℕ)) % (2 : ℕ)) = (0 : ℕ)))) ∧ (∀ «n» : ℕ, «n» < (Numerics.«stages») → (((Numerics.«width» «n») ≤ (Numerics.«width» («n» + (1 : ℕ)))) ∧ … (the rest restates the numerics in Lean)

lemma Facts.given (h : Facts) : Given := …  -- left out, as it's much like another proof

noncomputable section
namespace MD
open Finset Matrix Numerics
variable (facts : Given)
include facts

lemma width_ok {n : ℕ} (hn : n ≤ stages) : 4 ≤ width n ∧ Even (width n) := by
  induction n with
  --> hn : 0 ≤ stages  ⊢ 4 ≤ width 0 ∧ Even (width 0)
  | zero => exact ⟨facts.common_0.1.1, Nat.even_iff.2 facts.common_0.1.2.2⟩
  --> ih : n ≤ stages → 4 ≤ width n ∧ Even (width n);  hn : n + 1 ≤ stages
  --> ⊢ 4 ≤ width (n + 1) ∧ Even (width (n + 1))
  | succ n ih => exact ⟨(ih (by omega)).1.trans (facts.common_0.2 n hn).1, Nat.even_iff.2 (facts.common_0.2 n hn).2⟩

lemma width_ge {n : ℕ} (hn : n ≤ stages) : width 0 ≤ width n := by
  induction n with
  --> hn : 0 ≤ stages  ⊢ width 0 ≤ width 0
  | zero => rfl
  --> ih : n ≤ stages → width 0 ≤ width n;  hn : n + 1 ≤ stages  ⊢ width 0 ≤ width (n + 1)
  | succ n ih => exact (ih (by omega)).trans (facts.common_0.2 n hn).1

lemma sqA (s) : Sq (ten bondA tenA s) :=
  ⟨fun l r u d => (facts.peps_0 s s.2 l l.2 r r.2 u u.2 d d.2).1, fun l r u d => (facts.peps_0 s s.2 l l.2 r r.2 u u.2 d d.2).2⟩

omit facts in
lemma tenB_eq (s l r u d) : ten (2 * bondA) tenB s l r u d = grow sqrtz (ten bondA tenA) s
    (finProdFinEquiv.symm l) (finProdFinEquiv.symm r) (finProdFinEquiv.symm u) (finProdFinEquiv.symm d) := by
  rw [ten, tenB, sum_range]; /-> ⊢ ∑ i, weight (↑s + ↑i + (↑l / bondA + ↑r / bondA + (↑u / bondA + ↑d / bondA))) * tenA (↑i) (↑l % bondA) (↑r % bondA) (↑u % bondA) (↑d % bondA) = … -/ rfl

lemma sqB (s) : Sq (ten bondB tenB s) := by
  have h := grow_sq sqrtz (sqA facts) s
  --> h : Sq (grow sqrtz (ten bondA tenA) s)
  change Sq (ten (2 * bondA) tenB s)
  constructor <;> intros <;> rw [tenB_eq, tenB_eq]
  --> l✝ r✝ u✝ d✝ : Fin (2 * bondA)
  --> ⊢ grow sqrtz (ten bondA tenA) s (finProdFinEquiv.symm l✝) (finProdFinEquiv.symm r✝) (finProdFinEquiv.symm u✝) (finProdFinEquiv.symm d✝) = grow sqrtz (ten bondA tenA) s (finProdFinEquiv.symm r✝) (finProdFinEquiv.symm l✝) (finProdFinEquiv.symm u✝) (finProdFinEquiv.symm d✝)
  exacts [h.lr .., h.dg ..]

omit facts in
lemma pepsB (L M : ℕ) : TM sqrtz (sh L M) *ᵥ peps L M (ten bondA tenA) = peps L M (ten bondB tenB) := by
  rw [TM_peps]; funext s
  --> s : Fin L × Fin M → Fin 2  ⊢ peps L M (grow sqrtz (ten bondA tenA)) s = peps L M (ten bondB tenB) s
  change _ = peps L M (ten (2 * bondA) tenB) s
  --> ⊢ peps L M (grow sqrtz (ten bondA tenA)) s = peps L M (ten (2 * bondA) tenB) s
  rw [peps, peps, net_equiv _ _ finProdFinEquiv.symm]; /-> ⊢ (net ⇑(sh1 L M) ⇑(sh2 L M) fun v l r u d => grow sqrtz (ten bondA tenA) (s v) (finProdFinEquiv.symm l) (finProdFinEquiv.symm r) (finProdFinEquiv.symm u) (finProdFinEquiv.symm d)) = net ⇑(sh1 L M) ⇑(sh2 L M) fun v => ten (2 * bondA) tenB (s v) -/ congr 1

omit facts in
lemma alikeA (s : ℕ) {a b c e l d u r : ℕ} (h : Alike bondA a b l d) (g : Alike bondA c e u r)
    (h' : a < bondA ∧ b < bondA ∧ l < bondA ∧ d < bondA) (g' : c < bondA ∧ e < bondA ∧ u < bondA ∧ r < bondA) :
    tenA s a e b c = tenA s l r d u := by
  rw [(h.eq h').1, (h.eq h').2, (g.eq g').1, (g.eq g').2]

omit facts in
lemma alikeB (s : ℕ) {a b c e l d u r : ℕ} (h : Alike bondA a b l d) (g : Alike bondA c e u r)
    (h' : a < bondB ∧ b < bondB ∧ l < bondB ∧ d < bondB) (g' : c < bondB ∧ e < bondB ∧ u < bondB ∧ r < bondB) :
    tenB s a e b c = tenB s l r d u := by
  have := h.2.2; have := g.2.2
  --> this✝ : a / bondA + b / bondA = l / bondA + d / bondA
  --> this : c / bondA + e / bondA = u / bondA + r / bondA
  rw [tenB, tenB, h.1, h.2.1, g.1, g.2.1]
  --> ⊢ ∑ t ∈ range 2, weight (s + t + (a / bondA + e / bondA + (b / bondA + c / bondA))) * tenA t (l % bondA) (r % bondA) (d % bondA) (u % bondA) = ∑ t ∈ range 2, weight (s + t + (l / bondA + r / bondA + (d / bondA + u / bondA))) * tenA t (l % bondA) (r % bondA) (d % bondA) (u % bondA)
  exact sum_rg fun t _ => congrArg (weight · * _) (by omega)

lemma pairsA : Pairs bondA classesA sizeA fstA sndA pairA slotA := ⟨facts.factorA_1, facts.factorA_2⟩

lemma live_leA {s : ℕ} (hs : s < 2) : liveA s ≤ liveA 0 := by
  interval_cases s; /-> hs : 0 < 2  ⊢ liveA 0 ≤ liveA 0 -/ exacts [le_rfl, facts.factorA_0.2.2.1]

lemma live_ltA {q : ℕ} (hq : q < liveA 0) : q < classesA := hq.trans_le facts.factorA_0.2.2.2

lemma count_leA {s q : ℕ} (hs : s < 2) (hq : q < classesA) : countA s q ≤ liveA s := by
  have := facts.factorA_4 s hs q hq; /-> this : countA s q ≤ if q < liveA s then liveA s else 0 -/ split_ifs at this <;> omega

lemma count_zeroA {s q : ℕ} (hs : s < 2) (hq : q < classesA) (h : ¬q < liveA s) : countA s q = 0 := by
  have := facts.factorA_4 s hs q hq; rw [if_neg h] at this; /-> this : countA s q ≤ 0 -/ omega

lemma mat_nearA {s q p : ℕ} (hs : s < 2) (hq : q < liveA 0) (hp : p < liveA 0) : Near (matfA s q p) (matA s q p) ulp :=
  (facts.factorA_5 s hs q (live_ltA facts hq) p (live_ltA facts hp)).2

lemma mat_cutA {s q : ℕ} (hs : s < 2) (hq : q < classesA) (f : ℕ → ℝ) :
    ∑ p ∈ range (countA s q), matA s q p * f p = ∑ p ∈ range (classesA), matA s q p * f p :=
  (sum_cut (((count_leA facts hs hq).trans (live_leA facts hs)).trans facts.factorA_0.2.2.2) fun p a b => by
    --> ⊢ matA s q p * f p = 0
    rw [(facts.factorA_5 s hs q hq p a).1.resolve_left b, zero_mul]).symm

lemma mat_eqA (s : ℕ) {l d u r : ℕ} (hl : l < bondA) (hd : d < bondA) (hu : u < bondA) (hr : r < bondA) :
    tenA s l r d u = scaleA * matA s (pairA l d) (pairA u r) := by
  have P := pairsA facts
  --> P : Pairs bondA classesA sizeA fstA sndA pairA slotA
  have a := P.one _ (P.two l hl d hd).1
  --> a : 0 < sizeA (pairA l d) ∧ ∀ m < sizeA (pairA l d), fstA (pairA l d) m < bondA ∧ sndA (pairA l d) m < bondA ∧ pairA (fstA (pairA l d) m) (sndA (pairA l d) m) = pairA l d ∧ slotA (fstA (pairA l d) m) (sndA (pairA l d) m) = m
  have b := P.one _ (P.two u hu r hr).1
  --> b : 0 < sizeA (pairA u r) ∧ ∀ m < sizeA (pairA u r), fstA (pairA u r) m < bondA ∧ sndA (pairA u r) m < bondA ∧ pairA (fstA (pairA u r) m) (sndA (pairA u r) m) = pairA u r ∧ slotA (fstA (pairA u r) m) (sndA (pairA u r) m) = m
  rw [matA, mul_div_cancel₀ _ facts.factorA_0.1.ne']
  --> ⊢ tenA s l r d u = tenA s (fstA (pairA l d) 0) (sndA (pairA u r) 0) (sndA (pairA l d) 0) (fstA (pairA u r) 0)
  exact (alikeA s (facts.factorA_6 l hl d hd) (facts.factorA_6 u hu r hr) ⟨(a.2 0 a.1).1, (a.2 0 a.1).2.1, hl, hd⟩
    ⟨(b.2 0 b.1).1, (b.2 0 b.1).2.1, hu, hr⟩).symm

omit facts in
lemma spread_nonnegA (q : ℕ) : 0 ≤ spreadA q := by unfold spreadA; /-> ⊢ 0 ≤ ∑ s ∈ range 2, ∑ p ∈ range (countA s q), |matA s q p| -/ positivity

lemma pairsB : Pairs bondB classesB sizeB fstB sndB pairB slotB := ⟨facts.factorB_1, facts.factorB_2⟩

lemma live_leB {s : ℕ} (hs : s < 2) : liveB s ≤ liveB 0 := by
  interval_cases s; /-> hs : 0 < 2  ⊢ liveB 0 ≤ liveB 0 -/ exacts [le_rfl, facts.factorB_0.2.2.1]

lemma live_ltB {q : ℕ} (hq : q < liveB 0) : q < classesB := hq.trans_le facts.factorB_0.2.2.2

lemma count_leB {s q : ℕ} (hs : s < 2) (hq : q < classesB) : countB s q ≤ liveB s := by
  have := facts.factorB_4 s hs q hq; /-> this : countB s q ≤ if q < liveB s then liveB s else 0 -/ split_ifs at this <;> omega

lemma count_zeroB {s q : ℕ} (hs : s < 2) (hq : q < classesB) (h : ¬q < liveB s) : countB s q = 0 := by
  have := facts.factorB_4 s hs q hq; rw [if_neg h] at this; /-> this : countB s q ≤ 0 -/ omega

lemma mat_nearB {s q p : ℕ} (hs : s < 2) (hq : q < liveB 0) (hp : p < liveB 0) : Near (matfB s q p) (matB s q p) ulp :=
  (facts.factorB_5 s hs q (live_ltB facts hq) p (live_ltB facts hp)).2

lemma mat_cutB {s q : ℕ} (hs : s < 2) (hq : q < classesB) (f : ℕ → ℝ) :
    ∑ p ∈ range (countB s q), matB s q p * f p = ∑ p ∈ range (classesB), matB s q p * f p :=
  (sum_cut (((count_leB facts hs hq).trans (live_leB facts hs)).trans facts.factorB_0.2.2.2) fun p a b => by
    --> ⊢ matB s q p * f p = 0
    rw [(facts.factorB_5 s hs q hq p a).1.resolve_left b, zero_mul]).symm

lemma mat_eqB (s : ℕ) {l d u r : ℕ} (hl : l < bondB) (hd : d < bondB) (hu : u < bondB) (hr : r < bondB) :
    tenB s l r d u = scaleB * matB s (pairB l d) (pairB u r) := by
  have P := pairsB facts
  --> P : Pairs bondB classesB sizeB fstB sndB pairB slotB
  have a := P.one _ (P.two l hl d hd).1
  --> a : 0 < sizeB (pairB l d) ∧ ∀ m < sizeB (pairB l d), fstB (pairB l d) m < bondB ∧ sndB (pairB l d) m < bondB ∧ pairB (fstB (pairB l d) m) (sndB (pairB l d) m) = pairB l d ∧ slotB (fstB (pairB l d) m) (sndB (pairB l d) m) = m
  have b := P.one _ (P.two u hu r hr).1
  --> b : 0 < sizeB (pairB u r) ∧ ∀ m < sizeB (pairB u r), fstB (pairB u r) m < bondB ∧ sndB (pairB u r) m < bondB ∧ pairB (fstB (pairB u r) m) (sndB (pairB u r) m) = pairB u r ∧ slotB (fstB (pairB u r) m) (sndB (pairB u r) m) = m
  rw [matB, mul_div_cancel₀ _ facts.factorB_0.1.ne']
  --> ⊢ tenB s l r d u = tenB s (fstB (pairB l d) 0) (sndB (pairB u r) 0) (sndB (pairB l d) 0) (fstB (pairB u r) 0)
  exact (alikeB s (facts.factorB_6 l hl d hd) (facts.factorB_6 u hu r hr) ⟨(a.2 0 a.1).1, (a.2 0 a.1).2.1, hl, hd⟩
    ⟨(b.2 0 b.1).1, (b.2 0 b.1).2.1, hu, hr⟩).symm

omit facts in
lemma spread_nonnegB (q : ℕ) : 0 ≤ spreadB q := by unfold spreadB; /-> ⊢ 0 ≤ ∑ s ∈ range 2, ∑ p ∈ range (countB s q), |matB s q p| -/ positivity

lemma gapK (h : SyF (fam numK dimK FK)) : (EE (fam numK dimK FK) (fam numK dimK FK) ^ 2).trace ≤ squareK ∧
    (EE (fam numK dimK FK) (fam numK dimK FK) ^ 4).trace ≤ fourthK := by
  have hF : ∀ s < numK, ∀ i < dimK, ∀ j < dimK, FK s i j = FK s j i := fun s a i b j c => h ⟨s, a⟩ ⟨i, b⟩ ⟨j, c⟩
  have hG : ∀ s i j, GK s i j = GK s j i := fun s i j => by simp only [GK, GfK, max_comm i, min_comm i]
  have e1 : ip (EE (fam numK dimK FK) (fam numK dimK FK)) (EE (fam numK dimK FK) (fam numK dimK FK)) = squareK := by
    rw [ip_fam hF hF]; /-> ⊢ ∑ s ∈ range numK, ∑ t ∈ range numK, (∑ i ∈ range dimK, (FK s i i * FK t i i + 2 * ∑ j ∈ range i, FK s i j * FK t i j)) ^ 2 = squareK -/ exact sum_tri _ fun s _ t _ => by simp only [mul_comm]
  have e2 := ip_fam (m' := membersK) hF fun s _ i _ j _ => hG s i j
  --> e2 : ip (EE (fam numK dimK FK) (fam numK dimK FK)) (EE (fam membersK dimK GK) (fam membersK dimK GK)) = ∑ s ∈ range numK, ∑ t ∈ range membersK, (∑ i ∈ range dimK, (FK s i i * GK t i i + 2 * ∑ j ∈ range i, FK s i j * GK t i j)) ^ 2
  have e3 := ip_fam (m := membersK) (m' := membersK) (n := dimK) (fun s _ i _ j _ => hG s i j) fun s _ i _ j _ => hG s i j
  --> e3 : ip (EE (fam membersK dimK GK) (fam membersK dimK GK)) (EE (fam membersK dimK GK) (fam membersK dimK GK)) = ∑ s ∈ range membersK, ∑ t ∈ range membersK, (∑ i ∈ range dimK, (GK s i i * GK t i i + 2 * ∑ j ∈ range i, GK s i j * GK t i j)) ^ 2
  refine ⟨by rw [(h.EE h).trace2, fro_ip, e1], ?_⟩
  --> ⊢ (EE (fam numK dimK FK) (fam numK dimK FK) ^ 4).trace ≤ fourthK
  refine (EE_fourth h (fam membersK dimK GK) (t := ∑ s ∈ range membersK, (rowPPK s s + 2 * ∑ u ∈ range s, rowPPK s u)) ?_).trans_eq
    (by rw [e1, e2, e3]; /-> ⊢ (√√(∑ s ∈ range membersK, (rowPPK s s + 2 * ∑ u ∈ range s, rowPPK s u)) + √|squareK - 2 * ∑ s ∈ range numK, ∑ t ∈ range membersK, (∑ i ∈ range dimK, (FK s i i * GK t i i + 2 * ∑ j ∈ range i, FK s i j * GK t i j)) ^ 2 + ∑ s ∈ range membersK, ∑ t ∈ range membersK, (∑ i ∈ range dimK, (GK s i i * GK t i i + 2 * ∑ j ∈ range i, GK s i j * GK t i j)) ^ 2|) ^ 4 = fourthK -/ rfl)
  --> ⊢ ∑ s, ∑ u, ∑ t, ∑ v, (∑ i, ∑ k, (∑ j, fam membersK dimK GK s i j * fam membersK dimK GK t k j) * ∑ j, fam membersK dimK GK u i j * fam membersK dimK GK v k j) ^ 2 ≤ ∑ s ∈ range membersK, (rowPPK s s + 2 * ∑ u ∈ range s, rowPPK s u)
  have n0 : ∀ s i j, Near (GfK s i j) (GK s i j) 0 := fun s i j => ⟨min_le_right _ _, by simp [GK]⟩
  have n1 : ∀ s < membersK, ∀ t < membersK, ∀ i < dimK, ∀ k ≤ i,
      Near (PfK s t i k) (∑ j ∈ range dimK, GK s i j * GK t k j) errPK := fun s a t b i c k d => by
    --> s : ℕ;  a : s < membersK;  t : ℕ;  b : t < membersK;  i : ℕ;  c : i < dimK;  k : ℕ;  d : k ≤ i
    --> ⊢ Near (PfK s t i k) (∑ j ∈ range dimK, GK s i j * GK t k j) errPK
    have e := facts.gapK_0 s a t b i c k (by omega)
    --> e : fabs (PfK s t i k) < 18014398509481984
    simp only [PfK, if_pos d, ← fmul.eq_1] at e ⊢
    --> e : fabs (fend8 (∑ x ∈ range dimK, fmul (GfK s i x) (GfK t k x) / 8) dimK) < 18014398509481984
    --> ⊢ Near (fend8 (∑ x ∈ range dimK, fmul (GfK s i x) (GfK t k x) / 8) dimK) … errPK
    exact fend8_near e ((acc8_err fun j _ => (n0 s i j).mul (n0 t k j)).trans (by simp [errPK, mul_add]))
  have n2 : ∀ s < membersK, ∀ t < membersK, ∀ u < membersK, ∀ v < membersK, quad dimK GK s t u v ^ 2 ≤ inPPK s t u v := by
    intro s a t b u c v d
    --> s : ℕ;  a : s < membersK;  t : ℕ;  b : t < membersK;  u : ℕ;  c : u < membersK;  v : ℕ
    --> d : v < membersK
    have p := sum_err (s := range dimK) fun i e => acc8_err (n := i + 0) fun k f =>
      (n1 t b s a i (mem_range.1 e) k (by omega)).mul' (n1 v d u c i (mem_range.1 e) k (by omega))
    --> p : |∑ i ∈ range dimK, (↑(∑ i_1 ∈ range (i + 0), fmul (PfK t s i i_1) (PfK v u i i_1) / 8) * (8 * ulp) - 2 * ↑(i + 0)) - ∑ i ∈ range dimK, ∑ i_1 ∈ range (i + 0), (∑ j ∈ range dimK, GK t i j * GK s i_1 j) * ∑ j ∈ range dimK, GK v i j * GK u i_1 j| ≤ ∑ i ∈ range dimK, ∑ i ∈ range (i + 0), (2 * ulp + errPK + (1 + errPK) * errPK + 8 * ulp)
    have q := sum_err (s := range dimK) fun i e => acc8_err (n := i + 1) fun k f =>
      (n1 s a t b i (mem_range.1 e) k (by omega)).mul' (n1 u c v d i (mem_range.1 e) k (by omega))
    --> q : |∑ i ∈ range dimK, (↑(∑ i_1 ∈ range (i + 1), fmul (PfK s t i i_1) (PfK u v i i_1) / 8) * (8 * ulp) - 2 * ↑(i + 1)) - ∑ i ∈ range dimK, ∑ i_1 ∈ range (i + 1), (∑ j ∈ range dimK, GK s i j * GK t i_1 j) * ∑ j ∈ range dimK, GK u i j * GK v i_1 j| ≤ ∑ i ∈ range dimK, ∑ i ∈ range (i + 1), (2 * ulp + errPK + (1 + errPK) * errPK + 8 * ulp)
    simp only [sum_const, card_range, nsmul_eq_mul] at p q
    --> p : … ≤ ∑ x ∈ range dimK, ↑(x + 0) * …;  q : … ≤ ∑ x ∈ range dimK, ↑(x + 1) * …
    refine sq_le_of_err (le_of_eq_of_le (congrArg abs ?_) (((abs_add_le _ _).trans (add_le_add p q)).trans_eq ?_))
    · rw [quad, sum_halves, add_sub_add_comm]
      simp only [halfPPK, ← fmul.eq_1]; congr! 6 <;> exact mul_comm _ _
    --> ⊢ ∑ x ∈ range dimK, ↑(x + 0) * (2 * ulp + errPK + (1 + errPK) * errPK + 8 * ulp) + ∑ x ∈ range dimK, ↑(x + 1) * (2 * ulp + errPK + (1 + errPK) * errPK + 8 * ulp) = errPPK
    · rw [errPPK, sum_range_succ, sum_range_one]
  refine le_trans (le_of_eq ?_) (sum_tri_le membersK (g := rowPPK)
    (f := fun s v => ∑ t ∈ range membersK, ∑ u ∈ range membersK, quad dimK GK s t u v ^ 2)
    (fun s v => sum_rg fun t _ => sum_rg fun u _ => by rw [(quad_flip _ hG s t u v).2]) fun s a v b => ?_)
  --> ⊢ … = ∑ i ∈ range membersK, ∑ j ∈ range membersK, ∑ t ∈ range membersK, ∑ u ∈ range membersK, quad dimK GK i t u j ^ 2
  · simp only [quad, sum_range, fam]; refine sum_congr rfl fun s _ => ?_
    --> s : Fin membersK;  x✝ : s ∈ univ
    --> ⊢ ∑ u, ∑ t, ∑ v, (∑ i, ∑ k, (∑ j, GK ↑s ↑i ↑j * GK ↑t ↑k ↑j) * ∑ j, GK ↑u ↑i ↑j * GK ↑v ↑k ↑j) ^ 2 = ∑ i, ∑ i_1, ∑ i_2, (∑ i_3, ∑ i_4, (∑ i, GK ↑s ↑i_3 ↑i * GK ↑i_1 ↑i_4 ↑i) * ∑ i_5, GK ↑i_2 ↑i_3 ↑i_5 * GK ↑i ↑i_4 ↑i_5) ^ 2
    rw [sum_comm_cycle]; /-> ⊢ ∑ z, ∑ x, ∑ y, (∑ i, ∑ k, (∑ j, GK ↑s ↑i ↑j * GK ↑y ↑k ↑j) * ∑ j, GK ↑x ↑i ↑j * GK ↑z ↑k ↑j) ^ 2 = … -/ exact sum_congr rfl fun v _ => sum_comm
  --> s : ℕ;  a : s < membersK;  v : ℕ;  b : v ≤ s
  --> ⊢ ∑ t ∈ range membersK, ∑ u ∈ range membersK, quad dimK GK s t u v ^ 2 ≤ rowPPK s v
  · rw [rowPPK, if_pos b]
    --> ⊢ … ≤ ∑ t ∈ range membersK, (inPPK s t t v + 2 * ∑ u ∈ range t, inPPK s t u v)
    exact sum_tri_le _ (g := fun t u => inPPK s t u v) (fun t u => by rw [(quad_flip _ hG s t u v).1])
      fun t c u d => n2 s a t c u (by omega) v (by omega)

lemma denseK (h : SyF (fam numK dimK FK)) {L : ℕ} (hL : 4 ≤ L) : (EE (fam numK dimK FK) (fam numK dimK FK) ^ L).trace ≤ ringK L := by
  have m : Mom (EE (fam numK dimK FK) (fam numK dimK FK)) vvK vEvK vEEvK := by
    let Y : Matrix (Fin dimK) (Fin rankK) ℝ := .of fun i c => trialK c i
    refine ⟨vc (Y * Yᵀ), ?_⟩
    --> ⊢ vc (Y * Yᵀ) ⬝ᵥ vc (Y * Yᵀ) ≤ vvK ∧ vEvK ≤ vc (Y * Yᵀ) ⬝ᵥ EE (fam numK dimK FK) (fam numK dimK FK) *ᵥ vc (Y * Yᵀ) ∧ EE (fam numK dimK FK) (fam numK dimK FK) *ᵥ vc (Y * Yᵀ) ⬝ᵥ EE (fam numK dimK FK) (fam numK dimK FK) *ᵥ vc (Y * Yᵀ) ≤ vEEvK
    simp only [EE_vc, vc_dot]
    --> ⊢ ip (Y * Yᵀ) (Y * Yᵀ) ≤ vvK ∧ vEvK ≤ ip (Y * Yᵀ) (fan (fam numK dimK FK) Y * (fan (fam numK dimK FK) Y)ᵀ) ∧ ip (fan (fam numK dimK FK) Y * (fan (fam numK dimK FK) Y)ᵀ) (fan (fam numK dimK FK) Y * (fan (fam numK dimK FK) Y)ᵀ) ≤ vEEvK
    simp only [vvK, vEvK, vEEvK, vK, EvK, MK, sum_range, ip, Matrix.mul_apply, transpose_apply, fan, of_apply, Y, fam,
      Fintype.sum_prod_type, le_refl, and_self]
  exact le_min (m.trace_le (h.EE h) (by decide) (by decide) (gapK facts h).1 (by omega))
    (m.trace_le (h.EE h) (by decide) (by decide) (gapK facts h).2 hL)

omit facts in
lemma stripK_eq (s : Fin (2 ^ 4)) (i j : Fin (bondA ^ 4)) : stripK s i j =
    strip 4 (ten bondA tenA) (finFunctionFinEquiv.symm s) (finFunctionFinEquiv.symm i) (finFunctionFinEquiv.symm j) := by
  rw [strip, cyc_four]; simp only [stripK, halfK, sum_range]; rfl

lemma crude0_le {L : ℕ} (hL : 4 ≤ L) : Z2 (dbl (ten bondA tenA) (ten bondA tenA)) 4 L ≤ crude0 L := by
  have h : ∀ s i j, fam (2 ^ 4) (bondA ^ 4) FK s i j = scaleK *
      strip 4 (ten bondA tenA) (finFunctionFinEquiv.symm s) (finFunctionFinEquiv.symm i) (finFunctionFinEquiv.symm j) := fun s i j => by
    --> s : Fin (2 ^ 4);  i j : Fin (bondA ^ 4)
    --> ⊢ fam (2 ^ 4) (bondA ^ 4) FK s i j = scaleK * strip 4 (ten bondA tenA) (finFunctionFinEquiv.symm s) (finFunctionFinEquiv.symm i) (finFunctionFinEquiv.symm j)
    rw [← stripK_eq]
    --> ⊢ fam (2 ^ 4) (bondA ^ 4) FK s i j = scaleK * stripK ↑s ↑i ↑j
    refine lower_half (f := lowK s) (g := fun i j => scaleK * stripK s i j) ?_ (fun h => if_pos h) (fun h => if_pos h)
    --> ⊢ scaleK * stripK ↑s ↑i ↑j = scaleK * stripK ↑s ↑j ↑i
    simp only [stripK_eq, strip]; congr 2; funext k l r; /-> k : Fin 4;  l r : Fin bondA  ⊢ ten bondA tenA (finFunctionFinEquiv.symm s k) l r (finFunctionFinEquiv.symm i k) (finFunctionFinEquiv.symm j k) = ten bondA tenA (finFunctionFinEquiv.symm s k) l r (finFunctionFinEquiv.symm j k) (finFunctionFinEquiv.symm i k) -/ exact (sqA facts _).ud ..
  have s0 := facts.strip_0
  --> s0 : 0 < scaleK
  rw [Z2_strip _ (by omega), crude0, le_div_iff₀' (by positivity), ← trace_family _ _ h (by omega)]
  --> ⊢ (EE (fam (2 ^ 4) (bondA ^ 4) FK) (fam (2 ^ 4) (bondA ^ 4) FK) ^ L).trace ≤ ringK L
  exact denseK facts (fun s i j => by simp only [fam, FK, max_comm, min_comm]) hL

lemma gapU (h : SyF (fam numU dimU FU)) : (EE (fam numU dimU FU) (fam numU dimU FU) ^ 2).trace ≤ squareU ∧
    (EE (fam numU dimU FU) (fam numU dimU FU) ^ 4).trace ≤ fourthU := by
  have hF : ∀ s < numU, ∀ i < dimU, ∀ j < dimU, FU s i j = FU s j i := fun s a i b j c => h ⟨s, a⟩ ⟨i, b⟩ ⟨j, c⟩
  have hG : ∀ s i j, GU s i j = GU s j i := fun s i j => by simp only [GU, GfU, max_comm i, min_comm i]
  have e1 : ip (EE (fam numU dimU FU) (fam numU dimU FU)) (EE (fam numU dimU FU) (fam numU dimU FU)) = squareU := by
    rw [ip_fam hF hF]; /-> ⊢ ∑ s ∈ range numU, ∑ t ∈ range numU, (∑ i ∈ range dimU, (FU s i i * FU t i i + 2 * ∑ j ∈ range i, FU s i j * FU t i j)) ^ 2 = squareU -/ exact sum_tri _ fun s _ t _ => by simp only [mul_comm]
  have e2 := ip_fam (m' := membersU) hF fun s _ i _ j _ => hG s i j
  --> e2 : ip (EE (fam numU dimU FU) (fam numU dimU FU)) (EE (fam membersU dimU GU) (fam membersU dimU GU)) = ∑ s ∈ range numU, ∑ t ∈ range membersU, (∑ i ∈ range dimU, (FU s i i * GU t i i + 2 * ∑ j ∈ range i, FU s i j * GU t i j)) ^ 2
  have e3 := ip_fam (m := membersU) (m' := membersU) (n := dimU) (fun s _ i _ j _ => hG s i j) fun s _ i _ j _ => hG s i j
  --> e3 : ip (EE (fam membersU dimU GU) (fam membersU dimU GU)) (EE (fam membersU dimU GU) (fam membersU dimU GU)) = ∑ s ∈ range membersU, ∑ t ∈ range membersU, (∑ i ∈ range dimU, (GU s i i * GU t i i + 2 * ∑ j ∈ range i, GU s i j * GU t i j)) ^ 2
  refine ⟨by rw [(h.EE h).trace2, fro_ip, e1], ?_⟩
  --> ⊢ (EE (fam numU dimU FU) (fam numU dimU FU) ^ 4).trace ≤ fourthU
  refine (EE_fourth h (fam membersU dimU GU) (t := ∑ s ∈ range membersU, (rowPPU s s + 2 * ∑ u ∈ range s, rowPPU s u)) ?_).trans_eq
    (by rw [e1, e2, e3]; /-> ⊢ (√√(∑ s ∈ range membersU, (rowPPU s s + 2 * ∑ u ∈ range s, rowPPU s u)) + √|squareU - 2 * ∑ s ∈ range numU, ∑ t ∈ range membersU, (∑ i ∈ range dimU, (FU s i i * GU t i i + 2 * ∑ j ∈ range i, FU s i j * GU t i j)) ^ 2 + ∑ s ∈ range membersU, ∑ t ∈ range membersU, (∑ i ∈ range dimU, (GU s i i * GU t i i + 2 * ∑ j ∈ range i, GU s i j * GU t i j)) ^ 2|) ^ 4 = fourthU -/ rfl)
  --> ⊢ ∑ s, ∑ u, ∑ t, ∑ v, (∑ i, ∑ k, (∑ j, fam membersU dimU GU s i j * fam membersU dimU GU t k j) * ∑ j, fam membersU dimU GU u i j * fam membersU dimU GU v k j) ^ 2 ≤ ∑ s ∈ range membersU, (rowPPU s s + 2 * ∑ u ∈ range s, rowPPU s u)
  have n0 : ∀ s i j, Near (GfU s i j) (GU s i j) 0 := fun s i j => ⟨min_le_right _ _, by simp [GU]⟩
  have n1 : ∀ s < membersU, ∀ t < membersU, ∀ i < dimU, ∀ k ≤ i,
      Near (PfU s t i k) (∑ j ∈ range dimU, GU s i j * GU t k j) errPU := fun s a t b i c k d => by
    --> s : ℕ;  a : s < membersU;  t : ℕ;  b : t < membersU;  i : ℕ;  c : i < dimU;  k : ℕ;  d : k ≤ i
    --> ⊢ Near (PfU s t i k) (∑ j ∈ range dimU, GU s i j * GU t k j) errPU
    have e := facts.gapU_0 s a t b i c k (by omega)
    --> e : fabs (PfU s t i k) < 18014398509481984
    simp only [PfU, if_pos d, ← fmul.eq_1] at e ⊢
    --> e : fabs (fend8 (∑ x ∈ range dimU, fmul (GfU s i x) (GfU t k x) / 8) dimU) < 18014398509481984
    --> ⊢ Near (fend8 (∑ x ∈ range dimU, fmul (GfU s i x) (GfU t k x) / 8) dimU) … errPU
    exact fend8_near e ((acc8_err fun j _ => (n0 s i j).mul (n0 t k j)).trans (by simp [errPU, mul_add]))
  have n2 : ∀ s < membersU, ∀ t < membersU, ∀ u < membersU, ∀ v < membersU, quad dimU GU s t u v ^ 2 ≤ inPPU s t u v := by
    intro s a t b u c v d
    --> s : ℕ;  a : s < membersU;  t : ℕ;  b : t < membersU;  u : ℕ;  c : u < membersU;  v : ℕ
    --> d : v < membersU
    have p := sum_err (s := range dimU) fun i e => acc8_err (n := i + 0) fun k f =>
      (n1 t b s a i (mem_range.1 e) k (by omega)).mul' (n1 v d u c i (mem_range.1 e) k (by omega))
    --> p : |∑ i ∈ range dimU, (↑(∑ i_1 ∈ range (i + 0), fmul (PfU t s i i_1) (PfU v u i i_1) / 8) * (8 * ulp) - 2 * ↑(i + 0)) - ∑ i ∈ range dimU, ∑ i_1 ∈ range (i + 0), (∑ j ∈ range dimU, GU t i j * GU s i_1 j) * ∑ j ∈ range dimU, GU v i j * GU u i_1 j| ≤ ∑ i ∈ range dimU, ∑ i ∈ range (i + 0), (2 * ulp + errPU + (1 + errPU) * errPU + 8 * ulp)
    have q := sum_err (s := range dimU) fun i e => acc8_err (n := i + 1) fun k f =>
      (n1 s a t b i (mem_range.1 e) k (by omega)).mul' (n1 u c v d i (mem_range.1 e) k (by omega))
    --> q : |∑ i ∈ range dimU, (↑(∑ i_1 ∈ range (i + 1), fmul (PfU s t i i_1) (PfU u v i i_1) / 8) * (8 * ulp) - 2 * ↑(i + 1)) - ∑ i ∈ range dimU, ∑ i_1 ∈ range (i + 1), (∑ j ∈ range dimU, GU s i j * GU t i_1 j) * ∑ j ∈ range dimU, GU u i j * GU v i_1 j| ≤ ∑ i ∈ range dimU, ∑ i ∈ range (i + 1), (2 * ulp + errPU + (1 + errPU) * errPU + 8 * ulp)
    simp only [sum_const, card_range, nsmul_eq_mul] at p q
    --> p : … ≤ ∑ x ∈ range dimU, ↑(x + 0) * …;  q : … ≤ ∑ x ∈ range dimU, ↑(x + 1) * …
    refine sq_le_of_err (le_of_eq_of_le (congrArg abs ?_) (((abs_add_le _ _).trans (add_le_add p q)).trans_eq ?_))
    · rw [quad, sum_halves, add_sub_add_comm]
      simp only [halfPPU, ← fmul.eq_1]; congr! 6 <;> exact mul_comm _ _
    --> ⊢ ∑ x ∈ range dimU, ↑(x + 0) * (2 * ulp + errPU + (1 + errPU) * errPU + 8 * ulp) + ∑ x ∈ range dimU, ↑(x + 1) * (2 * ulp + errPU + (1 + errPU) * errPU + 8 * ulp) = errPPU
    · rw [errPPU, sum_range_succ, sum_range_one]
  refine le_trans (le_of_eq ?_) (sum_tri_le membersU (g := rowPPU)
    (f := fun s v => ∑ t ∈ range membersU, ∑ u ∈ range membersU, quad dimU GU s t u v ^ 2)
    (fun s v => sum_rg fun t _ => sum_rg fun u _ => by rw [(quad_flip _ hG s t u v).2]) fun s a v b => ?_)
  --> ⊢ … = ∑ i ∈ range membersU, ∑ j ∈ range membersU, ∑ t ∈ range membersU, ∑ u ∈ range membersU, quad dimU GU i t u j ^ 2
  · simp only [quad, sum_range, fam]; refine sum_congr rfl fun s _ => ?_
    --> s : Fin membersU;  x✝ : s ∈ univ
    --> ⊢ ∑ u, ∑ t, ∑ v, (∑ i, ∑ k, (∑ j, GU ↑s ↑i ↑j * GU ↑t ↑k ↑j) * ∑ j, GU ↑u ↑i ↑j * GU ↑v ↑k ↑j) ^ 2 = ∑ i, ∑ i_1, ∑ i_2, (∑ i_3, ∑ i_4, (∑ i, GU ↑s ↑i_3 ↑i * GU ↑i_1 ↑i_4 ↑i) * ∑ i_5, GU ↑i_2 ↑i_3 ↑i_5 * GU ↑i ↑i_4 ↑i_5) ^ 2
    rw [sum_comm_cycle]; /-> ⊢ ∑ z, ∑ x, ∑ y, (∑ i, ∑ k, (∑ j, GU ↑s ↑i ↑j * GU ↑y ↑k ↑j) * ∑ j, GU ↑x ↑i ↑j * GU ↑z ↑k ↑j) ^ 2 = … -/ exact sum_congr rfl fun v _ => sum_comm
  --> s : ℕ;  a : s < membersU;  v : ℕ;  b : v ≤ s
  --> ⊢ ∑ t ∈ range membersU, ∑ u ∈ range membersU, quad dimU GU s t u v ^ 2 ≤ rowPPU s v
  · rw [rowPPU, if_pos b]
    --> ⊢ … ≤ ∑ t ∈ range membersU, (inPPU s t t v + 2 * ∑ u ∈ range t, inPPU s t u v)
    exact sum_tri_le _ (g := fun t u => inPPU s t u v) (fun t u => by rw [(quad_flip _ hG s t u v).1])
      fun t c u d => n2 s a t c u (by omega) v (by omega)

lemma denseU (h : SyF (fam numU dimU FU)) {L : ℕ} (hL : 4 ≤ L) : (EE (fam numU dimU FU) (fam numU dimU FU) ^ L).trace ≤ ringU L := by
  have m : Mom (EE (fam numU dimU FU) (fam numU dimU FU)) vvU vEvU vEEvU := by
    let Y : Matrix (Fin dimU) (Fin rankU) ℝ := .of fun i c => trialU c i
    refine ⟨vc (Y * Yᵀ), ?_⟩
    --> ⊢ vc (Y * Yᵀ) ⬝ᵥ vc (Y * Yᵀ) ≤ vvU ∧ vEvU ≤ vc (Y * Yᵀ) ⬝ᵥ EE (fam numU dimU FU) (fam numU dimU FU) *ᵥ vc (Y * Yᵀ) ∧ EE (fam numU dimU FU) (fam numU dimU FU) *ᵥ vc (Y * Yᵀ) ⬝ᵥ EE (fam numU dimU FU) (fam numU dimU FU) *ᵥ vc (Y * Yᵀ) ≤ vEEvU
    simp only [EE_vc, vc_dot]
    --> ⊢ ip (Y * Yᵀ) (Y * Yᵀ) ≤ vvU ∧ vEvU ≤ ip (Y * Yᵀ) (fan (fam numU dimU FU) Y * (fan (fam numU dimU FU) Y)ᵀ) ∧ ip (fan (fam numU dimU FU) Y * (fan (fam numU dimU FU) Y)ᵀ) (fan (fam numU dimU FU) Y * (fan (fam numU dimU FU) Y)ᵀ) ≤ vEEvU
    simp only [vvU, vEvU, vEEvU, vU, EvU, MU, sum_range, ip, Matrix.mul_apply, transpose_apply, fan, of_apply, Y, fam,
      Fintype.sum_prod_type, le_refl, and_self]
  exact le_min (m.trace_le (h.EE h) (by decide) (by decide) (gapU facts h).1 (by omega))
    (m.trace_le (h.EE h) (by decide) (by decide) (gapU facts h).2 hL)

lemma tube_le : U3 sqrtz 4 4 tube := by
  have h0 : ∀ l r u d : Fin (2 ^ 4), loopU l r u d = loop sqrtz (finFunctionFinEquiv.symm l) (finFunctionFinEquiv.symm r)
      (finFunctionFinEquiv.symm u) (finFunctionFinEquiv.symm d) := fun l r u d => by
    --> l r u d : Fin (2 ^ 4)
    --> ⊢ loopU ↑l ↑r ↑u ↑d = loop sqrtz (finFunctionFinEquiv.symm l) (finFunctionFinEquiv.symm r) (finFunctionFinEquiv.symm u) (finFunctionFinEquiv.symm d)
    rw [loop, cyc_four]; simp only [loopU, sum_range]; rfl
  let e : Fin (2 ^ 4 * 2 ^ 4) ≃ (Fin 4 → Fin 2) × (Fin 4 → Fin 2) :=
    finProdFinEquiv.symm.trans (finFunctionFinEquiv.symm.prodCongr finFunctionFinEquiv.symm)
  have h : ∀ s i j, fam (2 ^ 4 * 2 ^ 4) (2 ^ 4 * 2 ^ 4) FU s i j = scaleU * half (loop sqrtz) (e s) (e i) (e j) := fun s i j => by
    --> s i j : Fin (2 ^ 4 * 2 ^ 4)
    --> ⊢ fam (2 ^ 4 * 2 ^ 4) (2 ^ 4 * 2 ^ 4) FU s i j = scaleU * half (loop sqrtz) (e s) (e i) (e j)
    rw [fam, FU, half, sum_range, ← finFunctionFinEquiv.symm.sum_comp]
    --> ⊢ scaleU * ∑ i_1, loopU (↑s / 2 ^ 4) (↑i_1) (↑i / 2 ^ 4) (↑j / 2 ^ 4) * loopU (↑i_1) (↑s % 2 ^ 4) (↑i % 2 ^ 4) (↑j % 2 ^ 4) = scaleU * ∑ i_1, loop sqrtz (e s).1 (finFunctionFinEquiv.symm i_1) (e i).1 (e j).1 * loop sqrtz (finFunctionFinEquiv.symm i_1) (e s).2 (e i).2 (e j).2
    refine congrArg _ (sum_congr rfl fun m _ => ?_)
    --> m : Fin (2 ^ 4);  x✝ : m ∈ univ
    --> ⊢ loopU (↑s / 2 ^ 4) (↑m) (↑i / 2 ^ 4) (↑j / 2 ^ 4) * loopU (↑m) (↑s % 2 ^ 4) (↑i % 2 ^ 4) (↑j % 2 ^ 4) = loop sqrtz (e s).1 (finFunctionFinEquiv.symm m) (e i).1 (e j).1 * loop sqrtz (finFunctionFinEquiv.symm m) (e s).2 (e i).2 (e j).2
    exact congrArg₂ _ (h0 s.divNat m i.divNat j.divNat) (h0 m s.modNat i.modNat j.modNat)
  have s0 := facts.tube_0
  --> s0 : 0 < scaleU
  have sy : SyF (fam (2 ^ 4 * 2 ^ 4) (2 ^ 4 * 2 ^ 4) FU) := fun s i j => by
    --> s i j : Fin (2 ^ 4 * 2 ^ 4)
    --> ⊢ fam (2 ^ 4 * 2 ^ 4) (2 ^ 4 * 2 ^ 4) FU s i j = fam (2 ^ 4 * 2 ^ 4) (2 ^ 4 * 2 ^ 4) FU s j i
    rw [h, h]; /-> ⊢ scaleU * half (loop sqrtz) (e s) (e i) (e j) = scaleU * half (loop sqrtz) (e s) (e j) (e i) -/ exact congrArg _ (sum_congr rfl fun m _ => congrArg₂ _ (loop_ud ..) (loop_ud ..))
  have key : ∀ N, 4 ≤ N → (TM sqrtz (sh 4 4) ^ N).trace ≤ ringU N / (scaleU ^ 2) ^ N := fun N hN => by
    --> N : ℕ;  hN : 4 ≤ N  ⊢ (TM sqrtz (sh 4 4) ^ N).trace ≤ ringU N / (scaleU ^ 2) ^ N
    rw [tube_half _ (by omega), le_div_iff₀' (by positivity), ← trace_family _ _ h (by omega)]
    --> ⊢ (EE (fam (2 ^ 4 * 2 ^ 4) (2 ^ 4 * 2 ^ 4) FU) (fam (2 ^ 4 * 2 ^ 4) (2 ^ 4 * 2 ^ 4) FU) ^ N).trace ≤ ringU N
    exact denseU facts sy hN
  exact U3.of_trace (by decide) (by decide) (by decide) (key 1000 (by decide))

lemma crude2_le {L : ℕ} (hL : 4 ≤ L) : Z2 (dbl (ten bondB tenB) (ten bondB tenB)) 4 L ≤ crude2 L :=
  ((tube_le facts).mono (by decide) (by decide) (by decide) (by decide) le_rfl hL).crude pepsB (crude0_le facts hL)

lemma crude1_le {L : ℕ} (hL : 4 ≤ L) : Z2 (dbl (ten bondA tenA) (ten bondB tenB)) 4 L ≤ crude1 L := by
  have h0 := crude0_le facts hL
  --> h0 : Z2 (dbl (ten bondA tenA) (ten bondA tenA)) 4 L ≤ crude0 L
  have h2 := crude2_le facts hL
  --> h2 : Z2 (dbl (ten bondB tenB) (ten bondB tenB)) 4 L ≤ crude2 L
  rw [← peps_dot] at h0 h2 ⊢
  --> h0 : peps 4 L (ten bondA tenA) ⬝ᵥ peps 4 L (ten bondA tenA) ≤ crude0 L
  --> h2 : peps 4 L (ten bondB tenB) ⬝ᵥ peps 4 L (ten bondB tenB) ≤ crude2 L
  --> ⊢ peps 4 L (ten bondA tenA) ⬝ᵥ peps 4 L (ten bondB tenB) ≤ crude1 L
  exact dot_le (pow_pos (tube_le facts).1 _) h0 h2

lemma crude3_le {L : ℕ} (hL : 4 ≤ L) : Z2 (dbl (ten bondB tenB) (ten bondB tenB)) 4 L ≤ crude3 L := crude2_le facts hL

lemma mirrored0 (s : ℕ) {l r u d : ℕ} (a : l < num0) (b : r < num0) (c : u < num0) (e : d < num0) :
    tenA s (mirror0 l / bondA) (mirror0 r / bondA) (mirror0 u / bondA) (mirror0 d / bondA) *
      tenA s (mirror0 l % bondA) (mirror0 r % bondA) (mirror0 u % bondA) (mirror0 d % bondA) =
    tenA s (l / bondA) (r / bondA) (u / bondA) (d / bondA) * tenA s (l % bondA) (r % bondA) (u % bondA) (d % bondA) := by
  simp only [facts.same0_0 _ a, facts.same0_0 _ b, facts.same0_0 _ c, facts.same0_0 _ e]

lemma gap0 (h : SyF (fam num0 dim0 F0)) : (EE (fam num0 dim0 F0) (fam num0 dim0 F0) ^ 2).trace ≤ square0 ∧
    (EE (fam num0 dim0 F0) (fam num0 dim0 F0) ^ 4).trace ≤ fourth0 := by
  have hF : ∀ s < num0, ∀ i < dim0, ∀ j < dim0, F0 s i j = F0 s j i := fun s a i b j c => h ⟨s, a⟩ ⟨i, b⟩ ⟨j, c⟩
  have hG : ∀ s i j, G0 s i j = G0 s j i := fun s i j => by simp only [G0, Gf0, max_comm i, min_comm i]
  have e1 : ip (EE (fam num0 dim0 F0) (fam num0 dim0 F0)) (EE (fam num0 dim0 F0) (fam num0 dim0 F0)) = square0 := by
    rw [ip_fam hF hF]; /-> ⊢ ∑ s ∈ range num0, ∑ t ∈ range num0, (∑ i ∈ range dim0, (F0 s i i * F0 t i i + 2 * ∑ j ∈ range i, F0 s i j * F0 t i j)) ^ 2 = square0 -/ exact sum_tri _ fun s _ t _ => by simp only [mul_comm]
  have e2 := ip_fam (m' := members0) hF fun s _ i _ j _ => hG s i j
  --> e2 : ip (EE (fam num0 dim0 F0) (fam num0 dim0 F0)) (EE (fam members0 dim0 G0) (fam members0 dim0 G0)) = ∑ s ∈ range num0, ∑ t ∈ range members0, (∑ i ∈ range dim0, (F0 s i i * G0 t i i + 2 * ∑ j ∈ range i, F0 s i j * G0 t i j)) ^ 2
  have e3 := ip_fam (m := members0) (m' := members0) (n := dim0) (fun s _ i _ j _ => hG s i j) fun s _ i _ j _ => hG s i j
  --> e3 : ip (EE (fam members0 dim0 G0) (fam members0 dim0 G0)) (EE (fam members0 dim0 G0) (fam members0 dim0 G0)) = ∑ s ∈ range members0, ∑ t ∈ range members0, (∑ i ∈ range dim0, (G0 s i i * G0 t i i + 2 * ∑ j ∈ range i, G0 s i j * G0 t i j)) ^ 2
  refine ⟨by rw [(h.EE h).trace2, fro_ip, e1], ?_⟩
  --> ⊢ (EE (fam num0 dim0 F0) (fam num0 dim0 F0) ^ 4).trace ≤ fourth0
  refine (EE_fourth h (fam members0 dim0 G0) (t := ∑ s ∈ range members0, (rowPP0 s s + 2 * ∑ u ∈ range s, rowPP0 s u)) ?_).trans_eq
    (by rw [e1, e2, e3]; /-> ⊢ (√√(∑ s ∈ range members0, (rowPP0 s s + 2 * ∑ u ∈ range s, rowPP0 s u)) + √|square0 - 2 * ∑ s ∈ range num0, ∑ t ∈ range members0, (∑ i ∈ range dim0, (F0 s i i * G0 t i i + 2 * ∑ j ∈ range i, F0 s i j * G0 t i j)) ^ 2 + ∑ s ∈ range members0, ∑ t ∈ range members0, (∑ i ∈ range dim0, (G0 s i i * G0 t i i + 2 * ∑ j ∈ range i, G0 s i j * G0 t i j)) ^ 2|) ^ 4 = fourth0 -/ rfl)
  --> ⊢ ∑ s, ∑ u, ∑ t, ∑ v, (∑ i, ∑ k, (∑ j, fam members0 dim0 G0 s i j * fam members0 dim0 G0 t k j) * ∑ j, fam members0 dim0 G0 u i j * fam members0 dim0 G0 v k j) ^ 2 ≤ ∑ s ∈ range members0, (rowPP0 s s + 2 * ∑ u ∈ range s, rowPP0 s u)
  have n0 : ∀ s i j, Near (Gf0 s i j) (G0 s i j) 0 := fun s i j => ⟨min_le_right _ _, by simp [G0]⟩
  have n1 : ∀ s < members0, ∀ t < members0, ∀ i < dim0, ∀ k ≤ i,
      Near (Pf0 s t i k) (∑ j ∈ range dim0, G0 s i j * G0 t k j) errP0 := fun s a t b i c k d => by
    --> s : ℕ;  a : s < members0;  t : ℕ;  b : t < members0;  i : ℕ;  c : i < dim0;  k : ℕ;  d : k ≤ i
    --> ⊢ Near (Pf0 s t i k) (∑ j ∈ range dim0, G0 s i j * G0 t k j) errP0
    have e := facts.gap0_0 s a t b i c k (by omega)
    --> e : fabs (Pf0 s t i k) < 18014398509481984
    simp only [Pf0, if_pos d, ← fmul.eq_1] at e ⊢
    --> e : fabs (fend8 (∑ x ∈ range dim0, fmul (Gf0 s i x) (Gf0 t k x) / 8) dim0) < 18014398509481984
    --> ⊢ Near (fend8 (∑ x ∈ range dim0, fmul (Gf0 s i x) (Gf0 t k x) / 8) dim0) … errP0
    exact fend8_near e ((acc8_err fun j _ => (n0 s i j).mul (n0 t k j)).trans (by simp [errP0, mul_add]))
  have n2 : ∀ s < members0, ∀ t < members0, ∀ u < members0, ∀ v < members0, quad dim0 G0 s t u v ^ 2 ≤ inPP0 s t u v := by
    intro s a t b u c v d
    --> s : ℕ;  a : s < members0;  t : ℕ;  b : t < members0;  u : ℕ;  c : u < members0;  v : ℕ
    --> d : v < members0
    have p := sum_err (s := range dim0) fun i e => acc8_err (n := i + 0) fun k f =>
      (n1 t b s a i (mem_range.1 e) k (by omega)).mul' (n1 v d u c i (mem_range.1 e) k (by omega))
    --> p : |∑ i ∈ range dim0, (↑(∑ i_1 ∈ range (i + 0), fmul (Pf0 t s i i_1) (Pf0 v u i i_1) / 8) * (8 * ulp) - 2 * ↑(i + 0)) - ∑ i ∈ range dim0, ∑ i_1 ∈ range (i + 0), (∑ j ∈ range dim0, G0 t i j * G0 s i_1 j) * ∑ j ∈ range dim0, G0 v i j * G0 u i_1 j| ≤ ∑ i ∈ range dim0, ∑ i ∈ range (i + 0), (2 * ulp + errP0 + (1 + errP0) * errP0 + 8 * ulp)
    have q := sum_err (s := range dim0) fun i e => acc8_err (n := i + 1) fun k f =>
      (n1 s a t b i (mem_range.1 e) k (by omega)).mul' (n1 u c v d i (mem_range.1 e) k (by omega))
    --> q : |∑ i ∈ range dim0, (↑(∑ i_1 ∈ range (i + 1), fmul (Pf0 s t i i_1) (Pf0 u v i i_1) / 8) * (8 * ulp) - 2 * ↑(i + 1)) - ∑ i ∈ range dim0, ∑ i_1 ∈ range (i + 1), (∑ j ∈ range dim0, G0 s i j * G0 t i_1 j) * ∑ j ∈ range dim0, G0 u i j * G0 v i_1 j| ≤ ∑ i ∈ range dim0, ∑ i ∈ range (i + 1), (2 * ulp + errP0 + (1 + errP0) * errP0 + 8 * ulp)
    simp only [sum_const, card_range, nsmul_eq_mul] at p q
    --> p : … ≤ ∑ x ∈ range dim0, ↑(x + 0) * …;  q : … ≤ ∑ x ∈ range dim0, ↑(x + 1) * …
    refine sq_le_of_err (le_of_eq_of_le (congrArg abs ?_) (((abs_add_le _ _).trans (add_le_add p q)).trans_eq ?_))
    · rw [quad, sum_halves, add_sub_add_comm]
      simp only [halfPP0, ← fmul.eq_1]; congr! 6 <;> exact mul_comm _ _
    --> ⊢ ∑ x ∈ range dim0, ↑(x + 0) * (2 * ulp + errP0 + (1 + errP0) * errP0 + 8 * ulp) + ∑ x ∈ range dim0, ↑(x + 1) * (2 * ulp + errP0 + (1 + errP0) * errP0 + 8 * ulp) = errPP0
    · rw [errPP0, sum_range_succ, sum_range_one]
  refine le_trans (le_of_eq ?_) (sum_tri_le members0 (g := rowPP0)
    (f := fun s v => ∑ t ∈ range members0, ∑ u ∈ range members0, quad dim0 G0 s t u v ^ 2)
    (fun s v => sum_rg fun t _ => sum_rg fun u _ => by rw [(quad_flip _ hG s t u v).2]) fun s a v b => ?_)
  --> ⊢ … = ∑ i ∈ range members0, ∑ j ∈ range members0, ∑ t ∈ range members0, ∑ u ∈ range members0, quad dim0 G0 i t u j ^ 2
  · simp only [quad, sum_range, fam]; refine sum_congr rfl fun s _ => ?_
    --> s : Fin members0;  x✝ : s ∈ univ
    --> ⊢ ∑ u, ∑ t, ∑ v, (∑ i, ∑ k, (∑ j, G0 ↑s ↑i ↑j * G0 ↑t ↑k ↑j) * ∑ j, G0 ↑u ↑i ↑j * G0 ↑v ↑k ↑j) ^ 2 = ∑ i, ∑ i_1, ∑ i_2, (∑ i_3, ∑ i_4, (∑ i, G0 ↑s ↑i_3 ↑i * G0 ↑i_1 ↑i_4 ↑i) * ∑ i_5, G0 ↑i_2 ↑i_3 ↑i_5 * G0 ↑i ↑i_4 ↑i_5) ^ 2
    rw [sum_comm_cycle]; /-> ⊢ ∑ z, ∑ x, ∑ y, (∑ i, ∑ k, (∑ j, G0 ↑s ↑i ↑j * G0 ↑y ↑k ↑j) * ∑ j, G0 ↑x ↑i ↑j * G0 ↑z ↑k ↑j) ^ 2 = … -/ exact sum_congr rfl fun v _ => sum_comm
  --> s : ℕ;  a : s < members0;  v : ℕ;  b : v ≤ s
  --> ⊢ ∑ t ∈ range members0, ∑ u ∈ range members0, quad dim0 G0 s t u v ^ 2 ≤ rowPP0 s v
  · rw [rowPP0, if_pos b]
    --> ⊢ … ≤ ∑ t ∈ range members0, (inPP0 s t t v + 2 * ∑ u ∈ range t, inPP0 s t u v)
    exact sum_tri_le _ (g := fun t u => inPP0 s t u v) (fun t u => by rw [(quad_flip _ hG s t u v).1])
      fun t c u d => n2 s a t c u (by omega) v (by omega)

lemma power_le0 (h : SyF (fam num0 dim0 F0)) : (EE (fam num0 dim0 F0) (fam num0 dim0 F0) ^ width 0).trace ≤ power0 := by
  rw [facts.peps_1]; /-> ⊢ (EE (fam num0 dim0 F0) (fam num0 dim0 F0) ^ 4).trace ≤ power0 -/ exact (gap0 facts h).2

lemma base_le0 {L : ℕ} (hL : width 0 ≤ L) : Z2 (dbl (ten bondA tenA) (ten bondA tenA)) (width 0) L ≤ crude0 L := by
  rw [facts.peps_1] at hL ⊢; /-> hL : 4 ≤ L  ⊢ Z2 (dbl (ten bondA tenA) (ten bondA tenA)) 4 L ≤ crude0 L -/ exact crude0_le facts hL

/-! ## Network 0 -/
def Hx0 (i k u r : ℕ) : ℝ := ∑ j ∈ range dim0, V0 i u j * W0 k r j
def Hc0 (i k p p2 : ℕ) : ℝ := ∑ m ∈ range (sizeA p * sizeA p2), Hx0 i k (left0 p p2 m) (right0 p p2 m)
def Tx0 (i k s q p2 : ℕ) : ℝ := ∑ p ∈ range (countA s q), matA s q p * Hc0 i k p p2
def Qx0 (i k q q2 : ℕ) : ℝ := ∑ s ∈ range 2, ∑ p2 ∈ range (countA s q2), matA s q2 p2 * Tx0 i k s q p2
def AA0 : Fin num0 → Fin dim0 → Fin dim0 → ℝ := fam num0 dim0 F0
def WW0 : Fin num0 → Fin num0 → Fin num0 → Fin num0 → ℝ := two bondA bondA tenA tenA
def YY0 : Matrix (Fin num0 × Fin dim0) (Fin dim0) ℝ := edge AA0 fun i => cw0 i
def QQ0 : Matrix (Fin num0 × Fin dim0) (Fin num0 × Fin dim0) ℝ := fan (act WW0 AA0) YY0
def Qa0 (i k q q2 : ℕ) : ℝ := if q < liveA 0 ∧ q2 < liveA 0 then fval (Qf0 (line0 i q q2) k) else 0
def QB0 : Matrix (Fin num0 × Fin dim0) (Fin num0 × Fin dim0) ℝ :=
  .of fun p q => unit0 * sw0 p.2 * sw0 q.2 * Qa0 p.2 q.2 (indexF0 p.1 q.1) (indexG0 p.1 q.1)
def XM0 : Matrix (Fin num0 × Fin dim0) (Fin cols0) ℝ := .of fun p c => X0 p.1 p.2 c
def NM0 : Matrix (Fin num0 × Fin dim0) (Fin cols0) ℝ := .of fun p c => N0 p.1 p.2 c

omit facts in
lemma syA0 : SyF AA0 := fun s i j => by simp only [AA0, fam, F0, max_comm, min_comm]
lemma sqW0 : Sq WW0 := two_sq (sqA facts) (sqA facts)
lemma unit_pos0 : 0 < unit0 := mul_pos facts.factorA_0.1 facts.factorA_0.1

lemma sides0 {p p2 m : ℕ} (h : p < classesA) (g : p2 < classesA) (hm : m < sizeA p * sizeA p2) :
    left0 p p2 m < num0 ∧ right0 p p2 m < num0 ∧ indexF0 (left0 p p2 m) (right0 p p2 m) = p ∧ indexG0 (left0 p p2 m) (right0 p p2 m) = p2 ∧
    (m = 0 → indexF0 (right0 p p2 m) (left0 p p2 m) = flipA p ∧ indexG0 (right0 p p2 m) (left0 p p2 m) = flipA p2) := by
  obtain ⟨a, b, c, -⟩ := ((pairsA facts).one p h).2 _ (dec_lt hm).1
  --> a : fstA p (m / sizeA p2) < bondA;  b : sndA p (m / sizeA p2) < bondA
  --> c : pairA (fstA p (m / sizeA p2)) (sndA p (m / sizeA p2)) = p
  obtain ⟨d, e, f, -⟩ := ((pairsA facts).one p2 g).2 _ (dec_lt hm).2
  --> d : fstA p2 (m % sizeA p2) < bondA;  e : sndA p2 (m % sizeA p2) < bondA
  --> f : pairA (fstA p2 (m % sizeA p2)) (sndA p2 (m % sizeA p2)) = p2
  refine ⟨enc_lt a d, enc_lt b e, ?_⟩
  --> ⊢ indexF0 (left0 p p2 m) (right0 p p2 m) = p ∧ indexG0 (left0 p p2 m) (right0 p p2 m) = p2 ∧ (m = 0 → indexF0 (right0 p p2 m) (left0 p p2 m) = flipA p ∧ indexG0 (right0 p p2 m) (left0 p p2 m) = flipA p2)
  simp only [indexF0, indexG0, left0, right0, dec1 d, dec1 e, dec2 d, dec2 e]
  --> ⊢ pairA (fstA p (m / sizeA p2)) (sndA p (m / sizeA p2)) = p ∧ pairA (fstA p2 (m % sizeA p2)) (sndA p2 (m % sizeA p2)) = p2 ∧ (m = 0 → pairA (sndA p (m / sizeA p2)) (fstA p (m / sizeA p2)) = flipA p ∧ pairA (sndA p2 (m % sizeA p2)) (fstA p2 (m % sizeA p2)) = flipA p2)
  exact ⟨c, f, by rintro rfl; rw [Nat.zero_div, Nat.zero_mod]; /-> hm : 0 < sizeA p * sizeA p2;  a : fstA p (0 / sizeA p2) < bondA;  b : sndA p (0 / sizeA p2) < bondA;  c : pairA (fstA p (0 / sizeA p2)) (sndA p (0 / sizeA p2)) = p;  d : fstA p2 (0 % sizeA p2) < bondA;  e : sndA p2 (0 % sizeA p2) < bondA;  f : pairA (fstA p2 (0 % sizeA p2)) (sndA p2 (0 % sizeA p2)) = p2  ⊢ pairA (sndA p 0) (fstA p 0) = flipA p ∧ pairA (sndA p2 0) (fstA p2 0) = flipA p2 -/ exact ⟨rfl, rfl⟩⟩

lemma index_lt0 {l d : ℕ} (h : l < num0) (g : d < num0) : indexF0 l d < classesA ∧ indexG0 l d < classesA :=
  ⟨((pairsA facts).two _ (dec_lt h).1 _ (dec_lt g).1).1, ((pairsA facts).two _ (dec_lt h).2 _ (dec_lt g).2).1⟩

lemma sum_classes0 (i k : ℕ) (f : ℕ → ℕ → ℝ) :
    ∑ l ∈ range num0, ∑ d ∈ range num0, Hx0 i k l d * f (indexF0 l d) (indexG0 l d) =
      ∑ q ∈ range classesA, ∑ q2 ∈ range classesA, Hc0 i k q q2 * f q q2 := by
  refine ((pairsA facts).sum2 (pairsA facts) _).trans (sum_rg fun q a => sum_rg fun q2 b => ?_)
  --> q : ℕ;  a : q < classesA;  q2 : ℕ;  b : q2 < classesA  ⊢ (long)
  rw [Hc0, sum_mul]; refine sum_rg fun m hm => ?_
  --> m : ℕ;  hm : m < sizeA q * sizeA q2  ⊢ (long)
  obtain ⟨-, -, c, d, -⟩ := sides0 facts a b hm
  --> c : indexF0 (left0 q q2 m) (right0 q q2 m) = q;  d : indexG0 (left0 q q2 m) (right0 q q2 m) = q2
  --> ⊢ (long)
  exact congrArg₂ (_ * f · ·) c d

lemma Qx_zero0 (i k : ℕ) {q q2 : ℕ} (a : q < classesA) (b : q2 < classesA) (h : ¬(q < liveA 0 ∧ q2 < liveA 0)) :
    Qx0 i k q q2 = 0 := by
  refine sum_eq_zero fun s hs => ?_
  --> s : ℕ;  hs : s ∈ range 2  ⊢ ∑ p2 ∈ range (countA s q2), matA s q2 p2 * Tx0 i k s q p2 = 0
  rw [mem_range] at hs
  --> hs : s < 2
  rcases not_and_or.1 h with h | h
  --> h : ¬q < liveA 0
  · simp [Tx0, count_zeroA facts hs a fun e => h (e.trans_le (live_leA facts hs))]
  --> h : ¬q2 < liveA 0
  · simp [count_zeroA facts hs b fun e => h (e.trans_le (live_leA facts hs))]

lemma Hx_eq0 {i k : ℕ} (hi : i < dim0) (hk : k < dim0) (u r : ℕ) :
    ∑ j ∈ range dim0, F0 u i j * (F0 r k j * cw0 j) = sw0 i * sw0 k * Hx0 i k u r := by
  rw [Hx0, mul_sum]; refine sum_rg fun j hj => ?_
  --> j : ℕ;  hj : j < dim0  ⊢ F0 u i j * (F0 r k j * cw0 j) = sw0 i * sw0 k * (V0 i u j * W0 k r j)
  have := facts.core0_0 i hi; have := facts.core0_0 k hk; have := facts.core0_0 j hj
  --> this✝¹ : 0 < sw0 i;  this✝ : 0 < sw0 k;  this : 0 < sw0 j
  simp only [V0, W0]; /-> ⊢ F0 u i j * (F0 r k j * cw0 j) = sw0 i * sw0 k * (F0 u i j * sw0 j / sw0 i * (F0 r k j * cw0 j / (sw0 j * sw0 k))) -/ field_simp

lemma QQ_eq0 (l d : Fin num0) (i k : Fin dim0) :
    QQ0 (l, i) (d, k) = unit0 * sw0 i * sw0 k * Qx0 i k (indexF0 l d) (indexG0 l d) := by
  have h1 : QQ0 (l, i) (d, k) = ∑ u ∈ range num0, ∑ r ∈ range num0, (∑ s ∈ range 2,
      tenA s (l / bondA) (r / bondA) (d / bondA) (u / bondA) * tenA s (l % bondA) (r % bondA) (d % bondA) (u % bondA)) *
      ∑ j ∈ range dim0, F0 u i j * (F0 r k j * cw0 j) := by
    rw [QQ0, YY0, corner_apply _ syA0]; simp only [sum_range]; /-> ⊢ ∑ x, ∑ x_1, WW0 l x_1 d x * ∑ x_2, AA0 x i x_2 * (AA0 x_1 k x_2 * cw0 ↑x_2) = ∑ i_1, ∑ i_2, (∑ i, tenA (↑i) (↑l / bondA) (↑i_2 / bondA) (↑d / bondA) (↑i_1 / bondA) * tenA (↑i) (↑l % bondA) (↑i_2 % bondA) (↑d % bondA) (↑i_1 % bondA)) * ∑ i_3, F0 ↑i_1 ↑i ↑i_3 * (F0 ↑i_2 ↑k ↑i_3 * cw0 ↑i_3) -/ rfl
  obtain ⟨a, b⟩ := index_lt0 facts l.2 d.2
  --> a : indexF0 ↑l ↑d < classesA;  b : indexG0 ↑l ↑d < classesA
  have h2 : Qx0 i k (indexF0 l d) (indexG0 l d) = ∑ s ∈ range 2, ∑ p2 ∈ range (classesA), matA s (indexG0 l d) p2 *
      ∑ p ∈ range (classesA), matA s (indexF0 l d) p * Hc0 i k p p2 :=
    sum_rg fun s hs => (mat_cutA facts hs b _).trans (sum_rg fun p2 _ => congrArg _ (mat_cutA facts hs a _))
  rw [h1, h2]
  --> ⊢ ∑ u ∈ range num0, ∑ r ∈ range num0, (∑ s ∈ range 2, tenA s (↑l / bondA) (r / bondA) (↑d / bondA) (u / bondA) * tenA s (↑l % bondA) (r % bondA) (↑d % bondA) (u % bondA)) * ∑ j ∈ range dim0, F0 u (↑i) j * (F0 r (↑k) j * cw0 j) = unit0 * sw0 ↑i * sw0 ↑k * ∑ s ∈ range 2, ∑ p2 ∈ range classesA, matA s (indexG0 ↑l ↑d) p2 * ∑ p ∈ range classesA, matA s (indexF0 ↑l ↑d) p * Hc0 (↑i) (↑k) p p2
  refine Eq.trans ?_ ((sum_classes0 facts i k fun p p2 =>
    ∑ s ∈ range 2, unit0 * sw0 i * sw0 k * (matA s (indexF0 l d) p * matA s (indexG0 l d) p2)).trans ?_)
  --> ⊢ … = ∑ l_1 ∈ range num0, ∑ d_1 ∈ range num0, Hx0 (↑i) (↑k) l_1 d_1 * ∑ s ∈ range 2, unit0 * sw0 ↑i * sw0 ↑k * (matA s (indexF0 ↑l ↑d) (indexF0 l_1 d_1) * matA s (indexG0 ↑l ↑d) (indexG0 l_1 d_1))
  · refine sum_rg fun u hu => sum_rg fun r hr => ?_
    --> u : ℕ;  hu : u < num0;  r : ℕ;  hr : r < num0
    --> ⊢ … = Hx0 (↑i) (↑k) u r * ∑ s ∈ range 2, unit0 * sw0 ↑i * sw0 ↑k * (matA s (indexF0 ↑l ↑d) (indexF0 u r) * matA s (indexG0 ↑l ↑d) (indexG0 u r))
    rw [Hx_eq0 facts i.2 k.2, sum_mul, mul_sum]; refine sum_rg fun s _ => ?_
    --> s : ℕ;  x✝ : s < 2
    --> ⊢ … * (sw0 ↑i * sw0 ↑k * Hx0 (↑i) (↑k) u r) = Hx0 (↑i) (↑k) u r * (unit0 * sw0 ↑i * sw0 ↑k * …)
    rw [mat_eqA facts s (dec_lt l.2).1 (dec_lt d.2).1 (dec_lt hu).1 (dec_lt hr).1,
      mat_eqA facts s (dec_lt l.2).2 (dec_lt d.2).2 (dec_lt hu).2 (dec_lt hr).2]
    --> ⊢ scaleA * matA s (pairA (↑l / bondA) (↑d / bondA)) (pairA (u / bondA) (r / bondA)) * (scaleA * matA s (pairA (↑l % bondA) (↑d % bondA)) (pairA (u % bondA) (r % bondA))) * … = …
    simp only [indexF0, indexG0, unit0]; /-> ⊢ … = Hx0 (↑i) (↑k) u r * (scaleA * scaleA * sw0 ↑i * sw0 ↑k * (matA s (pairA (↑l / bondA) (↑d / bondA)) (pairA (u / bondA) (r / bondA)) * matA s (pairA (↑l % bondA) (↑d % bondA)) (pairA (u % bondA) (r % bondA)))) -/ ring
  --> ⊢ ∑ q ∈ range classesA, ∑ q2 ∈ range classesA, Hc0 (↑i) (↑k) q q2 * ∑ s ∈ range 2, unit0 * sw0 ↑i * sw0 ↑k * (matA s (indexF0 ↑l ↑d) q * matA s (indexG0 ↑l ↑d) q2) = …
  simp only [mul_sum]
  --> ⊢ ∑ x ∈ range classesA, ∑ x_1 ∈ range classesA, ∑ i_1 ∈ range 2, Hc0 (↑i) (↑k) x x_1 * (unit0 * sw0 ↑i * sw0 ↑k * (matA i_1 (indexF0 ↑l ↑d) x * matA i_1 (indexG0 ↑l ↑d) x_1)) = ∑ x ∈ range 2, ∑ x_1 ∈ range classesA, ∑ i_1 ∈ range classesA, unit0 * sw0 ↑i * sw0 ↑k * (matA x (indexG0 ↑l ↑d) x_1 * (matA x (indexF0 ↑l ↑d) i_1 * Hc0 (↑i) (↑k) i_1 x_1))
  rw [sum_comm_cycle]; refine sum_rg fun s _ => ?_
  --> s : ℕ;  x✝ : s < 2
  --> ⊢ ∑ x ∈ range classesA, ∑ y ∈ range classesA, Hc0 (↑i) (↑k) x y * (unit0 * sw0 ↑i * sw0 ↑k * (matA s (indexF0 ↑l ↑d) x * matA s (indexG0 ↑l ↑d) y)) = ∑ x ∈ range classesA, ∑ i_1 ∈ range classesA, unit0 * sw0 ↑i * sw0 ↑k * (matA s (indexG0 ↑l ↑d) x * (matA s (indexF0 ↑l ↑d) i_1 * Hc0 (↑i) (↑k) i_1 x))
  rw [sum_comm]; /-> ⊢ ∑ y ∈ range classesA, ∑ x ∈ range classesA, … = … -/ exact sum_rg fun p2 _ => sum_rg fun p _ => by ring

lemma Qx_symm0 {i k l d : ℕ} (hi : i < dim0) (hk : k < dim0) (hl : l < num0) (hd : d < num0) :
    Qx0 i k (indexF0 l d) (indexG0 l d) = Qx0 k i (indexF0 d l) (indexG0 d l) := by
  have h : QQ0 (⟨l, hl⟩, ⟨i, hi⟩) (⟨d, hd⟩, ⟨k, hk⟩) = QQ0 _ _ := corner_sy syA0 (sqW0 facts) _ _ _
  --> h : QQ0 (⟨l, hl⟩, ⟨i, hi⟩) (⟨d, hd⟩, ⟨k, hk⟩) = QQ0 (⟨d, hd⟩, ⟨k, hk⟩) (⟨l, hl⟩, ⟨i, hi⟩)
  rw [QQ_eq0 facts, QQ_eq0 facts, mul_right_comm unit0 (sw0 k)] at h
  --> h : unit0 * sw0 ↑⟨i, hi⟩ * sw0 ↑⟨k, hk⟩ * Qx0 (↑⟨i, hi⟩) (↑⟨k, hk⟩) (indexF0 ↑⟨l, hl⟩ ↑⟨d, hd⟩) (indexG0 ↑⟨l, hl⟩ ↑⟨d, hd⟩) = unit0 * sw0 ↑⟨i, hi⟩ * sw0 k * Qx0 (↑⟨k, hk⟩) (↑⟨i, hi⟩) (indexF0 ↑⟨d, hd⟩ ↑⟨l, hl⟩) (indexG0 ↑⟨d, hd⟩ ↑⟨l, hl⟩)
  exact mul_left_cancel₀ (mul_pos (mul_pos (unit_pos0 facts) (facts.core0_0 i hi)) (facts.core0_0 k hk)).ne' h

lemma stepH_err0 {i k u r : ℕ} (hi : i < dim0) (hk : k < dim0) (hu : u < num0) (hr : r < num0) :
    |Hx0 i k u r - (stepH0 i k u r * ulp - 3)| ≤ dim0 * (2.03 * ulp) := by
  obtain ⟨a1, a2⟩ := facts.core0_2 i hi u hu
  --> a1 : reach0 i u ≤ dim0;  a2 : ∀ j < dim0, j < reach0 i u ∨ F0 u i j = 0
  obtain ⟨-, b2⟩ := facts.core0_2 k hk r hr
  --> b2 : ∀ j < dim0, j < reach0 k r ∨ F0 r k j = 0
  have hn : min (reach0 i u) (reach0 k r) ≤ dim0 := by omega
  rw [Hx0, stepH0, sum_cut hn fun j hj e => by
    --> j : ℕ;  hj : j < dim0;  e : ¬j < min (reach0 i u) (reach0 k r)  ⊢ V0 i u j * W0 k r j = 0
    rcases a2 j hj with x | x
    --> x : j < reach0 i u
    · simp [W0, (b2 j hj).resolve_left (by omega)]
    --> x : F0 u i j = 0
    · simp [V0, x]]
  --> ⊢ |∑ i_1 ∈ range (min (reach0 i u) (reach0 k r)), V0 i u i_1 * W0 k r i_1 - (↑(dotH0 (i * num0 + u) (k * num0 + r) (min (reach0 i u) (reach0 k r))) * ulp - 3)| ≤ ↑dim0 * (2.03 * ulp)
  generalize min (reach0 i u) (reach0 k r) = n at *
  --> n : ℕ;  hn : n ≤ dim0
  --> ⊢ |∑ i_1 ∈ range n, V0 i u i_1 * W0 k r i_1 - (↑(dotH0 (i * num0 + u) (k * num0 + r) n) * ulp - 3)| ≤ ↑dim0 * (2.03 * ulp)
  have v := fun j (hj : j < n) => facts.core0_3 i hi u hu j (by omega)
  --> v : ∀ j < n, Vf0 (i * num0 + u) j ≤ 36028797018963968 ∧ |fval (Vf0 (i * num0 + u) j) - V0 i u j| ≤ ulp / 2 + ulp / 100
  have w := fun j (hj : j < n) => facts.core0_4 k hk r hr j (by omega)
  --> w : ∀ j < n, Wf0 (k * num0 + r) j ≤ 36028797018963968 ∧ |fval (Wf0 (k * num0 + r) j) - W0 k r j| ≤ ulp / 2 + ulp / 100
  have h1 := sum_err fun j hj => Near.prod (v j (mem_range.1 hj)) (w j (mem_range.1 hj))
  --> h1 : |∑ i_1 ∈ range n, V0 i u i_1 * W0 k r i_1 - ∑ i_1 ∈ range n, fval (Vf0 (i * num0 + u) i_1) * fval (Wf0 (k * num0 + r) i_1)| ≤ ∑ i ∈ range n, (ulp / 2 + ulp / 100 + (1 + (ulp / 2 + ulp / 100)) * (ulp / 2 + ulp / 100))
  have h2 := inner_err (fun j hj => (v j hj).1) (fun j hj => (w j hj).1)
    ((sum_le_sum_of_subset (range_subset_range.2 hn)).trans (facts.core0_5 i hi u hu))
  --> h2 : |∑ i_1 ∈ range n, fval (Vf0 (i * num0 + u) i_1) * fval (Wf0 (k * num0 + r) i_1) - (↑(∑ i_1 ∈ range n, fmul (Vf0 (i * num0 + u) i_1) (Wf0 (k * num0 + r) i_1) + n + 54043195528445952 - n * 36028797018963968) * ulp - 3)| ≤ ↑n * ulp
  simp only [dotH0, ← fmul.eq_1]
  --> ⊢ |… - (↑(∑ x ∈ range n, fmul (Vf0 (i * num0 + u) x) (Wf0 (k * num0 + r) x) + n + 54043195528445952 - n * 36028797018963968) * ulp - 3)| ≤ ↑dim0 * (2.03 * ulp)
  refine ((abs_sub_le _ _ _).trans (add_le_add h1 h2)).trans ?_
  --> ⊢ ∑ i ∈ range n, (ulp / 2 + ulp / 100 + (1 + (ulp / 2 + ulp / 100)) * (ulp / 2 + ulp / 100)) + ↑n * ulp ≤ ↑dim0 * (2.03 * ulp)
  rw [sum_const, card_range, nsmul_eq_mul, ← mul_add, ulp_eq]
  --> ⊢ ↑n * (1 / 18014398509481984 / 2 + 1 / 18014398509481984 / 100 + (1 + (1 / 18014398509481984 / 2 + 1 / 18014398509481984 / 100)) * (1 / 18014398509481984 / 2 + 1 / 18014398509481984 / 100) + 1 / 18014398509481984) ≤ ↑dim0 * (2.03 * (1 / 18014398509481984))
  exact mul_le_mul (Nat.cast_le.2 hn) (by norm_num) (by norm_num) (Nat.cast_nonneg _)

lemma H_near0 {i k p p2 : ℕ} (hi : i < dim0) (hk : k ≤ i) (hp : p < liveA 0) (hp2 : p2 < liveA 0) :
    Near (Hf0 (pos0 i k) p2 p) (Hc0 i k p p2) errH0 := by
  obtain ⟨t0, t1, t2⟩ := facts.core0_1 i hi k (by omega)
  --> t0 : pos0 i k < blocks0;  t1 : big0 (pos0 i k) = i;  t2 : small0 (pos0 i k) = k
  have h := facts.core0_6 _ t0 p2 hp2 p hp
  --> h : fabs (Hf0 (pos0 i k) p2 p) < 18014398509481984
  refine ⟨(inside h).2, ?_⟩
  --> ⊢ |fval (Hf0 (pos0 i k) p2 p) - Hc0 i k p p2| ≤ errH0
  rw [Hf0, t1, t2] at h ⊢
  --> h : fabs (∑ m ∈ range (sizeA p * sizeA p2), stepH0 i k (left0 p p2 m) (right0 p p2 m) + 18014398509481984 - sizeA p * sizeA p2 * 54043195528445952) < 18014398509481984
  --> ⊢ |fval (∑ m ∈ range (sizeA p * sizeA p2), stepH0 i k (left0 p p2 m) (right0 p p2 m) + 18014398509481984 - sizeA p * sizeA p2 * 54043195528445952) - Hc0 i k p p2| ≤ errH0
  rw [abs_sub_comm, Hc0]
  --> ⊢ |∑ m ∈ range (sizeA p * sizeA p2), Hx0 i k (left0 p p2 m) (right0 p p2 m) - …| ≤ errH0
  refine (outer_err h fun m hm => have s := sides0 facts (live_ltA facts hp) (live_ltA facts hp2) hm
    stepH_err0 facts hi (hk.trans_lt hi) s.1 s.2.1).trans ?_
  --> ⊢ ∑ d ∈ range (sizeA p * sizeA p2), ↑dim0 * (2.03 * ulp) ≤ errH0
  rw [sum_const, card_range, nsmul_eq_mul, errH0]
  --> ⊢ ↑(sizeA p * sizeA p2) * (↑dim0 * (2.03 * ulp)) ≤ 4 * (↑dim0 * (2.03 * ulp))
  have := ulp_pos
  --> this : 0 < ulp
  exact mul_le_mul_of_nonneg_right (by exact_mod_cast Nat.mul_le_mul (facts.factorA_3 p hp).2.1 (facts.factorA_3 p2 hp2).2.1) (by positivity)

omit facts in
lemma errs0 (q q2 : ℕ) : 0 ≤ errH0 ∧ 0 ≤ errT0 (spreadA q) ∧ 0 ≤ errEntry0 (spreadA q) (spreadA q2) := by
  have := ulp_pos; have := spread_nonnegA q; have := spread_nonnegA q2
  --> this✝¹ : 0 < ulp;  this✝ : 0 ≤ spreadA q;  this : 0 ≤ spreadA q2
  simp only [errEntry0, errT0, errH0]; /-> ⊢ 0 ≤ 4 * (↑dim0 * (2.03 * ulp)) ∧ 0 ≤ ↑(liveA 0) * (3 * ulp) + spreadA q * (4 * (↑dim0 * (2.03 * ulp))) ∧ 0 ≤ 2 * (↑(liveA 0) * (3 * ulp)) + spreadA q2 * (↑(liveA 0) * (3 * ulp) + spreadA q * (4 * (↑dim0 * (2.03 * ulp)))) -/ refine ⟨?_, ?_, ?_⟩ <;> positivity

omit facts in
lemma entry_mono0 {q q2 : ℕ} {a b : ℝ} (h : spreadA q ≤ a) (g : spreadA q2 ≤ b) : errEntry0 (spreadA q) (spreadA q2) ≤ errEntry0 a b :=
  add_le_add le_rfl (mul_le_mul g (add_le_add le_rfl (mul_le_mul_of_nonneg_right h (errs0 0 0).1)) (errs0 q q2).2.1
    ((spread_nonnegA q2).trans g))

lemma T_near0 {i k s q p2 : ℕ} (hi : i < dim0) (hk : k ≤ i) (hs : s < 2) (hq : q < liveA s) (hp2 : p2 < liveA s) :
    Near (Tf0 (pos0 i k) s q p2) (Tx0 i k s q p2) (errT0 (spreadA q)) := by
  have h := facts.core0_7 _ (facts.core0_1 i hi k (by omega)).1 s hs q hq p2 hp2
  --> h : fabs (Tf0 (pos0 i k) s q p2) < 18014398509481984
  have e : Tf0 (pos0 i k) s q p2 = stepT0 (pos0 i k) s q p2 := by
    interval_cases s; /-> hs : 0 < 2;  hq : q < liveA 0;  hp2 : p2 < liveA 0;  h : fabs (Tf0 (pos0 i k) 0 q p2) < 18014398509481984  ⊢ Tf0 (pos0 i k) 0 q p2 = stepT0 (pos0 i k) 0 q p2 -/ exacts [if_pos rfl, if_neg one_ne_zero]
  simp only [e, stepT0, ← fmul.eq_1] at h ⊢
  --> h : fabs (fend (∑ x ∈ range (countA s q), fmul (matfA s q x) (Hf0 (pos0 i k) p2 x)) (countA s q)) < 18014398509481984
  --> ⊢ Near (fend (∑ x ∈ range (countA s q), fmul (matfA s q x) (Hf0 (pos0 i k) p2 x)) (countA s q)) (Tx0 i k s q p2) (errT0 (spreadA q))
  have q0 := hq.trans_le (live_leA facts hs)
  --> q0 : q < liveA 0
  have c0 := (count_leA facts hs (live_ltA facts q0)).trans (live_leA facts hs)
  --> c0 : countA s q ≤ liveA 0
  refine fend_near h ((acc_err fun p hp => (mat_nearA facts hs q0 (hp.trans_le c0)).mul
    (H_near0 facts hi hk (hp.trans_le c0) (hp2.trans_le (live_leA facts hs)))).trans ?_)
  --> ⊢ ∑ i ∈ range (countA s q), (2 * ulp + ulp + |matA s q i| * errH0) ≤ errT0 (spreadA q)
  rw [sum_add_distrib, ← sum_mul]
  --> ⊢ ∑ x ∈ range (countA s q), (2 * ulp + ulp) + (∑ i ∈ range (countA s q), |matA s q i|) * errH0 ≤ errT0 (spreadA q)
  refine add_le_add (sum_ulp c0) (mul_le_mul_of_nonneg_right ?_ (errs0 0 0).1)
  --> ⊢ ∑ i ∈ range (countA s q), |matA s q i| ≤ spreadA q
  exact single_le_sum (f := fun s => ∑ p ∈ range (countA s q), |matA s q p|) (fun _ _ => by positivity) (mem_range.2 hs)

lemma stepQ_near0 {i k q q2 : ℕ} (hi : i < dim0) (hk : k ≤ i) (hq : q < liveA 0) (hq2 : q2 < liveA 0)
    (h : Numerics.fabs (stepQ0 (pos0 i k) q q2) < 18014398509481984) : Near (stepQ0 (pos0 i k) q q2) (Qx0 i k q q2) (errEntry0 (spreadA q) (spreadA q2)) := by
  simp only [stepQ0, ← fmul.eq_1, ← Tf0.eq_1] at h ⊢
  --> h : fabs (fend (∑ x ∈ range 2, ∑ x_1 ∈ range (terms0 x q q2), fmul (matfA x q2 x_1) (Tf0 (pos0 i k) x q x_1)) (∑ s ∈ range 2, terms0 s q q2)) < 18014398509481984
  --> ⊢ Near (fend (∑ x ∈ range 2, ∑ x_1 ∈ range (terms0 x q q2), fmul (matfA x q2 x_1) (Tf0 (pos0 i k) x q x_1)) (∑ s ∈ range 2, terms0 s q q2)) (Qx0 i k q q2) …
  refine fend_near h ?_
  --> ⊢ |↑… * ulp - 2 * ↑(∑ s ∈ range 2, terms0 s q q2) - Qx0 i k q q2| ≤ errEntry0 (spreadA q) (spreadA q2)
  rw [Nat.cast_sum, Nat.cast_sum, sum_mul, mul_sum, ← sum_sub_distrib, Qx0]
  --> ⊢ |∑ x ∈ range 2, (↑(∑ x_1 ∈ range (terms0 x q q2), …) * ulp - 2 * ↑(terms0 x q q2)) - ∑ s ∈ range 2, ∑ p2 ∈ range (countA s q2), matA s q2 p2 * Tx0 i k s q p2| ≤ errEntry0 (spreadA q) (spreadA q2)
  refine (sum_err (e := fun s => liveA 0 * (3 * ulp) + (∑ p ∈ range (countA s q2), |matA s q2 p|) * errT0 (spreadA q)) fun s hs => ?_).trans ?_
  --> s : ℕ;  hs : s ∈ range 2
  --> ⊢ |↑(∑ x ∈ range (terms0 s q q2), fmul (matfA s q2 x) (Tf0 (pos0 i k) s q x)) * ulp - 2 * ↑(terms0 s q q2) - …| ≤ ↑(liveA 0) * (3 * ulp) + (∑ p ∈ range (countA s q2), |matA s q2 p|) * errT0 (spreadA q)
  · rw [mem_range] at hs
    --> hs : s < 2
    have c1 := count_leA facts hs (live_ltA facts hq2)
    --> c1 : countA s q2 ≤ liveA s
    have c0 := c1.trans (live_leA facts hs)
    --> c0 : countA s q2 ≤ liveA 0
    unfold terms0; split_ifs with e
    --> e : q < liveA s  ⊢ |↑(∑ x ∈ range (countA s q2), …) * ulp - 2 * ↑(countA s q2) - …| ≤ …
    · refine (acc_err fun p hp => (mat_nearA facts hs hq2 (hp.trans_le c0)).mul (T_near0 facts hi hk hs e (hp.trans_le c1))).trans ?_
      --> ⊢ ∑ i ∈ range (countA s q2), (2 * ulp + ulp + |matA s q2 i| * errT0 (spreadA q)) ≤ …
      rw [sum_add_distrib, ← sum_mul]; /-> ⊢ ∑ x ∈ range (countA s q2), (2 * ulp + ulp) + (∑ i ∈ range (countA s q2), |matA s q2 i|) * errT0 (spreadA q) ≤ … -/ exact add_le_add (sum_ulp c0) le_rfl
    --> e : ¬q < liveA s  ⊢ |↑(∑ x ∈ range 0, …) * ulp - 2 * ↑0 - …| ≤ …
    · have := ulp_pos; have := (errs0 q q2).2.1
      --> this✝ : 0 < ulp;  this : 0 ≤ errT0 (spreadA q)
      simp [Tx0, count_zeroA facts hs (live_ltA facts hq) e]; /-> ⊢ 0 ≤ ↑(liveA 0) * (3 * ulp) + (∑ p ∈ range (countA s q2), |matA s q2 p|) * errT0 (spreadA q) -/ positivity
  --> ⊢ ∑ i ∈ range 2, (↑(liveA 0) * (3 * ulp) + (∑ p ∈ range (countA i q2), |matA i q2 p|) * errT0 (spreadA q)) ≤ errEntry0 (spreadA q) (spreadA q2)
  · rw [sum_add_distrib, ← sum_mul (range 2) _ (errT0 _)]
    --> ⊢ ∑ x ∈ range 2, ↑(liveA 0) * (3 * ulp) + (∑ i ∈ range 2, ∑ p ∈ range (countA i q2), |matA i q2 p|) * errT0 (spreadA q) ≤ errEntry0 (spreadA q) (spreadA q2)
    exact add_le_add (by simp) le_rfl

lemma Q_near0 {i k q q2 : ℕ} (hi : i < dim0) (hk : k < dim0) (hq : q < liveA 0) (hq2 : q2 < liveA 0) :
    Near (Qf0 (line0 i q q2) k) (Qx0 i k q q2) (errEntry0 (broadA q) (broadA q2)) := by
  have h := facts.core0_8 i hi q hq q2 hq2 k hk
  --> h : fabs (Qf0 (line0 i q q2) k) < 18014398509481984
  rw [Qf0, line0, dec1 hq2, dec2 hq2, dec1 hq, dec2 hq, rowQ0] at h ⊢
  --> h : fabs (if k ≤ i then stepQ0 (pos0 i k) q q2 else stepQ0 (pos0 k i) (flipA q) (flipA q2)) < 18014398509481984
  --> ⊢ Near (if k ≤ i then stepQ0 (pos0 i k) q q2 else stepQ0 (pos0 k i) (flipA q) (flipA q2)) (Qx0 i k q q2) (errEntry0 (broadA q) (broadA q2))
  split_ifs at h ⊢ with e
  --> e : k ≤ i;  h : fabs (stepQ0 (pos0 i k) q q2) < 18014398509481984
  --> ⊢ Near (stepQ0 (pos0 i k) q q2) (Qx0 i k q q2) (errEntry0 (broadA q) (broadA q2))
  · exact (stepQ_near0 facts hi e hq hq2 h).mono (entry_mono0 (le_max_left _ _) (le_max_left _ _))
  --> e : ¬k ≤ i;  h : fabs (stepQ0 (pos0 k i) (flipA q) (flipA q2)) < 18014398509481984
  --> ⊢ Near (stepQ0 (pos0 k i) (flipA q) (flipA q2)) (Qx0 i k q q2) (errEntry0 (broadA q) (broadA q2))
  obtain ⟨a, b, c, d, f⟩ := sides0 facts (live_ltA facts hq) (live_ltA facts hq2)
    (Nat.mul_pos (facts.factorA_1 q (live_ltA facts hq)).1 (facts.factorA_1 q2 (live_ltA facts hq2)).1)
  --> a : left0 q q2 0 < num0;  b : right0 q q2 0 < num0;  c : indexF0 (left0 q q2 0) (right0 q q2 0) = q
  --> d : indexG0 (left0 q q2 0) (right0 q q2 0) = q2
  --> f : 0 = 0 → indexF0 (right0 q q2 0) (left0 q q2 0) = flipA q ∧ indexG0 (right0 q q2 0) (left0 q q2 0) = flipA q2
  obtain ⟨f, g⟩ := f rfl
  --> f : indexF0 (right0 q q2 0) (left0 q q2 0) = flipA q
  --> g : indexG0 (right0 q q2 0) (left0 q q2 0) = flipA q2
  have := Qx_symm0 facts hi hk a b
  --> this : Qx0 i k (indexF0 (left0 q q2 0) (right0 q q2 0)) (indexG0 (left0 q q2 0) (right0 q q2 0)) = Qx0 k i (indexF0 (right0 q q2 0) (left0 q q2 0)) (indexG0 (right0 q q2 0) (left0 q q2 0))
  rw [c, d, f, g] at this; rw [this]
  --> this : Qx0 i k q q2 = Qx0 k i (flipA q) (flipA q2)
  --> ⊢ Near … (Qx0 k i (flipA q) (flipA q2)) (errEntry0 (broadA q) (broadA q2))
  exact (stepQ_near0 facts hk (by omega) (facts.factorA_3 q hq).1 (facts.factorA_3 q2 hq2).1 h).mono
    (entry_mono0 (le_max_right _ _) (le_max_right _ _))

omit facts in
lemma WW_eq0 (l r u d : Fin num0) : WW0 l r u d = ∑ s ∈ range 2,
    tenA s (l / bondA) (r / bondA) (u / bondA) (d / bondA) * tenA s (l % bondA) (r % bondA) (u % bondA) (d % bondA) := by
  rw [sum_range]; /-> ⊢ WW0 l r u d = ∑ i, tenA (↑i) (↑l / bondA) (↑r / bondA) (↑u / bondA) (↑d / bondA) * tenA (↑i) (↑l % bondA) (↑r % bondA) (↑u % bondA) (↑d % bondA) -/ rfl

def tau0 : Fin num0 ≃ Fin num0 :=
  ⟨fun s => ⟨mirror0 s, (facts.core0_13 s s.2).1⟩, fun s => ⟨mirror0 s, (facts.core0_13 s s.2).1⟩,
    fun s => Fin.ext (facts.core0_13 s s.2).2, fun s => Fin.ext (facts.core0_13 s s.2).2⟩

/-- The fixed-point corner, with half of its rows replaced by the mirror images of the others. -/
def QA0 : Matrix (Fin num0 × Fin dim0) (Fin num0 × Fin dim0) ℝ := .of fun p q =>
  if p.1.1 ≤ mirror0 p.1 then QB0 p q else (-1) ^ (parity0 p.2 + parity0 q.2) * QB0 (tau0 facts p.1, p.2) (tau0 facts q.1, q.2)

lemma rows0 (l : Fin num0) (i : Fin dim0) : ∃ m : Fin num0, min l.1 (mirror0 l) = m ∧ m.1 ≤ mirror0 m ∧
    ∑ q, (QQ0 - QA0 facts) (l, i) q ^ 2 = ∑ q, (QQ0 - QB0) (m, i) q ^ 2 ∧ ∑ q, QA0 facts (l, i) q ^ 2 = ∑ q, QB0 (m, i) q ^ 2 ∧
    ∀ c : Fin cols0, (QA0 facts * XM0) (l, i) c = (-1) ^ (if l.1 ≤ mirror0 l then 0 else parity0 i + parity0 c) * (QB0 * XM0) (m, i) c := by
  by_cases h : l.1 ≤ mirror0 l
  --> h : ↑l ≤ mirror0 ↑l
  · exact ⟨l, min_eq_left h, h, by simp only [Matrix.sub_apply, Matrix.mul_apply, QA0, of_apply, if_pos h, pow_zero, one_mul, implies_true, and_self]⟩
  --> h : ¬↑l ≤ mirror0 ↑l
  have hQ : ∀ d k, QQ0 (tau0 facts l, i) (tau0 facts d, k) = (-1) ^ (parity0 i + parity0 k) * QQ0 (l, i) (d, k) := fun d k =>
    corner_mirror syA0 _ (tau0 facts) (fun i => parity0 i) (fun l r u d => by
        --> h : ¬↑l✝ ≤ mirror0 ↑l✝;  k : Fin dim0;  r u d : Fin num0
        --> ⊢ WW0 ((tau0 facts) l) ((tau0 facts) r) ((tau0 facts) u) ((tau0 facts) d) = WW0 l r u d
        rw [WW_eq0, WW_eq0]; /-> ⊢ ∑ s ∈ range 2, tenA s (↑((tau0 facts) l) / bondA) (↑((tau0 facts) r) / bondA) (↑((tau0 facts) u) / bondA) (↑((tau0 facts) d) / bondA) * tenA s (↑((tau0 facts) l) % bondA) (↑((tau0 facts) r) % bondA) (↑((tau0 facts) u) % bondA) (↑((tau0 facts) d) % bondA) = ∑ s ∈ range 2, tenA s (↑l / bondA) (↑r / bondA) (↑u / bondA) (↑d / bondA) * tenA s (↑l % bondA) (↑r % bondA) (↑u % bondA) (↑d % bondA) -/ exact sum_rg fun s _ => mirrored0 facts s l.2 r.2 u.2 d.2)
      (fun s i j => (facts.core0_14 s s.2 i i.2 j j.2).trans (sign_ite _ _)) l d i k
  have hX : ∀ d k c, XM0 (tau0 facts d, k) c = (-1) ^ (parity0 k + parity0 c) * XM0 (d, k) c := fun d k c => by
    --> d : Fin num0;  k : Fin dim0;  c : Fin cols0
    --> ⊢ XM0 ((tau0 facts) d, k) c = (-1) ^ (parity0 ↑k + parity0 ↑c) * XM0 (d, k) c
    simp only [XM0, X0, of_apply, tau0, Equiv.coe_fn_mk]
    --> ⊢ fval (Xf0 (↑c * num0 + mirror0 ↑d) ↑k) / sw0 ↑k = (-1) ^ (parity0 ↑k + parity0 ↑c) * (fval (Xf0 (↑c * num0 + ↑d) ↑k) / sw0 ↑k)
    rw [facts.core0_15 c c.2 d d.2 k k.2, fval_turn ((facts.core0_9 c c.2 d d.2).2.2 k k.2).1, mul_div_assoc]
  refine ⟨tau0 facts l, min_eq_right (not_le.1 h).le, (not_le.1 h).le.trans (facts.core0_13 l l.2).2.ge, ?_, ?_, fun c => ?_⟩ <;>
    simp only [Matrix.sub_apply, Matrix.mul_apply, QA0, of_apply, if_neg h, mul_sum] <;>
    refine Fintype.sum_equiv ((tau0 facts).prodCongr (.refl _)) _ _ fun ⟨d, k⟩ => ?_ <;>
    simp only [Equiv.prodCongr_apply, Prod.map, Equiv.refl_apply, hQ, hX, pow_add] <;>
    rcases neg_one_pow_eq_or ℝ (parity0 i) with e | e <;> rcases neg_one_pow_eq_or ℝ (parity0 k) with f | f <;> rw [e, f] <;>
    first | ring1 | (rcases neg_one_pow_eq_or ℝ (parity0 c) with g | g <;> rw [g] <;> ring1)

lemma Q_dist0 : nrm (QQ0 - QA0 facts) ≤ distQ0 := by
  refine Real.sqrt_le_sqrt ?_
  --> ⊢ fro (QQ0 - QA0 facts) ≤ (∑ i ∈ range dim0, ∑ k ∈ range dim0, (unit0 * sw0 i * sw0 k) ^ 2) * ∑ l ∈ range num0, ∑ d ∈ range num0, errEntry0 (broadA (indexF0 (min l (mirror0 l)) d)) (broadA (indexG0 (min l (mirror0 l)) d)) ^ 2
  simp only [sum_mul]; simp only [mul_sum]
  --> ⊢ fro (QQ0 - QA0 facts) ≤ ∑ x ∈ range dim0, ∑ x_1 ∈ range dim0, ∑ x_2 ∈ range num0, ∑ i ∈ range num0, (unit0 * sw0 x * sw0 x_1) ^ 2 * errEntry0 (broadA (indexF0 (min x_2 (mirror0 x_2)) i)) (broadA (indexG0 (min x_2 (mirror0 x_2)) i)) ^ 2
  rw [← sum_four fun l i d k => (unit0 * sw0 i * sw0 k) ^ 2 * 
    errEntry0 (broadA (indexF0 (min l (mirror0 l)) d)) (broadA (indexG0 (min l (mirror0 l)) d)) ^ 2]
  --> ⊢ fro (QQ0 - QA0 facts) ≤ ∑ p, ∑ q, (unit0 * sw0 ↑p.2 * sw0 ↑q.2) ^ 2 * errEntry0 (broadA (indexF0 (min (↑p.1) (mirror0 ↑p.1)) ↑q.1)) (broadA (indexG0 (min (↑p.1) (mirror0 ↑p.1)) ↑q.1)) ^ 2
  refine sum_le_sum fun ⟨l0, i⟩ _ => ?_
  --> x✝¹ : Fin num0 × Fin dim0;  l0 : Fin num0;  i : Fin dim0;  x✝ : (l0, i) ∈ univ
  --> ⊢ ∑ j, (QQ0 - QA0 facts) (l0, i) j ^ 2 ≤ ∑ q, (unit0 * sw0 ↑(l0, i).2 * sw0 ↑q.2) ^ 2 * errEntry0 (broadA (indexF0 (min (↑(l0, i).1) (mirror0 ↑(l0, i).1)) ↑q.1)) (broadA (indexG0 (min (↑(l0, i).1) (mirror0 ↑(l0, i).1)) ↑q.1)) ^ 2
  obtain ⟨l, r1, -, r2, -⟩ := rows0 facts l0 i
  --> l : Fin num0;  r1 : min (↑l0) (mirror0 ↑l0) = ↑l
  --> r2 : ∑ q, (QQ0 - QA0 facts) (l0, i) q ^ 2 = ∑ q, (QQ0 - QB0) (l, i) q ^ 2
  simp only [r1, r2]; refine sum_le_sum fun ⟨d, k⟩ _ => ?_
  --> d : Fin num0;  k : Fin dim0;  x✝ : (d, k) ∈ univ
  --> ⊢ (QQ0 - QB0) (l, i) (d, k) ^ 2 ≤ (unit0 * sw0 ↑i * sw0 ↑(d, k).2) ^ 2 * errEntry0 (broadA (indexF0 ↑l ↑(d, k).1)) (broadA (indexG0 ↑l ↑(d, k).1)) ^ 2
  have h : |Qx0 i k (indexF0 l d) (indexG0 l d) - Qa0 i k (indexF0 l d) (indexG0 l d)| ≤
      errEntry0 (broadA (indexF0 l d)) (broadA (indexG0 l d)) := by
    unfold Qa0; split_ifs with e
    --> e : indexF0 ↑l ↑d < liveA 0 ∧ indexG0 ↑l ↑d < liveA 0
    --> ⊢ |… - fval (Qf0 (line0 (↑i) (indexF0 ↑l ↑d) (indexG0 ↑l ↑d)) ↑k)| ≤ …
    · rw [abs_sub_comm]; /-> ⊢ |… - Qx0 (↑i) (↑k) (indexF0 ↑l ↑d) (indexG0 ↑l ↑d)| ≤ … -/ exact (Q_near0 facts i.2 k.2 e.1 e.2).2
    --> e : ¬(indexF0 ↑l ↑d < liveA 0 ∧ indexG0 ↑l ↑d < liveA 0)
    --> ⊢ |Qx0 (↑i) (↑k) (indexF0 ↑l ↑d) (indexG0 ↑l ↑d) - 0| ≤ errEntry0 (broadA (indexF0 ↑l ↑d)) (broadA (indexG0 ↑l ↑d))
    · rw [Qx_zero0 facts _ _ (index_lt0 facts l.2 d.2).1 (index_lt0 facts l.2 d.2).2 e]; rw [sub_self, abs_zero]
      --> ⊢ 0 ≤ errEntry0 (broadA (indexF0 ↑l ↑d)) (broadA (indexG0 ↑l ↑d))
      exact (errs0 _ _).2.2.trans (entry_mono0 (le_max_left _ _) (le_max_left _ _))
  rw [Matrix.sub_apply, QQ_eq0 facts, QB0, of_apply, ← mul_sub]
  --> ⊢ (unit0 * sw0 ↑i * sw0 ↑k * (Qx0 (↑i) (↑k) (indexF0 ↑l ↑d) (indexG0 ↑l ↑d) - Qa0 (↑(l, i).2) (↑(d, k).2) (indexF0 ↑(l, i).1 ↑(d, k).1) (indexG0 ↑(l, i).1 ↑(d, k).1))) ^ 2 ≤ …
  exact scaled_sq _ h

lemma Q_norm0 : nrm (QA0 facts) = normQ0 := by
  refine congrArg Real.sqrt ?_
  --> ⊢ fro (QA0 facts) = ∑ l ∈ range num0, ∑ i ∈ range dim0, rowNorm0 i (min l (mirror0 l))
  rw [fro, Fintype.sum_prod_type, sum_range]; refine sum_congr rfl fun l0 _ => ?_
  --> l0 : Fin num0;  x✝ : l0 ∈ univ
  --> ⊢ ∑ y, ∑ j, QA0 facts (l0, y) j ^ 2 = ∑ i ∈ range dim0, rowNorm0 i (min (↑l0) (mirror0 ↑l0))
  rw [sum_range]; refine sum_congr rfl fun i _ => ?_
  --> i : Fin dim0;  x✝ : i ∈ univ
  --> ⊢ ∑ j, QA0 facts (l0, i) j ^ 2 = rowNorm0 (↑i) (min (↑l0) (mirror0 ↑l0))
  obtain ⟨l, r1, r2, -, r3, -⟩ := rows0 facts l0 i
  --> l : Fin num0;  r1 : min (↑l0) (mirror0 ↑l0) = ↑l;  r2 : ↑l ≤ mirror0 ↑l
  --> r3 : ∑ q, QA0 facts (l0, i) q ^ 2 = ∑ q, QB0 (l, i) q ^ 2
  rw [r1, r3, rowNorm0, if_pos r2]
  --> ⊢ ∑ q, QB0 (l, i) q ^ 2 = ∑ k ∈ range dim0, (unit0 * sw0 ↑i * sw0 k) ^ 2 * partQ0 (↑i) (↑l) k
  trans ∑ k ∈ range dim0, ∑ d ∈ range num0, (unit0 * sw0 i * sw0 k * Qa0 i k (indexF0 l d) (indexG0 l d)) ^ 2
  --> ⊢ ∑ q, QB0 (l, i) q ^ 2 = ∑ k ∈ range dim0, ∑ d ∈ range num0, (unit0 * sw0 ↑i * sw0 k * Qa0 (↑i) k (indexF0 (↑l) d) (indexG0 (↑l) d)) ^ 2
  · simp only [sum_range, Fintype.sum_prod_type_right, QB0, of_apply]
  --> ⊢ ∑ k ∈ range dim0, ∑ d ∈ range num0, (unit0 * sw0 ↑i * sw0 k * Qa0 (↑i) k (indexF0 (↑l) d) (indexG0 (↑l) d)) ^ 2 = …
  refine sum_rg fun k hk => ?_
  --> k : ℕ;  hk : k < dim0
  --> ⊢ ∑ d ∈ range num0, (unit0 * sw0 ↑i * sw0 k * Qa0 (↑i) k (indexF0 (↑l) d) (indexG0 (↑l) d)) ^ 2 = (unit0 * sw0 ↑i * sw0 k) ^ 2 * partQ0 (↑i) (↑l) k
  have hi := i.2
  --> hi : ↑i < dim0
  have b : ∀ q q2, entryQ0 i k q q2 ≤ 36028797018963968 ∧ fval (entryQ0 i k q q2) = Qa0 i k q q2 := fun q q2 => by
    --> q q2 : ℕ  ⊢ entryQ0 (↑i) k q q2 ≤ 36028797018963968 ∧ fval (entryQ0 (↑i) k q q2) = Qa0 (↑i) k q q2
    unfold entryQ0 Qa0; split_ifs with e
    --> e : q < liveA 0 ∧ q2 < liveA 0
    --> ⊢ Qf0 (line0 (↑i) q q2) k ≤ 36028797018963968 ∧ fval (Qf0 (line0 (↑i) q q2) k) = fval (Qf0 (line0 (↑i) q q2) k)
    exacts [⟨(Q_near0 facts hi hk e.1 e.2).1, rfl⟩, ⟨by norm_num, fval_one⟩]
  simp only [partQ0]
  --> ⊢ … = (unit0 * sw0 ↑i * sw0 k) ^ 2 * fexact (∑ x ∈ range num0, fmul (entryQ0 (↑i) k (indexF0 (↑l) x) (indexG0 (↑l) x)) (entryQ0 (↑i) k (indexF0 (↑l) x) (indexG0 (↑l) x))) (∑ x ∈ range num0, frem (entryQ0 (↑i) k (indexF0 (↑l) x) (indexG0 (↑l) x)) (entryQ0 (↑i) k (indexF0 (↑l) x) (indexG0 (↑l) x))) num0
  rw [fexact_eq (fun _ _ => (b _ _).1) (fun _ _ => (b _ _).1), mul_sum]
  --> ⊢ … = ∑ i_1 ∈ range num0, (unit0 * sw0 ↑i * sw0 k) ^ 2 * (fval (entryQ0 (↑i) k (indexF0 (↑l) i_1) (indexG0 (↑l) i_1)) * fval (entryQ0 (↑i) k (indexF0 (↑l) i_1) (indexG0 (↑l) i_1)))
  exact sum_rg fun d _ => by rw [(b _ _).2]; /-> d : ℕ;  x✝ : d < num0  ⊢ … = (unit0 * sw0 ↑i * sw0 k) ^ 2 * (Qa0 (↑i) k (indexF0 (↑l) d) (indexG0 (↑l) d) * Qa0 (↑i) k (indexF0 (↑l) d) (indexG0 (↑l) d)) -/ ring

lemma block_err0 {i k : ℕ} (hi : i < dim0) (hk : k ≤ i) :
    |∑ l ∈ range num0, ∑ d ∈ range num0, Hx0 i k l d * Qx0 i k (indexF0 l d) (indexG0 l d) - block0 i k| ≤ errBlock0 i k := by
  have hk' := hk.trans_lt hi
  --> hk' : k < dim0
  rw [sum_classes0 facts, sum_cut facts.factorA_0.2.2.2 fun q a b => sum_eq_zero fun q2 c => by
      --> q : ℕ;  a : q < classesA;  b : ¬q < liveA 0;  q2 : ℕ;  c : q2 ∈ range classesA
      --> ⊢ Hc0 i k q q2 * Qx0 i k q q2 = 0
      rw [Qx_zero0 facts _ _ a (mem_range.1 c) fun e => b e.1, mul_zero],
    sum_rg fun q a => sum_cut (f := fun q2 => Hc0 i k q q2 * Qx0 i k q q2) facts.factorA_0.2.2.2 fun q2 c b => by
      --> q : ℕ;  a : q < liveA 0;  q2 : ℕ;  c : q2 < classesA;  b : ¬q2 < liveA 0
      --> ⊢ Hc0 i k q q2 * Qx0 i k q q2 = 0
      rw [Qx_zero0 facts _ _ (live_ltA facts a) c fun e => b e.2, mul_zero]]
  --> ⊢ |∑ i_1 ∈ range (liveA 0), ∑ i_2 ∈ range (liveA 0), Hc0 i k i_1 i_2 * Qx0 i k i_1 i_2 - block0 i k| ≤ errBlock0 i k
  simp only [block0, errBlock0]; split_ifs
  --> h✝ : precise0 (pos0 i k) = 1
  --> ⊢ |∑ i_1 ∈ range (liveA 0), ∑ i_2 ∈ range (liveA 0), Hc0 i k i_1 i_2 * Qx0 i k i_1 i_2 - exactBlock0 i k| ≤ 0
  · have h : ∀ u r, ∑ j ∈ range dim0, F0 u i j * (F0 r k j * cw0 j / (sw0 i * sw0 k)) = Hx0 i k u r := fun u r => by
      --> u r : ℕ  ⊢ ∑ j ∈ range dim0, F0 u i j * (F0 r k j * cw0 j / (sw0 i * sw0 k)) = Hx0 i k u r
      simp only [← mul_div_assoc, ← sum_div]
      --> ⊢ (∑ i_1 ∈ range dim0, F0 u i i_1 * (F0 r k i_1 * cw0 i_1)) / (sw0 i * sw0 k) = Hx0 i k u r
      rw [Hx_eq0 facts hi hk', mul_div_cancel_left₀ _ (mul_pos (facts.core0_0 i hi) (facts.core0_0 k hk')).ne']
    simp only [exactBlock0, h, Qx0, Tx0, Hc0, sub_self, abs_zero, le_refl]
  --> h✝ : ¬precise0 (pos0 i k) = 1
  --> ⊢ |… - roughBlock0 i k| ≤ ∑ q ∈ range (liveA 0), (↑(∑ q2 ∈ range (liveA 0), fabs (Hf0 (pos0 i k) q2 q)) * ulp * errQ0 + ↑(∑ q2 ∈ range (liveA 0), fabs (Qf0 (line0 i q q2) k)) * ulp * errH0 + ↑(liveA 0) * (errH0 * errQ0))
  refine sum_err fun q hq => ?_
  --> q : ℕ;  hq : q ∈ range (liveA 0)
  --> ⊢ |∑ i_1 ∈ range (liveA 0), Hc0 i k q i_1 * Qx0 i k q i_1 - fexact (∑ q2 ∈ range (liveA 0), fmul (Hf0 (pos0 i k) q2 q) (Qf0 (line0 i q q2) k)) (∑ q2 ∈ range (liveA 0), frem (Hf0 (pos0 i k) q2 q) (Qf0 (line0 i q q2) k)) (liveA 0)| ≤ … + ↑(liveA 0) * (errH0 * errQ0)
  rw [mem_range] at hq
  --> hq : q < liveA 0
  refine fexact_err (fun q2 h => H_near0 facts hi hk hq h) fun q2 h => (Q_near0 facts hi hk' hq h).mono ?_
  --> q2 : ℕ;  h : q2 < liveA 0  ⊢ errEntry0 (broadA q) (broadA q2) ≤ errQ0
  exact add_le_add le_rfl (mul_le_mul (facts.factorA_3 q2 h).2.2 (add_le_add le_rfl
    (mul_le_mul_of_nonneg_right (facts.factorA_3 q hq).2.2 (errs0 0 0).1))
    ((errs0 q q2).2.1.trans (add_le_add le_rfl (mul_le_mul_of_nonneg_right (le_max_left _ _) (errs0 0 0).1))) facts.factorA_0.2.1)

lemma Z_err0 : |ip (QQ0 * YY0) (YY0 * diagonal fun i : Fin dim0 => cw0 i) - ztwo0| ≤ errZ0 := by
  have h : ip (QQ0 * YY0) (YY0 * diagonal fun i : Fin dim0 => cw0 i) = ∑ i ∈ range dim0, ∑ k ∈ range dim0,
      share0 i k * ∑ l ∈ range num0, ∑ d ∈ range num0, Hx0 i k l d * Qx0 i k (indexF0 l d) (indexG0 l d) := by
    simp only [mul_sum]
    --> ⊢ … = ∑ x ∈ range dim0, ∑ x_1 ∈ range dim0, ∑ x_2 ∈ range num0, ∑ i ∈ range num0, share0 x x_1 * (Hx0 x x_1 x_2 i * Qx0 x x_1 (indexF0 x_2 i) (indexG0 x_2 i))
    rw [ip_corner, ← sum_four fun l i d k => share0 i k * (Hx0 i k l d * Qx0 i k (indexF0 l d) (indexG0 l d))]
    --> ⊢ ∑ p, ∑ q, QQ0 p q * ∑ j, YY0 p j * (YY0 q j * cw0 ↑j) = ∑ p, ∑ q, share0 ↑p.2 ↑q.2 * (Hx0 ↑p.2 ↑q.2 ↑p.1 ↑q.1 * Qx0 (↑p.2) (↑q.2) (indexF0 ↑p.1 ↑q.1) (indexG0 ↑p.1 ↑q.1))
    refine sum_congr rfl fun ⟨l, i⟩ _ => sum_congr rfl fun ⟨d, k⟩ _ => ?_
    --> x✝³ : Fin num0 × Fin dim0;  l : Fin num0;  i : Fin dim0;  x✝² : (l, i) ∈ univ
    --> x✝¹ : Fin num0 × Fin dim0;  d : Fin num0;  k : Fin dim0;  x✝ : (d, k) ∈ univ
    --> ⊢ QQ0 (l, i) (d, k) * ∑ j, YY0 (l, i) j * (YY0 (d, k) j * cw0 ↑j) = share0 ↑(l, i).2 ↑(d, k).2 * (Hx0 ↑(l, i).2 ↑(d, k).2 ↑(l, i).1 ↑(d, k).1 * Qx0 (↑(l, i).2) (↑(d, k).2) (indexF0 ↑(l, i).1 ↑(d, k).1) (indexG0 ↑(l, i).1 ↑(d, k).1))
    have : ∑ j, YY0 (l, i) j * (YY0 (d, k) j * cw0 j) = cw0 i * cw0 k * (sw0 i * sw0 k * Hx0 i k l d) := by
      rw [← Hx_eq0 facts i.2 k.2, sum_range, mul_sum]
      --> ⊢ … = ∑ i_1, cw0 ↑i * cw0 ↑k * (F0 ↑l ↑i ↑i_1 * (F0 ↑d ↑k ↑i_1 * cw0 ↑i_1))
      exact sum_congr rfl fun j _ => by simp only [YY0, edge, AA0, fam, of_apply]; /-> j : Fin dim0;  x✝ : j ∈ univ  ⊢ cw0 ↑i * F0 ↑l ↑i ↑j * (cw0 ↑k * F0 ↑d ↑k ↑j * cw0 ↑j) = cw0 ↑i * cw0 ↑k * (F0 ↑l ↑i ↑j * (F0 ↑d ↑k ↑j * cw0 ↑j)) -/ ring
    rw [this, QQ_eq0 facts, share0]; /-> ⊢ unit0 * sw0 ↑i * sw0 ↑k * Qx0 (↑i) (↑k) (indexF0 ↑l ↑d) (indexG0 ↑l ↑d) * (cw0 ↑i * cw0 ↑k * (sw0 ↑i * sw0 ↑k * Hx0 ↑i ↑k ↑l ↑d)) = unit0 * (cw0 ↑(l, i).2 * cw0 ↑(d, k).2) * (sw0 ↑(l, i).2 * sw0 ↑(d, k).2) ^ 2 * … -/ ring
  rw [h, sum_tri _ fun i hi k hk => by
    --> i : ℕ;  hi : i < dim0;  k : ℕ;  hk : k < dim0
    --> ⊢ share0 i k * ∑ l ∈ range num0, ∑ d ∈ range num0, Hx0 i k l d * Qx0 i k (indexF0 l d) (indexG0 l d) = share0 k i * ∑ l ∈ range num0, ∑ d ∈ range num0, Hx0 k i l d * Qx0 k i (indexF0 l d) (indexG0 l d)
    rw [sum_comm]
    --> ⊢ share0 i k * ∑ y ∈ range num0, ∑ x ∈ range num0, Hx0 i k x y * Qx0 i k (indexF0 x y) (indexG0 x y) = …
    refine congrArg₂ _ (by simp only [share0]; ring) (sum_rg fun d hd => sum_rg fun l hl => congrArg₂ _ ?_ (Qx_symm0 facts hi hk hl hd))
    --> d : ℕ;  hd : d < num0;  l : ℕ;  hl : l < num0  ⊢ Hx0 i k l d = Hx0 k i d l
    exact sum_rg fun j _ => by simp only [V0, W0]; /-> j : ℕ;  x✝ : j < dim0  ⊢ F0 l i j * sw0 j / sw0 i * (F0 d k j * cw0 j / (sw0 j * sw0 k)) = F0 d k j * sw0 j / sw0 k * (F0 l i j * cw0 j / (sw0 j * sw0 i)) -/ ring]
  --> ⊢ |∑ i ∈ range dim0, (share0 i i * ∑ l ∈ range num0, ∑ d ∈ range num0, Hx0 i i l d * Qx0 i i (indexF0 l d) (indexG0 l d) + 2 * ∑ j ∈ range i, share0 i j * ∑ l ∈ range num0, ∑ d ∈ range num0, Hx0 i j l d * Qx0 i j (indexF0 l d) (indexG0 l d)) - ztwo0| ≤ errZ0
  refine sum_err fun i hi => ?_
  --> i : ℕ;  hi : i ∈ range dim0
  --> ⊢ |… + … - (share0 i i * block0 i i + 2 * ∑ k ∈ range i, share0 i k * block0 i k)| ≤ |share0 i i| * errBlock0 i i + 2 * ∑ k ∈ range i, |share0 i k| * errBlock0 i k
  rw [mem_range] at hi
  --> hi : i < dim0
  exact tri_err (scaled_abs _ (block_err0 facts hi le_rfl)) (sum_err fun k hk => scaled_abs _ (block_err0 facts hi (mem_range.1 hk).le))

lemma YY_norm0 : fro (YY0ᵀ * YY0) = normYY0 := by
  have h : fro (YY0ᵀ * YY0) = ∑ i ∈ range dim0, ∑ k ∈ range dim0, (∑ s ∈ range num0, ∑ j ∈ range dim0, cw0 j ^ 2 * F0 s i j * F0 s k j) ^ 2 := by
    simp only [sum_range, fro, Matrix.mul_apply, transpose_apply, Fintype.sum_prod_type, YY0, edge, of_apply]
    --> ⊢ ∑ x, ∑ x_1, (∑ x_2, ∑ x_3, cw0 ↑x_3 * AA0 x_2 x_3 x * (cw0 ↑x_3 * AA0 x_2 x_3 x_1)) ^ 2 = ∑ i, ∑ i_1, (∑ i_2, ∑ i_3, cw0 ↑i_3 ^ 2 * F0 ↑i_2 ↑i ↑i_3 * F0 ↑i_2 ↑i_1 ↑i_3) ^ 2
    congr! 5 with i _ k _ s _ j
    --> i : Fin dim0;  a✝³ : i ∈ univ;  k : Fin dim0;  a✝² : k ∈ univ;  s : Fin num0;  a✝¹ : s ∈ univ
    --> j : Fin dim0;  a✝ : j ∈ univ
    --> ⊢ cw0 ↑j * AA0 s j i * (cw0 ↑j * AA0 s j k) = cw0 ↑j ^ 2 * F0 ↑s ↑i ↑j * F0 ↑s ↑k ↑j
    rw [syA0 s j i, syA0 s j k]; simp only [AA0, fam]; /-> ⊢ cw0 ↑j * F0 ↑s ↑i ↑j * (cw0 ↑j * F0 ↑s ↑k ↑j) = cw0 ↑j ^ 2 * F0 ↑s ↑i ↑j * F0 ↑s ↑k ↑j -/ ring
  rw [h, sum_tri _ fun i _ k _ => by simp only [mul_right_comm]]
  --> ⊢ ∑ i ∈ range dim0, ((∑ s ∈ range num0, ∑ j ∈ range dim0, cw0 j ^ 2 * F0 s i j * F0 s i j) ^ 2 + 2 * ∑ j ∈ range i, (∑ s ∈ range num0, ∑ j_1 ∈ range dim0, cw0 j_1 ^ 2 * F0 s i j_1 * F0 s j j_1) ^ 2) = normYY0
  refine sum_rg fun i hi => ?_
  --> i : ℕ;  hi : i < dim0  ⊢ … + … = rowYY0 i
  have e : ∀ k, ∑ s ∈ range num0, ∑ j ∈ range dim0, cw0 j ^ 2 * F0 s i j * F0 s k j =
      ∑ s ∈ range num0, ∑ j ∈ range (reach0 i s), cw0 j ^ 2 * F0 s i j * F0 s k j := fun k => sum_rg fun s hs =>
    sum_cut (facts.core0_2 i hi s hs).1 fun j a b => by rw [((facts.core0_2 i hi s hs).2 j a).resolve_left b]; /-> k s : ℕ;  hs : s < num0;  j : ℕ;  a : j < dim0;  b : ¬j < reach0 i s  ⊢ cw0 j ^ 2 * 0 * F0 s k j = 0 -/ ring
  simp only [e, rowYY0]

omit facts in
lemma Nf_eq0 (i : ℕ) {l c : ℕ} (g : l ≤ mirror0 l) (h : c < cols0) : cacheN0 i (c / 4) l (c % 4) = stepN0 i l c := by
  rw [cacheN0, Nat.div_add_mod', if_pos ⟨h, g⟩]

omit facts in
lemma dotN_eq0 (u v n : ℕ) : dotN0 u v n = ∑ k ∈ range n, fmul (Xf0 v k) (Qf0 u k) + n + 54043195528445952 - n * 36028797018963968 := by
  simp only [dotN0, fmul]

lemma N_dist0 : nrm (QA0 facts * XM0 - NM0) ≤ errN0 := by
  have m : mass0 = ∑ p : Fin num0 × Fin dim0, sw0 p.2 ^ 2 := by simp [mass0, sum_range, Fintype.sum_prod_type]
  refine Real.sqrt_le_sqrt ?_
  --> ⊢ fro (QA0 facts * XM0 - NM0) ≤ unit0 ^ 2 * mass0 * ∑ c ∈ range cols0, (∑ d ∈ range num0, ↑(reachX0 c d) * ulp) ^ 2
  rw [m, mul_sum _ _ (unit0 ^ 2), sum_range (n := cols0), sum_mul_sum]
  --> ⊢ fro (QA0 facts * XM0 - NM0) ≤ ∑ i, ∑ j, unit0 ^ 2 * sw0 ↑i.2 ^ 2 * (∑ d ∈ range num0, ↑(reachX0 (↑j) d) * ulp) ^ 2
  refine sum_le_sum fun ⟨l0, i⟩ _ => sum_le_sum fun c _ => ?_
  --> x✝² : Fin num0 × Fin dim0;  l0 : Fin num0;  i : Fin dim0;  x✝¹ : (l0, i) ∈ univ;  c : Fin cols0
  --> x✝ : c ∈ univ
  --> ⊢ (QA0 facts * XM0 - NM0) (l0, i) c ^ 2 ≤ unit0 ^ 2 * sw0 ↑(l0, i).2 ^ 2 * (∑ d ∈ range num0, ↑(reachX0 (↑c) d) * ulp) ^ 2
  obtain ⟨l, r1, r2, -, -, r3⟩ := rows0 facts l0 i
  --> l : Fin num0;  r1 : min (↑l0) (mirror0 ↑l0) = ↑l;  r2 : ↑l ≤ mirror0 ↑l
  --> r3 : ∀ (c : Fin cols0), (QA0 facts * XM0) (l0, i) c = ((-1) ^ if ↑l0 ≤ mirror0 ↑l0 then 0 else parity0 ↑i + parity0 ↑c) * (QB0 * XM0) (l, i) c
  have h1 : (QB0 * XM0) (l, i) c = unit0 * sw0 i *
      ∑ d ∈ range num0, ∑ k ∈ range dim0, fval (Xf0 (c * num0 + d) k) * Qa0 i k (indexF0 l d) (indexG0 l d) := by
    simp only [Matrix.mul_apply, Fintype.sum_prod_type, sum_range, mul_sum, QB0, XM0, X0, of_apply]
    --> ⊢ ∑ x, ∑ x_1, unit0 * sw0 ↑i * sw0 ↑x_1 * Qa0 (↑i) (↑x_1) (indexF0 ↑l ↑x) (indexG0 ↑l ↑x) * (fval (Xf0 (↑c * num0 + ↑x) ↑x_1) / sw0 ↑x_1) = ∑ x, ∑ i_1, unit0 * sw0 ↑i * (fval (Xf0 (↑c * num0 + ↑x) ↑i_1) * Qa0 (↑i) (↑i_1) (indexF0 ↑l ↑x) (indexG0 ↑l ↑x))
    refine sum_congr rfl fun d _ => sum_congr rfl fun k _ => ?_
    --> d : Fin num0;  x✝¹ : d ∈ univ;  k : Fin dim0;  x✝ : k ∈ univ
    --> ⊢ unit0 * sw0 ↑i * sw0 ↑k * Qa0 (↑i) (↑k) (indexF0 ↑l ↑d) (indexG0 ↑l ↑d) * (fval (Xf0 (↑c * num0 + ↑d) ↑k) / sw0 ↑k) = unit0 * sw0 ↑i * (fval (Xf0 (↑c * num0 + ↑d) ↑k) * Qa0 (↑i) (↑k) (indexF0 ↑l ↑d) (indexG0 ↑l ↑d))
    have := facts.core0_0 k k.2; /-> this : 0 < sw0 ↑k -/ field_simp
  have h2 := facts.core0_10 i i.2 l0 l0.2 c c.2
  --> h2 : fabs (Nf0 ↑i ↑l0 ↑c) < 18014398509481984
  rw [Matrix.sub_apply, r3, h1]
  --> ⊢ (((-1) ^ if ↑l0 ≤ mirror0 ↑l0 then 0 else parity0 ↑i + parity0 ↑c) * (unit0 * sw0 ↑i * ∑ d ∈ range num0, ∑ k ∈ range dim0, fval (Xf0 (↑c * num0 + d) k) * Qa0 (↑i) k (indexF0 (↑l) d) (indexG0 (↑l) d)) - NM0 (l0, i) c) ^ 2 ≤ …
  simp only [NM0, of_apply, N0, Nf0, r1, Nf_eq0 _ r2 c.2] at h2 ⊢
  --> h2 : fabs (turn (stepN0 ↑i ↑l ↑c) (if ↑l0 ≤ mirror0 ↑l0 then 0 else parity0 ↑i + parity0 ↑c)) < 18014398509481984
  --> ⊢ (… - unit0 * sw0 ↑i * fval (turn (stepN0 ↑i ↑l ↑c) (if ↑l0 ≤ mirror0 ↑l0 then 0 else parity0 ↑i + parity0 ↑c))) ^ 2 ≤ unit0 ^ 2 * sw0 ↑i ^ 2 * …
  replace h2 := fabs_turn h2
  --> h2 : fabs (stepN0 ↑i ↑l ↑c) < 18014398509481984
  rw [fval_turn (inside h2).2, mul_left_comm (unit0 * sw0 i), ← mul_sub, mul_pow, sign_sq, one_mul, ← mul_sub, ← mul_pow]
  --> ⊢ (unit0 * sw0 ↑i * (… - fval (stepN0 ↑i ↑l ↑c))) ^ 2 ≤ (unit0 * sw0 ↑i) ^ 2 * …
  unfold stepN0 at h2 ⊢
  --> h2 : fabs ((∑ d ∈ range num0, if indexF0 (↑l) d < liveA 0 ∧ indexG0 (↑l) d < liveA 0 then dotN0 (line0 (↑i) (indexF0 (↑l) d) (indexG0 (↑l) d)) (↑c * num0 + d) (reachX0 (↑c) d) else 54043195528445952) + 18014398509481984 - num0 * 54043195528445952) < 18014398509481984
  --> ⊢ (unit0 * sw0 ↑i * (… - fval ((∑ d ∈ range num0, if indexF0 (↑l) d < liveA 0 ∧ indexG0 (↑l) d < liveA 0 then dotN0 (line0 (↑i) (indexF0 (↑l) d) (indexG0 (↑l) d)) (↑c * num0 + d) (reachX0 (↑c) d) else 54043195528445952) + 18014398509481984 - num0 * 54043195528445952))) ^ 2 ≤ …
  refine scaled_sq _ (outer_err h2 fun d hd => ?_)
  --> d : ℕ;  hd : d < num0
  --> ⊢ |… - (↑(if … then … else 54043195528445952) * ulp - 3)| ≤ ↑(reachX0 (↑c) d) * ulp
  obtain ⟨a1, a2, a3⟩ := facts.core0_9 c c.2 d hd
  --> a1 : reachX0 (↑c) d ≤ dim0
  --> a2 : ∑ k ∈ range (reachX0 (↑c) d), (fabs (Xf0 (↑c * num0 + d) k) + 2) ≤ 54043195528445952
  --> a3 : ∀ k < dim0, Xf0 (↑c * num0 + d) k ≤ 36028797018963968 ∧ (k < reachX0 (↑c) d ∨ Xf0 (↑c * num0 + d) k = 18014398509481984)
  unfold Qa0; split_ifs with e
  --> e : indexF0 (↑l) d < liveA 0 ∧ indexG0 (↑l) d < liveA 0
  --> ⊢ |∑ x ∈ range dim0, fval (Xf0 (↑c * num0 + d) x) * fval (Qf0 … x) - (↑(dotN0 (line0 (↑i) (indexF0 (↑l) d) (indexG0 (↑l) d)) (↑c * num0 + d) (reachX0 (↑c) d)) * ulp - 3)| ≤ ↑(reachX0 (↑c) d) * ulp
  · rw [sum_cut a1 fun k a b => by rw [(a3 k a).2.resolve_left b, fval_one, zero_mul]]
    --> ⊢ |∑ i_1 ∈ range (reachX0 (↑c) d), fval (Xf0 (↑c * num0 + d) i_1) * fval (Qf0 … i_1) - …| ≤ ↑(reachX0 (↑c) d) * ulp
    rw [dotN_eq0]
    --> ⊢ |… - (↑(∑ k ∈ range (reachX0 (↑c) d), fmul (Xf0 (↑c * num0 + d) k) (Qf0 … k) + reachX0 (↑c) d + 54043195528445952 - reachX0 (↑c) d * 36028797018963968) * ulp - 3)| ≤ ↑(reachX0 (↑c) d) * ulp
    exact inner_err (fun k h => (a3 k (h.trans_le a1)).1) (fun k h => (Q_near0 facts i.2 (h.trans_le a1) e.1 e.2).1) a2
  --> e : ¬(indexF0 (↑l) d < liveA 0 ∧ indexG0 (↑l) d < liveA 0)
  --> ⊢ |∑ x ∈ range dim0, fval (Xf0 (↑c * num0 + d) x) * 0 - (↑54043195528445952 * ulp - 3)| ≤ ↑(reachX0 (↑c) d) * ulp
  · norm_num [ulp_eq]

lemma grams0 : (∀ a b : Fin cols0, (XM0ᵀ * XM0) a b = XX0 (max a.1 b.1) (min a.1 b.1)) ∧
    (∀ a b : Fin cols0, (NM0ᵀ * NM0) a b = NN0 (max a.1 b.1) (min a.1 b.1)) ∧ ∀ a b : Fin cols0, (XM0ᵀ * NM0) a b = XN0 a b := by
  have x : ∀ c, ∀ i < dim0, ∀ m, Xt0 (c * dim0 + i) m = Xf0 (c * num0 + order0 m) i := fun c i h s => by rw [Xt0, dec1 h, dec2 h]
  have n : ∀ c, ∀ i < dim0, ∀ m, Nt0 (c * dim0 + i) m = Nf0 i (order0 m) c := fun c i h s => by rw [Nt0, dec1 h, dec2 h]
  have o := facts.core0_16
  --> o : num0 = single0 + paired0 + paired0 ∧ (∀ m < num0, order0 m < num0 ∧ where0 (order0 m) = m ∧ where0 m < num0 ∧ order0 (where0 m) = m) ∧ ∀ m < paired0, order0 (single0 + paired0 + m) = mirror0 (order0 (single0 + m))
  have bx := fun (c : Fin cols0) i (h : i < dim0) => And.intro (fun s g => ((facts.core0_9 c c.2 s g).2.2 i h).1)
    fun m (g : m < paired0) => facts.core0_15 c c.2 _ (o.2.1 (single0 + m) (by have := o.1; omega)).1 i h
  --> bx : ∀ (c : Fin cols0), ∀ i < dim0, (∀ s < num0, Xf0 (↑c * num0 + s) i ≤ 36028797018963968) ∧ ∀ m < paired0, Xf0 (↑c * num0 + mirror0 (order0 (single0 + m))) i = turn (Xf0 (↑c * num0 + order0 (single0 + m)) i) (parity0 i + parity0 ↑c)
  have bn := fun (c : Fin cols0) i (h : i < dim0) => And.intro (fun s g => (inside (facts.core0_10 i h s g c c.2)).2)
    fun m g => facts.core0_17 i h m g c c.2
  --> bn : ∀ (c : Fin cols0), ∀ i < dim0, (∀ s < num0, Nf0 i s ↑c ≤ 36028797018963968) ∧ ∀ m < paired0, Nf0 i (mirror0 (order0 (single0 + m))) ↑c = turn (Nf0 i (order0 (single0 + m)) ↑c) (parity0 i + parity0 ↑c)
  have xx : ∀ a b : Fin cols0, b.1 ≤ a.1 → XX0 a b = (XM0ᵀ * XM0) a b := fun a b e => by
    --> a b : Fin cols0;  e : ↑b ≤ ↑a  ⊢ XX0 ↑a ↑b = (XM0ᵀ * XM0) a b
    rw [XX0, if_pos e, XM0, gram_eq X0 X0]; refine sum_rg fun i h => ?_
    --> i : ℕ;  h : i < dim0
    --> ⊢ wXX0 i * dotXX0 (↑a * dim0 + i) (↑b * dim0 + i) (parity0 ↑a + parity0 ↑b) = ∑ s ∈ range num0, X0 s i ↑a * X0 s i ↑b
    have f := fold_dot (x := fun s => Xf0 (a * num0 + s) i) (y := fun s => Xf0 (b * num0 + s) i) o (bx a i h) (bx b i h)
    simp only [fdot, Function.comp] at f
    simp only [dotXX0, x _ i h, n _ i h]; rw [f, mul_sum]
    --> ⊢ ∑ i_1 ∈ range num0, wXX0 i * (fval (Xf0 (↑a * num0 + i_1) i) * fval (Xf0 (↑b * num0 + i_1) i)) = …
    exact sum_rg fun s _ => by simp only [x _ i h, wXX0, X0]; /-> s : ℕ;  x✝ : s < num0  ⊢ 1 / sw0 i ^ 2 * (fval (Xf0 (↑a * num0 + s) i) * fval (Xf0 (↑b * num0 + s) i)) = fval (Xf0 (↑a * num0 + s) i) / sw0 i * (fval (Xf0 (↑b * num0 + s) i) / sw0 i) -/ ring
  have nn : ∀ a b : Fin cols0, b.1 ≤ a.1 → NN0 a b = (NM0ᵀ * NM0) a b := fun a b e => by
    --> a b : Fin cols0;  e : ↑b ≤ ↑a  ⊢ NN0 ↑a ↑b = (NM0ᵀ * NM0) a b
    rw [NN0, if_pos e, NM0, gram_eq N0 N0]; refine sum_rg fun i h => ?_
    --> i : ℕ;  h : i < dim0
    --> ⊢ wNN0 i * dotNN0 (↑a * dim0 + i) (↑b * dim0 + i) (parity0 ↑a + parity0 ↑b) = ∑ s ∈ range num0, N0 s i ↑a * N0 s i ↑b
    have f := fold_dot (x := fun s => Nf0 i s a) (y := fun s => Nf0 i s b) o (bn a i h) (bn b i h)
    --> f : (if (parity0 ↑a + parity0 ↑b) % 2 = 0 then fdot ((fun s => Nf0 i s ↑a) ∘ order0) ((fun s => Nf0 i s ↑b) ∘ order0) 0 single0 + 2 * fdot ((fun s => Nf0 i s ↑a) ∘ order0) ((fun s => Nf0 i s ↑b) ∘ order0) single0 paired0 else fdot ((fun s => Nf0 i s ↑a) ∘ order0) ((fun s => Nf0 i s ↑b) ∘ order0) 0 single0) = ∑ s ∈ range num0, fval (Nf0 i s ↑a) * fval (Nf0 i s ↑b)
    simp only [fdot, Function.comp] at f
    simp only [dotNN0, x _ i h, n _ i h]; rw [f, mul_sum]
    --> ⊢ ∑ i_1 ∈ range num0, wNN0 i * (fval (Nf0 i i_1 ↑a) * fval (Nf0 i i_1 ↑b)) = …
    exact sum_rg fun s _ => by simp only [n _ i h, wNN0, N0]; /-> s : ℕ;  x✝ : s < num0  ⊢ (unit0 * sw0 i) ^ 2 * (fval (Nf0 i s ↑a) * fval (Nf0 i s ↑b)) = unit0 * sw0 i * fval (Nf0 i s ↑a) * (unit0 * sw0 i * fval (Nf0 i s ↑b)) -/ ring
  refine ⟨gram_half xx, gram_half nn, fun a b => ?_⟩
  --> a b : Fin cols0
  rw [XN0, XM0, NM0, gram_eq X0 N0, mul_sum]; refine sum_rg fun i h => ?_
  --> i : ℕ;  h : i < dim0
  --> ⊢ ∑ s ∈ range num0, X0 s i ↑a * N0 s i ↑b = unit0 * dotXN0 (↑a * dim0 + i) (↑b * dim0 + i) (parity0 ↑a + parity0 ↑b)
  have f := fold_dot (x := fun s => Xf0 (a * num0 + s) i) (y := fun s => Nf0 i s b) o (bx a i h) (bn b i h)
  --> f : (if (parity0 ↑a + parity0 ↑b) % 2 = 0 then fdot ((fun s => Xf0 (↑a * num0 + s) i) ∘ order0) ((fun s => Nf0 i s ↑b) ∘ order0) 0 single0 + 2 * fdot ((fun s => Xf0 (↑a * num0 + s) i) ∘ order0) ((fun s => Nf0 i s ↑b) ∘ order0) single0 paired0 else fdot ((fun s => Xf0 (↑a * num0 + s) i) ∘ order0) ((fun s => Nf0 i s ↑b) ∘ order0) 0 single0) = ∑ s ∈ range num0, fval (Xf0 (↑a * num0 + s) i) * fval (Nf0 i s ↑b)
  simp only [fdot, Function.comp] at f
  simp only [dotXN0, x _ i h, n _ i h]; rw [f, mul_sum]
  --> ⊢ … = ∑ i_1 ∈ range num0, unit0 * (fval (Xf0 (↑a * num0 + i_1) i) * fval (Nf0 i i_1 ↑b))
  have := facts.core0_0 i h
  --> this : 0 < sw0 i
  exact sum_rg fun s _ => by simp only [x _ i h, n _ i h, X0, N0]; /-> s : ℕ;  x✝ : s < num0  ⊢ fval (Xf0 (↑a * num0 + s) i) / sw0 i * (unit0 * sw0 i * fval (Nf0 i s ↑b)) = unit0 * (fval (Xf0 (↑a * num0 + s) i) * fval (Nf0 i s ↑b)) -/ field_simp

omit facts in
lemma zone_eq0 : fro (YY0 * diagonal fun i : Fin dim0 => cw0 i) = zone0 := fro_three _ _ fun _ _ _ => mul_diagonal ..

lemma moments0 : Mom (EE (act WW0 AA0) (act WW0 AA0)) normYY0 lowMoment0 highMoment0 := by
  obtain ⟨xx, nn, xn⟩ := grams0 facts
  --> xx : ∀ (a b : Fin cols0), (XM0ᵀ * XM0) a b = XX0 (max ↑a ↑b) (min ↑a ↑b)
  --> nn : ∀ (a b : Fin cols0), (NM0ᵀ * NM0) a b = NN0 (max ↑a ↑b) (min ↑a ↑b)
  --> xn : ∀ (a b : Fin cols0), (XM0ᵀ * NM0) a b = XN0 ↑a ↑b
  obtain ⟨hν, hμ, -⟩ := facts.core0_12
  --> hν : 0 ≤ nu0;  hμ : 0 ≤ mu0
  have le : dim0 ≤ cols0 := Nat.le_add_right _ _
  have y1 : nrm YY0 = normY0 := congrArg Real.sqrt (fro_three _ _ fun _ _ _ => rfl)
  have y2 : nrm (YY0 - XM0 * pick le length0) = errY0 := congrArg Real.sqrt (fro_three _ _ fun _ _ _ => by
    --> x✝² : Fin num0;  x✝¹ x✝ : Fin dim0
    --> ⊢ (YY0 - XM0 * pick le length0) (x✝², x✝¹) x✝ = Y0 ↑x✝² ↑x✝¹ ↑x✝ - X0 ↑x✝² ↑x✝¹ ↑x✝ * length0 ↑x✝
    rw [Matrix.sub_apply, mul_pick]; /-> ⊢ YY0 (x✝², x✝¹) x✝ - XM0 (x✝², x✝¹) (Fin.castLE le x✝) * length0 ↑x✝ = … -/ rfl)
  have y3 : nrm (NM0 * pick le length0 - nu0 • (YY0 * diagonal fun i : Fin dim0 => cw0 i)) = miss0 :=
    congrArg Real.sqrt (fro_three _ _ fun _ _ _ => by rw [Matrix.sub_apply, mul_pick, Matrix.smul_apply, mul_diagonal]; /-> x✝² : Fin num0;  x✝¹ x✝ : Fin dim0  ⊢ NM0 (x✝², x✝¹) (Fin.castLE le x✝) * length0 ↑x✝ - nu0 • (YY0 (x✝², x✝¹) x✝ * cw0 ↑x✝) = N0 ↑x✝² ↑x✝¹ ↑x✝ * length0 ↑x✝ - nu0 * (Y0 ↑x✝² ↑x✝¹ ↑x✝ * cw0 ↑x✝) -/ rfl)
  have h1 := miss_le YY0 (nu0 • (YY0 * diagonal fun i : Fin dim0 => cw0 i)) (pick le length0) (Q_dist0 facts) (N_dist0 facts)
  --> h1 : |nrm (QQ0 * YY0 - nu0 • (YY0 * diagonal fun i => cw0 ↑i)) - nrm (NM0 * pick le length0 - nu0 • (YY0 * diagonal fun i => cw0 ↑i))| ≤ distQ0 * nrm YY0 + nrm (QA0 facts) * nrm (YY0 - XM0 * pick le length0) + errN0 * nrm (pick le length0)
  rw [y1, y2, y3, Q_norm0 facts, nrm_pick] at h1
  --> h1 : |… - miss0| ≤ distQ0 * normY0 + normQ0 * errY0 + errN0 * √(∑ k ∈ range dim0, length0 k ^ 2)
  have h2 := residual_le (Y := YY0) (Y' := XM0 * pick le length0) (R := upperTri cols0 R0) (dR := errR0) hμ (Q_dist0 facts) (N_dist0 facts)
    (by rw [nrm_upperTri]; rfl) (psd_tri R0 (K := fun a b => XX0 (max a b) (min a b)) xx facts.core0_11)
  have g := gram_tri R0 (K := fun a b => NN0 (max a b) (min a b)) nn
  --> g : ∀ (c e : Fin cols0), ((NM0 * upperTri cols0 R0)ᵀ * (NM0 * upperTri cols0 R0)) c e = ∑ a ∈ range (↑e + 1), (∑ b ∈ range (↑c + 1), NN0 (max a b) (min a b) * R0 (↑c) b) * R0 (↑e) a
  have n1 : nrm (NM0 * upperTri cols0 R0) = normN0 := congrArg Real.sqrt (by rw [fro_diag, sum_range]; simp only [g]; /-> ⊢ ∑ x, ∑ a ∈ range (↑x + 1), (∑ b ∈ range (↑x + 1), NN0 (max a b) (min a b) * R0 (↑x) b) * R0 (↑x) a = ∑ i, RNNR0 ↑i ↑i -/ rfl)
  have n2 := fro_two _ RNNR0 g
  --> n2 : fro ((NM0 * upperTri cols0 R0)ᵀ * (NM0 * upperTri cols0 R0)) = ∑ j ∈ range cols0, ∑ k ∈ range cols0, RNNR0 j k ^ 2
  rw [y1, y2, Q_norm0 facts, n1, n2, fro_mixed le length0 R0 xn, fro_picked le length0 (K := fun a b => XX0 (max a b) (min a b)) xx] at h2
  have h3 := mom_two (B := act WW0 AA0) (Y := YY0) (corner_sy syA0 (sqW0 facts) _) hμ hν (Z_err0 facts) (Real.sqrt_nonneg _) h1 h2
  rw [YY_norm0 facts, zone_eq0] at h3
  exact h3

lemma norm_le0 {L : ℕ} (hL : width 0 ≤ L) : (EE AA0 AA0 ^ L).trace ≤ normMps0 L := by
  have m := mom_zero syA0 fun i : Fin dim0 => cw0 i
  --> m : Mom (EE AA0 AA0) (∑ i, cw0 ↑i ^ 2 * cw0 ↑i ^ 2) (fro ((edge AA0 fun i => cw0 ↑i) * diagonal fun i => cw0 ↑i)) (fro ((edge AA0 fun i => cw0 ↑i)ᵀ * edge AA0 fun i => cw0 ↑i))
  rw [← YY0, YY_norm0 facts, zone_eq0, ← sum_range fun i => cw0 i ^ 2 * cw0 i ^ 2] at m
  --> m : Mom (EE AA0 AA0) (∑ i ∈ range dim0, cw0 i ^ 2 * cw0 i ^ 2) zone0 normYY0
  obtain ⟨w0, w1⟩ := width_ok facts (Nat.zero_le _)
  --> w0 : 4 ≤ width 0;  w1 : Even (width 0)
  exact m.trace_le (syA0.EE syA0) w1 (by omega) (power_le0 facts syA0) hL

lemma rayleigh_pos0 : 0 < rayleigh0 := div_pos facts.core0_12.2.2.1 facts.core0_12.2.2.2

lemma rayleigh_le0 {L : ℕ} (eL : Even L) : rayleigh0 ^ L ≤ (EE AA0 (act WW0 AA0) ^ L).trace := by
  rw [rayleigh0, ← zone_eq0]
  --> ⊢ ((ztwo0 - errZ0) / fro (YY0 * diagonal fun i => cw0 ↑i)) ^ L ≤ (EE AA0 (act WW0 AA0) ^ L).trace
  exact mom_one syA0 (sqW0 facts) _ facts.core0_12.2.2.1 (sub_le_comm.1 (abs_sub_le_iff.1 (Z_err0 facts)).2) eL

lemma below_le0 {L : ℕ} (hL : width 0 ≤ L) (eL : Even L) : below0 L ≤ Z2 (dbl (ten bondA tenA) (ten bondA tenA)) L L := by
  have := facts.common_0.1.1
  --> this : 4 ≤ width 0
  rw [Z2_two]
  --> ⊢ below0 L ≤ Z2 (two bondA bondA tenA tenA) L L
  exact (sqW0 facts).lower (rayleigh_pos0 facts) (by omega) eL (by omega) (norm_le0 facts hL) (rayleigh_le0 facts eL)

lemma least_pos0 : 0 < least0 := div_pos (rayleigh_pos0 facts) (root_pos _ _)

lemma least_le0 {L : ℕ} (hL : 1000000000000000 ≤ L) (eL : Even L) : least0 ^ (L * L) ≤ Z2 (dbl (ten bondA tenA) (ten bondA tenA)) L L := by
  rw [Z2_two, pow_mul, least0, div_pow]
  --> ⊢ (rayleigh0 ^ L / Numerics.root (normMps0 1000000000000000) 1000000000000000 ^ L) ^ L ≤ Z2 (two bondA bondA tenA tenA) L L
  exact (sqW0 facts).lower (rayleigh_pos0 facts) (by omega) eL (by omega)
    ((syA0.EE syA0).mono (k := 1000000000000000) (by decide) (by decide) (root_pos _ _).le
      ((norm_le0 facts (facts.common_0.1.2.1.trans (by norm_num))).trans (le_root _ (by decide))) hL) (rayleigh_le0 facts eL)

lemma above_le0 {n M : ℕ} (hn : n ≤ stages) (hM : width n ≤ M) :
    Z2 (dbl (ten bondA tenA) (ten bondA tenA)) (width n) M ≤ above0 n M := by
  induction n generalizing M with
  --> hn : 0 ≤ stages;  hM : width 0 ≤ M
  --> ⊢ Z2 (dbl (ten bondA tenA) (ten bondA tenA)) (width 0) M ≤ above0 0 M
  | zero => rw [above0, if_pos rfl]; /-> ⊢ Z2 (dbl (ten bondA tenA) (ten bondA tenA)) (width 0) M ≤ crude0 M -/ exact base_le0 facts hM
  | succ n ih =>
    --> ih : ∀ {M : ℕ}, n ≤ stages → width n ≤ M → Z2 (dbl (ten bondA tenA) (ten bondA tenA)) (width n) M ≤ above0 n M
    --> hn : n + 1 ≤ stages;  hM : width (n + 1) ≤ M
    --> ⊢ Z2 (dbl (ten bondA tenA) (ten bondA tenA)) (width (n + 1)) M ≤ above0 (n + 1) M
    obtain ⟨a, b⟩ := width_ok facts (n := n) (by omega)
    --> a : 4 ≤ width n;  b : Even (width n)
    obtain ⟨c, d⟩ := width_ok facts hn
    --> c : 4 ≤ width (n + 1);  d : Even (width (n + 1))
    have e := (facts.common_0.2 n hn).1
    --> e : width n ≤ width (n + 1)
    have h1 := ih (by omega) e
    --> h1 : Z2 (dbl (ten bondA tenA) (ten bondA tenA)) (width n) (width (n + 1)) ≤ above0 n (width (n + 1))
    have h2 := base_le0 facts facts.common_0.1.2.1
    --> h2 : Z2 (dbl (ten bondA tenA) (ten bondA tenA)) (width 0) 1000 ≤ crude0 1000
    obtain ⟨w0, w1⟩ := width_ok facts (Nat.zero_le _)
    --> w0 : 4 ≤ width 0;  w1 : Even (width 0)
    rw [Z2_two] at h1 h2 ⊢
    --> h1 : Z2 (two bondA bondA tenA tenA) (width n) (width (n + 1)) ≤ above0 n (width (n + 1))
    --> h2 : Z2 (two bondA bondA tenA tenA) (width 0) 1000 ≤ crude0 1000
    --> ⊢ Z2 (two bondA bondA tenA tenA) (width (n + 1)) M ≤ above0 (n + 1) M
    rw [above0, if_neg (by omega), Nat.add_sub_cancel]
    --> ⊢ … ≤ Numerics.tb (normMps0 (width (n + 1))) (rayleigh0 ^ width (n + 1)) (Numerics.tb normYY0 lowMoment0 highMoment0 (Numerics.root (crude0 1000) 1000 ^ 2 * power0) (width 0) (width (n + 1))) (above0 n (width (n + 1))) (width n) M
    have sy := (sqW0 facts).act syA0
    --> sy : SyF (act WW0 AA0)
    exact (sqW0 facts).upper (by omega) b (by omega) (by omega) h1 (norm_le0 facts (width_ge facts hn)) (rayleigh_le0 facts d)
      ((moments0 facts).trace_le (sy.EE sy) w1 (by omega)
        ((sqW0 facts).trace_base (by omega) (by decide) (by decide) h2 (power_le0 facts syA0)) (width_ge facts hn))

lemma most_le0 {L : ℕ} (hL : width stages ≤ L) : Z2 (dbl (ten bondA tenA) (ten bondA tenA)) L L ≤ most0 ^ (L * L) := by
  obtain ⟨a, b⟩ := width_ok facts (le_refl stages)
  --> a : 4 ≤ width stages;  b : Even (width stages)
  exact (Sq.dbl (sqA facts) (sqA facts)).mono b (by omega) b (by omega) (above_le0 facts le_rfl le_rfl) hL hL

lemma mirrored1 (s : ℕ) {l r u d : ℕ} (a : l < num1) (b : r < num1) (c : u < num1) (e : d < num1) :
    tenA s (mirror1 l / bondB) (mirror1 r / bondB) (mirror1 u / bondB) (mirror1 d / bondB) *
      tenB s (mirror1 l % bondB) (mirror1 r % bondB) (mirror1 u % bondB) (mirror1 d % bondB) =
    tenA s (l / bondB) (r / bondB) (u / bondB) (d / bondB) * tenB s (l % bondB) (r % bondB) (u % bondB) (d % bondB) := by
  simp only [facts.same1_0 _ a, facts.same1_0 _ b, facts.same1_0 _ c, facts.same1_0 _ e]

lemma gap1 (h : SyF (fam num1 dim1 F1)) : (EE (fam num1 dim1 F1) (fam num1 dim1 F1) ^ 2).trace ≤ square1 ∧
    (EE (fam num1 dim1 F1) (fam num1 dim1 F1) ^ 4).trace ≤ fourth1 := …  -- left out, as it's much like another proof

lemma power_le1 (h : SyF (fam num1 dim1 F1)) : (EE (fam num1 dim1 F1) (fam num1 dim1 F1) ^ width 0).trace ≤ power1 := by
  rw [facts.peps_1]; exact (gap1 facts h).2

lemma base_le1 {L : ℕ} (hL : width 0 ≤ L) : Z2 (dbl (ten bondA tenA) (ten bondB tenB)) (width 0) L ≤ crude1 L := by
  rw [facts.peps_1] at hL ⊢; /-> hL : 4 ≤ L  ⊢ Z2 (dbl (ten bondA tenA) (ten bondB tenB)) 4 L ≤ crude1 L -/ exact crude1_le facts hL

/-! ## Network 1 -/
def Hx1 (i k u r : ℕ) : ℝ := ∑ j ∈ range dim1, V1 i u j * W1 k r j
def Hc1 (i k p p2 : ℕ) : ℝ := ∑ m ∈ range (sizeA p * sizeB p2), Hx1 i k (left1 p p2 m) (right1 p p2 m)
def Tx1 (i k s q p2 : ℕ) : ℝ := ∑ p ∈ range (countA s q), matA s q p * Hc1 i k p p2
def Qx1 (i k q q2 : ℕ) : ℝ := ∑ s ∈ range 2, ∑ p2 ∈ range (countB s q2), matB s q2 p2 * Tx1 i k s q p2
def AA1 : Fin num1 → Fin dim1 → Fin dim1 → ℝ := fam num1 dim1 F1
def WW1 : Fin num1 → Fin num1 → Fin num1 → Fin num1 → ℝ := two bondA bondB tenA tenB
def YY1 : Matrix (Fin num1 × Fin dim1) (Fin dim1) ℝ := edge AA1 fun i => cw1 i
def QQ1 : Matrix (Fin num1 × Fin dim1) (Fin num1 × Fin dim1) ℝ := fan (act WW1 AA1) YY1
def Qa1 (i k q q2 : ℕ) : ℝ := if q < liveA 0 ∧ q2 < liveB 0 then fval (Qf1 (line1 i q q2) k) else 0
def QB1 : Matrix (Fin num1 × Fin dim1) (Fin num1 × Fin dim1) ℝ :=
  .of fun p q => unit1 * sw1 p.2 * sw1 q.2 * Qa1 p.2 q.2 (indexF1 p.1 q.1) (indexG1 p.1 q.1)
def XM1 : Matrix (Fin num1 × Fin dim1) (Fin cols1) ℝ := .of fun p c => X1 p.1 p.2 c
def NM1 : Matrix (Fin num1 × Fin dim1) (Fin cols1) ℝ := .of fun p c => N1 p.1 p.2 c

omit facts in
lemma syA1 : SyF AA1 := fun s i j => by simp only [AA1, fam, F1, max_comm, min_comm]
lemma sqW1 : Sq WW1 := two_sq (sqA facts) (sqB facts)
lemma unit_pos1 : 0 < unit1 := mul_pos facts.factorA_0.1 facts.factorB_0.1

lemma sides1 {p p2 m : ℕ} (h : p < classesA) (g : p2 < classesB) (hm : m < sizeA p * sizeB p2) :
    left1 p p2 m < num1 ∧ right1 p p2 m < num1 ∧ indexF1 (left1 p p2 m) (right1 p p2 m) = p ∧ indexG1 (left1 p p2 m) (right1 p p2 m) = p2 ∧
    (m = 0 → indexF1 (right1 p p2 m) (left1 p p2 m) = flipA p ∧ indexG1 (right1 p p2 m) (left1 p p2 m) = flipB p2) := by
  obtain ⟨a, b, c, -⟩ := ((pairsA facts).one p h).2 _ (dec_lt hm).1
  --> a : fstA p (m / sizeB p2) < bondA;  b : sndA p (m / sizeB p2) < bondA
  --> c : pairA (fstA p (m / sizeB p2)) (sndA p (m / sizeB p2)) = p
  obtain ⟨d, e, f, -⟩ := ((pairsB facts).one p2 g).2 _ (dec_lt hm).2
  --> d : fstB p2 (m % sizeB p2) < bondB;  e : sndB p2 (m % sizeB p2) < bondB
  --> f : pairB (fstB p2 (m % sizeB p2)) (sndB p2 (m % sizeB p2)) = p2
  refine ⟨enc_lt a d, enc_lt b e, ?_⟩
  --> ⊢ indexF1 (left1 p p2 m) (right1 p p2 m) = p ∧ indexG1 (left1 p p2 m) (right1 p p2 m) = p2 ∧ (m = 0 → indexF1 (right1 p p2 m) (left1 p p2 m) = flipA p ∧ indexG1 (right1 p p2 m) (left1 p p2 m) = flipB p2)
  simp only [indexF1, indexG1, left1, right1, dec1 d, dec1 e, dec2 d, dec2 e]
  --> ⊢ pairA (fstA p (m / sizeB p2)) (sndA p (m / sizeB p2)) = p ∧ pairB (fstB p2 (m % sizeB p2)) (sndB p2 (m % sizeB p2)) = p2 ∧ (m = 0 → pairA (sndA p (m / sizeB p2)) (fstA p (m / sizeB p2)) = flipA p ∧ pairB (sndB p2 (m % sizeB p2)) (fstB p2 (m % sizeB p2)) = flipB p2)
  exact ⟨c, f, by rintro rfl; rw [Nat.zero_div, Nat.zero_mod]; /-> hm : 0 < sizeA p * sizeB p2;  a : fstA p (0 / sizeB p2) < bondA;  b : sndA p (0 / sizeB p2) < bondA;  c : pairA (fstA p (0 / sizeB p2)) (sndA p (0 / sizeB p2)) = p;  d : fstB p2 (0 % sizeB p2) < bondB;  e : sndB p2 (0 % sizeB p2) < bondB;  f : pairB (fstB p2 (0 % sizeB p2)) (sndB p2 (0 % sizeB p2)) = p2  ⊢ pairA (sndA p 0) (fstA p 0) = flipA p ∧ pairB (sndB p2 0) (fstB p2 0) = flipB p2 -/ exact ⟨rfl, rfl⟩⟩

lemma index_lt1 {l d : ℕ} (h : l < num1) (g : d < num1) : indexF1 l d < classesA ∧ indexG1 l d < classesB :=
  ⟨((pairsA facts).two _ (dec_lt h).1 _ (dec_lt g).1).1, ((pairsB facts).two _ (dec_lt h).2 _ (dec_lt g).2).1⟩

lemma sum_classes1 (i k : ℕ) (f : ℕ → ℕ → ℝ) :
    ∑ l ∈ range num1, ∑ d ∈ range num1, Hx1 i k l d * f (indexF1 l d) (indexG1 l d) =
      ∑ q ∈ range classesA, ∑ q2 ∈ range classesB, Hc1 i k q q2 * f q q2 := by
  refine ((pairsA facts).sum2 (pairsB facts) _).trans (sum_rg fun q a => sum_rg fun q2 b => ?_)
  --> q : ℕ;  a : q < classesA;  q2 : ℕ;  b : q2 < classesB  ⊢ (long)
  rw [Hc1, sum_mul]; refine sum_rg fun m hm => ?_
  --> m : ℕ;  hm : m < sizeA q * sizeB q2  ⊢ (long)
  obtain ⟨-, -, c, d, -⟩ := sides1 facts a b hm
  --> c : indexF1 (left1 q q2 m) (right1 q q2 m) = q;  d : indexG1 (left1 q q2 m) (right1 q q2 m) = q2
  --> ⊢ (long)
  exact congrArg₂ (_ * f · ·) c d

lemma Qx_zero1 (i k : ℕ) {q q2 : ℕ} (a : q < classesA) (b : q2 < classesB) (h : ¬(q < liveA 0 ∧ q2 < liveB 0)) :
    Qx1 i k q q2 = 0 := by
  refine sum_eq_zero fun s hs => ?_
  --> s : ℕ;  hs : s ∈ range 2  ⊢ ∑ p2 ∈ range (countB s q2), matB s q2 p2 * Tx1 i k s q p2 = 0
  rw [mem_range] at hs
  --> hs : s < 2
  rcases not_and_or.1 h with h | h
  --> h : ¬q < liveA 0
  · simp [Tx1, count_zeroA facts hs a fun e => h (e.trans_le (live_leA facts hs))]
  --> h : ¬q2 < liveB 0
  · simp [count_zeroB facts hs b fun e => h (e.trans_le (live_leB facts hs))]

lemma Hx_eq1 {i k : ℕ} (hi : i < dim1) (hk : k < dim1) (u r : ℕ) :
    ∑ j ∈ range dim1, F1 u i j * (F1 r k j * cw1 j) = sw1 i * sw1 k * Hx1 i k u r := …  -- left out, as it's much like another proof

lemma QQ_eq1 (l d : Fin num1) (i k : Fin dim1) :
    QQ1 (l, i) (d, k) = unit1 * sw1 i * sw1 k * Qx1 i k (indexF1 l d) (indexG1 l d) := …  -- left out, as it's much like another proof

lemma Qx_symm1 {i k l d : ℕ} (hi : i < dim1) (hk : k < dim1) (hl : l < num1) (hd : d < num1) :
    Qx1 i k (indexF1 l d) (indexG1 l d) = Qx1 k i (indexF1 d l) (indexG1 d l) := …  -- left out, as it's much like another proof

lemma stepH_err1 {i k u r : ℕ} (hi : i < dim1) (hk : k < dim1) (hu : u < num1) (hr : r < num1) :
    |Hx1 i k u r - (stepH1 i k u r * ulp - 3)| ≤ dim1 * (2.03 * ulp) := …  -- left out, as it's much like another proof

lemma H_near1 {i k p p2 : ℕ} (hi : i < dim1) (hk : k ≤ i) (hp : p < liveA 0) (hp2 : p2 < liveB 0) :
    Near (Hf1 (pos1 i k) p2 p) (Hc1 i k p p2) errH1 := by
  obtain ⟨t0, t1, t2⟩ := facts.core1_1 i hi k (by omega)
  --> t0 : pos1 i k < blocks1;  t1 : big1 (pos1 i k) = i;  t2 : small1 (pos1 i k) = k
  have h := facts.core1_6 _ t0 p2 hp2 p hp
  --> h : fabs (Hf1 (pos1 i k) p2 p) < 18014398509481984
  refine ⟨(inside h).2, ?_⟩
  --> ⊢ |fval (Hf1 (pos1 i k) p2 p) - Hc1 i k p p2| ≤ errH1
  rw [Hf1, t1, t2] at h ⊢
  --> h : fabs (∑ m ∈ range (sizeA p * sizeB p2), stepH1 i k (left1 p p2 m) (right1 p p2 m) + 18014398509481984 - sizeA p * sizeB p2 * 54043195528445952) < 18014398509481984
  --> ⊢ |fval (∑ m ∈ range (sizeA p * sizeB p2), stepH1 i k (left1 p p2 m) (right1 p p2 m) + 18014398509481984 - sizeA p * sizeB p2 * 54043195528445952) - Hc1 i k p p2| ≤ errH1
  rw [abs_sub_comm, Hc1]
  --> ⊢ |∑ m ∈ range (sizeA p * sizeB p2), Hx1 i k (left1 p p2 m) (right1 p p2 m) - …| ≤ errH1
  refine (outer_err h fun m hm => have s := sides1 facts (live_ltA facts hp) (live_ltB facts hp2) hm
    stepH_err1 facts hi (hk.trans_lt hi) s.1 s.2.1).trans ?_
  --> ⊢ ∑ d ∈ range (sizeA p * sizeB p2), ↑dim1 * (2.03 * ulp) ≤ errH1
  rw [sum_const, card_range, nsmul_eq_mul, errH1]
  --> ⊢ ↑(sizeA p * sizeB p2) * (↑dim1 * (2.03 * ulp)) ≤ 4 * (↑dim1 * (2.03 * ulp))
  have := ulp_pos
  --> this : 0 < ulp
  exact mul_le_mul_of_nonneg_right (by exact_mod_cast Nat.mul_le_mul (facts.factorA_3 p hp).2.1 (facts.factorB_3 p2 hp2).2.1) (by positivity)

omit facts in
lemma errs1 (q q2 : ℕ) : 0 ≤ errH1 ∧ 0 ≤ errT1 (spreadA q) ∧ 0 ≤ errEntry1 (spreadA q) (spreadB q2) := by
  have := ulp_pos; have := spread_nonnegA q; have := spread_nonnegB q2
  --> this✝¹ : 0 < ulp;  this✝ : 0 ≤ spreadA q;  this : 0 ≤ spreadB q2
  simp only [errEntry1, errT1, errH1]; /-> ⊢ 0 ≤ 4 * (↑dim1 * (2.03 * ulp)) ∧ 0 ≤ ↑(liveA 0) * (3 * ulp) + spreadA q * (4 * (↑dim1 * (2.03 * ulp))) ∧ 0 ≤ 2 * (↑(liveB 0) * (3 * ulp)) + spreadB q2 * (↑(liveA 0) * (3 * ulp) + spreadA q * (4 * (↑dim1 * (2.03 * ulp)))) -/ refine ⟨?_, ?_, ?_⟩ <;> positivity

omit facts in
lemma entry_mono1 {q q2 : ℕ} {a b : ℝ} (h : spreadA q ≤ a) (g : spreadB q2 ≤ b) : errEntry1 (spreadA q) (spreadB q2) ≤ errEntry1 a b :=
  add_le_add le_rfl (mul_le_mul g (add_le_add le_rfl (mul_le_mul_of_nonneg_right h (errs1 0 0).1)) (errs1 q q2).2.1
    ((spread_nonnegB q2).trans g))

lemma T_near1 {i k s q p2 : ℕ} (hi : i < dim1) (hk : k ≤ i) (hs : s < 2) (hq : q < liveA s) (hp2 : p2 < liveB s) :
    Near (Tf1 (pos1 i k) s q p2) (Tx1 i k s q p2) (errT1 (spreadA q)) := …  -- left out, as it's much like another proof

lemma stepQ_near1 {i k q q2 : ℕ} (hi : i < dim1) (hk : k ≤ i) (hq : q < liveA 0) (hq2 : q2 < liveB 0)
    (h : Numerics.fabs (stepQ1 (pos1 i k) q q2) < 18014398509481984) : Near (stepQ1 (pos1 i k) q q2) (Qx1 i k q q2) (errEntry1 (spreadA q) (spreadB q2)) := by
  simp only [stepQ1, ← fmul.eq_1, ← Tf1.eq_1] at h ⊢
  --> h : fabs (fend (∑ x ∈ range 2, ∑ x_1 ∈ range (terms1 x q q2), fmul (matfB x q2 x_1) (Tf1 (pos1 i k) x q x_1)) (∑ s ∈ range 2, terms1 s q q2)) < 18014398509481984
  --> ⊢ Near (fend (∑ x ∈ range 2, ∑ x_1 ∈ range (terms1 x q q2), fmul (matfB x q2 x_1) (Tf1 (pos1 i k) x q x_1)) (∑ s ∈ range 2, terms1 s q q2)) (Qx1 i k q q2) …
  refine fend_near h ?_
  --> ⊢ |↑… * ulp - 2 * ↑(∑ s ∈ range 2, terms1 s q q2) - Qx1 i k q q2| ≤ errEntry1 (spreadA q) (spreadB q2)
  rw [Nat.cast_sum, Nat.cast_sum, sum_mul, mul_sum, ← sum_sub_distrib, Qx1]
  --> ⊢ |∑ x ∈ range 2, (↑(∑ x_1 ∈ range (terms1 x q q2), …) * ulp - 2 * ↑(terms1 x q q2)) - ∑ s ∈ range 2, ∑ p2 ∈ range (countB s q2), matB s q2 p2 * Tx1 i k s q p2| ≤ errEntry1 (spreadA q) (spreadB q2)
  refine (sum_err (e := fun s => liveB 0 * (3 * ulp) + (∑ p ∈ range (countB s q2), |matB s q2 p|) * errT1 (spreadA q)) fun s hs => ?_).trans ?_
  --> s : ℕ;  hs : s ∈ range 2
  --> ⊢ |↑(∑ x ∈ range (terms1 s q q2), fmul (matfB s q2 x) (Tf1 (pos1 i k) s q x)) * ulp - 2 * ↑(terms1 s q q2) - …| ≤ ↑(liveB 0) * (3 * ulp) + (∑ p ∈ range (countB s q2), |matB s q2 p|) * errT1 (spreadA q)
  · rw [mem_range] at hs
    --> hs : s < 2
    have c1 := count_leB facts hs (live_ltB facts hq2)
    --> c1 : countB s q2 ≤ liveB s
    have c0 := c1.trans (live_leB facts hs)
    --> c0 : countB s q2 ≤ liveB 0
    unfold terms1; split_ifs with e
    --> e : q < liveA s  ⊢ |↑(∑ x ∈ range (countB s q2), …) * ulp - 2 * ↑(countB s q2) - …| ≤ …
    · refine (acc_err fun p hp => (mat_nearB facts hs hq2 (hp.trans_le c0)).mul (T_near1 facts hi hk hs e (hp.trans_le c1))).trans ?_
      --> ⊢ ∑ i ∈ range (countB s q2), (2 * ulp + ulp + |matB s q2 i| * errT1 (spreadA q)) ≤ …
      rw [sum_add_distrib, ← sum_mul]; /-> ⊢ ∑ x ∈ range (countB s q2), (2 * ulp + ulp) + (∑ i ∈ range (countB s q2), |matB s q2 i|) * errT1 (spreadA q) ≤ … -/ exact add_le_add (sum_ulp c0) le_rfl
    --> e : ¬q < liveA s  ⊢ |↑(∑ x ∈ range 0, …) * ulp - 2 * ↑0 - …| ≤ …
    · have := ulp_pos; have := (errs1 q q2).2.1
      --> this✝ : 0 < ulp;  this : 0 ≤ errT1 (spreadA q)
      simp [Tx1, count_zeroA facts hs (live_ltA facts hq) e]; /-> ⊢ 0 ≤ ↑(liveB 0) * (3 * ulp) + (∑ p ∈ range (countB s q2), |matB s q2 p|) * errT1 (spreadA q) -/ positivity
  --> ⊢ ∑ i ∈ range 2, (↑(liveB 0) * (3 * ulp) + (∑ p ∈ range (countB i q2), |matB i q2 p|) * errT1 (spreadA q)) ≤ errEntry1 (spreadA q) (spreadB q2)
  · rw [sum_add_distrib, ← sum_mul (range 2) _ (errT1 _)]
    --> ⊢ ∑ x ∈ range 2, ↑(liveB 0) * (3 * ulp) + (∑ i ∈ range 2, ∑ p ∈ range (countB i q2), |matB i q2 p|) * errT1 (spreadA q) ≤ errEntry1 (spreadA q) (spreadB q2)
    exact add_le_add (by simp) le_rfl

lemma Q_near1 {i k q q2 : ℕ} (hi : i < dim1) (hk : k < dim1) (hq : q < liveA 0) (hq2 : q2 < liveB 0) :
    Near (Qf1 (line1 i q q2) k) (Qx1 i k q q2) (errEntry1 (broadA q) (broadB q2)) := by
  have h := facts.core1_8 i hi q hq q2 hq2 k hk
  --> h : fabs (Qf1 (line1 i q q2) k) < 18014398509481984
  rw [Qf1, line1, dec1 hq2, dec2 hq2, dec1 hq, dec2 hq, rowQ1] at h ⊢
  --> h : fabs (if k ≤ i then stepQ1 (pos1 i k) q q2 else stepQ1 (pos1 k i) (flipA q) (flipB q2)) < 18014398509481984
  --> ⊢ Near (if k ≤ i then stepQ1 (pos1 i k) q q2 else stepQ1 (pos1 k i) (flipA q) (flipB q2)) (Qx1 i k q q2) (errEntry1 (broadA q) (broadB q2))
  split_ifs at h ⊢ with e
  --> e : k ≤ i;  h : fabs (stepQ1 (pos1 i k) q q2) < 18014398509481984
  --> ⊢ Near (stepQ1 (pos1 i k) q q2) (Qx1 i k q q2) (errEntry1 (broadA q) (broadB q2))
  · exact (stepQ_near1 facts hi e hq hq2 h).mono (entry_mono1 (le_max_left _ _) (le_max_left _ _))
  --> e : ¬k ≤ i;  h : fabs (stepQ1 (pos1 k i) (flipA q) (flipB q2)) < 18014398509481984
  --> ⊢ Near (stepQ1 (pos1 k i) (flipA q) (flipB q2)) (Qx1 i k q q2) (errEntry1 (broadA q) (broadB q2))
  obtain ⟨a, b, c, d, f⟩ := sides1 facts (live_ltA facts hq) (live_ltB facts hq2)
    (Nat.mul_pos (facts.factorA_1 q (live_ltA facts hq)).1 (facts.factorB_1 q2 (live_ltB facts hq2)).1)
  --> a : left1 q q2 0 < num1;  b : right1 q q2 0 < num1;  c : indexF1 (left1 q q2 0) (right1 q q2 0) = q
  --> d : indexG1 (left1 q q2 0) (right1 q q2 0) = q2
  --> f : 0 = 0 → indexF1 (right1 q q2 0) (left1 q q2 0) = flipA q ∧ indexG1 (right1 q q2 0) (left1 q q2 0) = flipB q2
  obtain ⟨f, g⟩ := f rfl
  --> f : indexF1 (right1 q q2 0) (left1 q q2 0) = flipA q
  --> g : indexG1 (right1 q q2 0) (left1 q q2 0) = flipB q2
  have := Qx_symm1 facts hi hk a b
  --> this : Qx1 i k (indexF1 (left1 q q2 0) (right1 q q2 0)) (indexG1 (left1 q q2 0) (right1 q q2 0)) = Qx1 k i (indexF1 (right1 q q2 0) (left1 q q2 0)) (indexG1 (right1 q q2 0) (left1 q q2 0))
  rw [c, d, f, g] at this; rw [this]
  --> this : Qx1 i k q q2 = Qx1 k i (flipA q) (flipB q2)
  --> ⊢ Near … (Qx1 k i (flipA q) (flipB q2)) (errEntry1 (broadA q) (broadB q2))
  exact (stepQ_near1 facts hk (by omega) (facts.factorA_3 q hq).1 (facts.factorB_3 q2 hq2).1 h).mono
    (entry_mono1 (le_max_right _ _) (le_max_right _ _))

omit facts in
lemma WW_eq1 (l r u d : Fin num1) : WW1 l r u d = ∑ s ∈ range 2,
    tenA s (l / bondB) (r / bondB) (u / bondB) (d / bondB) * tenB s (l % bondB) (r % bondB) (u % bondB) (d % bondB) := by
  rw [sum_range]; /-> ⊢ WW1 l r u d = ∑ i, tenA (↑i) (↑l / bondB) (↑r / bondB) (↑u / bondB) (↑d / bondB) * tenB (↑i) (↑l % bondB) (↑r % bondB) (↑u % bondB) (↑d % bondB) -/ rfl

-- Left out here: 21 repetitive declarations (tau1, QA1, rows1, …, above_le1).

lemma most_le1 {L : ℕ} (hL : width stages ≤ L) : Z2 (dbl (ten bondA tenA) (ten bondB tenB)) L L ≤ most1 ^ (L * L) := by
  obtain ⟨a, b⟩ := width_ok facts (le_refl stages)
  --> a : 4 ≤ width stages;  b : Even (width stages)
  exact (Sq.dbl (sqA facts) (sqB facts)).mono b (by omega) b (by omega) (above_le1 facts le_rfl le_rfl) hL hL

lemma mirrored2 (s : ℕ) {l r u d : ℕ} (a : l < num2) (b : r < num2) (c : u < num2) (e : d < num2) :
    tenB s (mirror2 l / bondB) (mirror2 r / bondB) (mirror2 u / bondB) (mirror2 d / bondB) *
      tenB s (mirror2 l % bondB) (mirror2 r % bondB) (mirror2 u % bondB) (mirror2 d % bondB) =
    tenB s (l / bondB) (r / bondB) (u / bondB) (d / bondB) * tenB s (l % bondB) (r % bondB) (u % bondB) (d % bondB) := by
  simp only [facts.swap2_0 _ a, facts.swap2_0 _ b, facts.swap2_0 _ c, facts.swap2_0 _ e]; /-> ⊢ … * tenB s (l / bondB) (r / bondB) (u / bondB) (d / bondB) = tenB s (l / bondB) (r / bondB) (u / bondB) (d / bondB) * tenB s (l % bondB) (r % bondB) (u % bondB) (d % bondB) -/ exact mul_comm _ _

lemma gap2 (h : SyF (fam num2 dim2 F2)) : (EE (fam num2 dim2 F2) (fam num2 dim2 F2) ^ 2).trace ≤ square2 ∧
    (EE (fam num2 dim2 F2) (fam num2 dim2 F2) ^ 4).trace ≤ fourth2 := …  -- left out, as it's much like another proof

lemma power_le2 (h : SyF (fam num2 dim2 F2)) : (EE (fam num2 dim2 F2) (fam num2 dim2 F2) ^ width 0).trace ≤ power2 := by
  rw [facts.peps_1]; exact (gap2 facts h).2

lemma base_le2 {L : ℕ} (hL : width 0 ≤ L) : Z2 (dbl (ten bondB tenB) (ten bondB tenB)) (width 0) L ≤ crude2 L := by
  rw [facts.peps_1] at hL ⊢; /-> hL : 4 ≤ L  ⊢ Z2 (dbl (ten bondB tenB) (ten bondB tenB)) 4 L ≤ crude2 L -/ exact crude2_le facts hL

/-! ## Network 2 -/
def Hx2 (i k u r : ℕ) : ℝ := ∑ j ∈ range dim2, V2 i u j * W2 k r j
def Hc2 (i k p p2 : ℕ) : ℝ := ∑ m ∈ range (sizeB p * sizeB p2), Hx2 i k (left2 p p2 m) (right2 p p2 m)
def Tx2 (i k s q p2 : ℕ) : ℝ := ∑ p ∈ range (countB s q), matB s q p * Hc2 i k p p2
def Qx2 (i k q q2 : ℕ) : ℝ := ∑ s ∈ range 2, ∑ p2 ∈ range (countB s q2), matB s q2 p2 * Tx2 i k s q p2
def AA2 : Fin num2 → Fin dim2 → Fin dim2 → ℝ := fam num2 dim2 F2
def WW2 : Fin num2 → Fin num2 → Fin num2 → Fin num2 → ℝ := two bondB bondB tenB tenB
def YY2 : Matrix (Fin num2 × Fin dim2) (Fin dim2) ℝ := edge AA2 fun i => cw2 i
def QQ2 : Matrix (Fin num2 × Fin dim2) (Fin num2 × Fin dim2) ℝ := fan (act WW2 AA2) YY2
def Qa2 (i k q q2 : ℕ) : ℝ := if q < liveB 0 ∧ q2 < liveB 0 then fval (Qf2 (line2 i q q2) k) else 0
def QB2 : Matrix (Fin num2 × Fin dim2) (Fin num2 × Fin dim2) ℝ :=
  .of fun p q => unit2 * sw2 p.2 * sw2 q.2 * Qa2 p.2 q.2 (indexF2 p.1 q.1) (indexG2 p.1 q.1)
def XM2 : Matrix (Fin num2 × Fin dim2) (Fin cols2) ℝ := .of fun p c => X2 p.1 p.2 c
def NM2 : Matrix (Fin num2 × Fin dim2) (Fin cols2) ℝ := .of fun p c => N2 p.1 p.2 c

omit facts in
lemma syA2 : SyF AA2 := fun s i j => by simp only [AA2, fam, F2, max_comm, min_comm]
lemma sqW2 : Sq WW2 := two_sq (sqB facts) (sqB facts)
lemma unit_pos2 : 0 < unit2 := mul_pos facts.factorB_0.1 facts.factorB_0.1

lemma sides2 {p p2 m : ℕ} (h : p < classesB) (g : p2 < classesB) (hm : m < sizeB p * sizeB p2) :
    left2 p p2 m < num2 ∧ right2 p p2 m < num2 ∧ indexF2 (left2 p p2 m) (right2 p p2 m) = p ∧ indexG2 (left2 p p2 m) (right2 p p2 m) = p2 ∧
    (m = 0 → indexF2 (right2 p p2 m) (left2 p p2 m) = flipB p ∧ indexG2 (right2 p p2 m) (left2 p p2 m) = flipB p2) := by
  obtain ⟨a, b, c, -⟩ := ((pairsB facts).one p h).2 _ (dec_lt hm).1
  --> a : fstB p (m / sizeB p2) < bondB;  b : sndB p (m / sizeB p2) < bondB
  --> c : pairB (fstB p (m / sizeB p2)) (sndB p (m / sizeB p2)) = p
  obtain ⟨d, e, f, -⟩ := ((pairsB facts).one p2 g).2 _ (dec_lt hm).2
  --> d : fstB p2 (m % sizeB p2) < bondB;  e : sndB p2 (m % sizeB p2) < bondB
  --> f : pairB (fstB p2 (m % sizeB p2)) (sndB p2 (m % sizeB p2)) = p2
  refine ⟨enc_lt a d, enc_lt b e, ?_⟩
  --> ⊢ indexF2 (left2 p p2 m) (right2 p p2 m) = p ∧ indexG2 (left2 p p2 m) (right2 p p2 m) = p2 ∧ (m = 0 → indexF2 (right2 p p2 m) (left2 p p2 m) = flipB p ∧ indexG2 (right2 p p2 m) (left2 p p2 m) = flipB p2)
  simp only [indexF2, indexG2, left2, right2, dec1 d, dec1 e, dec2 d, dec2 e]
  --> ⊢ pairB (fstB p (m / sizeB p2)) (sndB p (m / sizeB p2)) = p ∧ pairB (fstB p2 (m % sizeB p2)) (sndB p2 (m % sizeB p2)) = p2 ∧ (m = 0 → pairB (sndB p (m / sizeB p2)) (fstB p (m / sizeB p2)) = flipB p ∧ pairB (sndB p2 (m % sizeB p2)) (fstB p2 (m % sizeB p2)) = flipB p2)
  exact ⟨c, f, by rintro rfl; rw [Nat.zero_div, Nat.zero_mod]; /-> hm : 0 < sizeB p * sizeB p2;  a : fstB p (0 / sizeB p2) < bondB;  b : sndB p (0 / sizeB p2) < bondB;  c : pairB (fstB p (0 / sizeB p2)) (sndB p (0 / sizeB p2)) = p;  d : fstB p2 (0 % sizeB p2) < bondB;  e : sndB p2 (0 % sizeB p2) < bondB;  f : pairB (fstB p2 (0 % sizeB p2)) (sndB p2 (0 % sizeB p2)) = p2  ⊢ pairB (sndB p 0) (fstB p 0) = flipB p ∧ pairB (sndB p2 0) (fstB p2 0) = flipB p2 -/ exact ⟨rfl, rfl⟩⟩

lemma index_lt2 {l d : ℕ} (h : l < num2) (g : d < num2) : indexF2 l d < classesB ∧ indexG2 l d < classesB :=
  ⟨((pairsB facts).two _ (dec_lt h).1 _ (dec_lt g).1).1, ((pairsB facts).two _ (dec_lt h).2 _ (dec_lt g).2).1⟩

lemma sum_classes2 (i k : ℕ) (f : ℕ → ℕ → ℝ) :
    ∑ l ∈ range num2, ∑ d ∈ range num2, Hx2 i k l d * f (indexF2 l d) (indexG2 l d) =
      ∑ q ∈ range classesB, ∑ q2 ∈ range classesB, Hc2 i k q q2 * f q q2 := …  -- left out, as it's much like another proof

lemma Qx_zero2 (i k : ℕ) {q q2 : ℕ} (a : q < classesB) (b : q2 < classesB) (h : ¬(q < liveB 0 ∧ q2 < liveB 0)) :
    Qx2 i k q q2 = 0 := by
  refine sum_eq_zero fun s hs => ?_
  --> s : ℕ;  hs : s ∈ range 2  ⊢ ∑ p2 ∈ range (countB s q2), matB s q2 p2 * Tx2 i k s q p2 = 0
  rw [mem_range] at hs
  --> hs : s < 2
  rcases not_and_or.1 h with h | h
  --> h : ¬q < liveB 0
  · simp [Tx2, count_zeroB facts hs a fun e => h (e.trans_le (live_leB facts hs))]
  --> h : ¬q2 < liveB 0
  · simp [count_zeroB facts hs b fun e => h (e.trans_le (live_leB facts hs))]

lemma Hx_eq2 {i k : ℕ} (hi : i < dim2) (hk : k < dim2) (u r : ℕ) :
    ∑ j ∈ range dim2, F2 u i j * (F2 r k j * cw2 j) = sw2 i * sw2 k * Hx2 i k u r := …  -- left out, as it's much like another proof

lemma QQ_eq2 (l d : Fin num2) (i k : Fin dim2) :
    QQ2 (l, i) (d, k) = unit2 * sw2 i * sw2 k * Qx2 i k (indexF2 l d) (indexG2 l d) := by
  have h1 : QQ2 (l, i) (d, k) = ∑ u ∈ range num2, ∑ r ∈ range num2, (∑ s ∈ range 2,
      tenB s (l / bondB) (r / bondB) (d / bondB) (u / bondB) * tenB s (l % bondB) (r % bondB) (d % bondB) (u % bondB)) *
      ∑ j ∈ range dim2, F2 u i j * (F2 r k j * cw2 j) := by
    rw [QQ2, YY2, corner_apply _ syA2]; simp only [sum_range]; /-> ⊢ ∑ x, ∑ x_1, WW2 l x_1 d x * ∑ x_2, AA2 x i x_2 * (AA2 x_1 k x_2 * cw2 ↑x_2) = ∑ i_1, ∑ i_2, (∑ i, tenB (↑i) (↑l / bondB) (↑i_2 / bondB) (↑d / bondB) (↑i_1 / bondB) * tenB (↑i) (↑l % bondB) (↑i_2 % bondB) (↑d % bondB) (↑i_1 % bondB)) * ∑ i_3, F2 ↑i_1 ↑i ↑i_3 * (F2 ↑i_2 ↑k ↑i_3 * cw2 ↑i_3) -/ rfl
  obtain ⟨a, b⟩ := index_lt2 facts l.2 d.2
  --> a : indexF2 ↑l ↑d < classesB;  b : indexG2 ↑l ↑d < classesB
  have h2 : Qx2 i k (indexF2 l d) (indexG2 l d) = ∑ s ∈ range 2, ∑ p2 ∈ range (classesB), matB s (indexG2 l d) p2 *
      ∑ p ∈ range (classesB), matB s (indexF2 l d) p * Hc2 i k p p2 :=
    sum_rg fun s hs => (mat_cutB facts hs b _).trans (sum_rg fun p2 _ => congrArg _ (mat_cutB facts hs a _))
  rw [h1, h2]
  --> ⊢ ∑ u ∈ range num2, ∑ r ∈ range num2, (∑ s ∈ range 2, tenB s (↑l / bondB) (r / bondB) (↑d / bondB) (u / bondB) * tenB s (↑l % bondB) (r % bondB) (↑d % bondB) (u % bondB)) * ∑ j ∈ range dim2, F2 u (↑i) j * (F2 r (↑k) j * cw2 j) = unit2 * sw2 ↑i * sw2 ↑k * ∑ s ∈ range 2, ∑ p2 ∈ range classesB, matB s (indexG2 ↑l ↑d) p2 * ∑ p ∈ range classesB, matB s (indexF2 ↑l ↑d) p * Hc2 (↑i) (↑k) p p2
  refine Eq.trans ?_ ((sum_classes2 facts i k fun p p2 =>
    ∑ s ∈ range 2, unit2 * sw2 i * sw2 k * (matB s (indexF2 l d) p * matB s (indexG2 l d) p2)).trans ?_)
  --> ⊢ … = ∑ l_1 ∈ range num2, ∑ d_1 ∈ range num2, Hx2 (↑i) (↑k) l_1 d_1 * ∑ s ∈ range 2, unit2 * sw2 ↑i * sw2 ↑k * (matB s (indexF2 ↑l ↑d) (indexF2 l_1 d_1) * matB s (indexG2 ↑l ↑d) (indexG2 l_1 d_1))
  · refine sum_rg fun u hu => sum_rg fun r hr => ?_
    --> u : ℕ;  hu : u < num2;  r : ℕ;  hr : r < num2
    --> ⊢ … = Hx2 (↑i) (↑k) u r * ∑ s ∈ range 2, unit2 * sw2 ↑i * sw2 ↑k * (matB s (indexF2 ↑l ↑d) (indexF2 u r) * matB s (indexG2 ↑l ↑d) (indexG2 u r))
    rw [Hx_eq2 facts i.2 k.2, sum_mul, mul_sum]; refine sum_rg fun s _ => ?_
    --> s : ℕ;  x✝ : s < 2
    --> ⊢ … * (sw2 ↑i * sw2 ↑k * Hx2 (↑i) (↑k) u r) = Hx2 (↑i) (↑k) u r * (unit2 * sw2 ↑i * sw2 ↑k * …)
    rw [mat_eqB facts s (dec_lt l.2).1 (dec_lt d.2).1 (dec_lt hu).1 (dec_lt hr).1,
      mat_eqB facts s (dec_lt l.2).2 (dec_lt d.2).2 (dec_lt hu).2 (dec_lt hr).2]
    --> ⊢ scaleB * matB s (pairB (↑l / bondB) (↑d / bondB)) (pairB (u / bondB) (r / bondB)) * (scaleB * matB s (pairB (↑l % bondB) (↑d % bondB)) (pairB (u % bondB) (r % bondB))) * … = …
    simp only [indexF2, indexG2, unit2]; /-> ⊢ … = Hx2 (↑i) (↑k) u r * (scaleB * scaleB * sw2 ↑i * sw2 ↑k * (matB s (pairB (↑l / bondB) (↑d / bondB)) (pairB (u / bondB) (r / bondB)) * matB s (pairB (↑l % bondB) (↑d % bondB)) (pairB (u % bondB) (r % bondB)))) -/ ring
  --> ⊢ ∑ q ∈ range classesB, ∑ q2 ∈ range classesB, Hc2 (↑i) (↑k) q q2 * ∑ s ∈ range 2, unit2 * sw2 ↑i * sw2 ↑k * (matB s (indexF2 ↑l ↑d) q * matB s (indexG2 ↑l ↑d) q2) = …
  simp only [mul_sum]
  --> ⊢ ∑ x ∈ range classesB, ∑ x_1 ∈ range classesB, ∑ i_1 ∈ range 2, Hc2 (↑i) (↑k) x x_1 * (unit2 * sw2 ↑i * sw2 ↑k * (matB i_1 (indexF2 ↑l ↑d) x * matB i_1 (indexG2 ↑l ↑d) x_1)) = ∑ x ∈ range 2, ∑ x_1 ∈ range classesB, ∑ i_1 ∈ range classesB, unit2 * sw2 ↑i * sw2 ↑k * (matB x (indexG2 ↑l ↑d) x_1 * (matB x (indexF2 ↑l ↑d) i_1 * Hc2 (↑i) (↑k) i_1 x_1))
  rw [sum_comm_cycle]; refine sum_rg fun s _ => ?_
  --> s : ℕ;  x✝ : s < 2
  --> ⊢ ∑ x ∈ range classesB, ∑ y ∈ range classesB, Hc2 (↑i) (↑k) x y * (unit2 * sw2 ↑i * sw2 ↑k * (matB s (indexF2 ↑l ↑d) x * matB s (indexG2 ↑l ↑d) y)) = ∑ x ∈ range classesB, ∑ i_1 ∈ range classesB, unit2 * sw2 ↑i * sw2 ↑k * (matB s (indexG2 ↑l ↑d) x * (matB s (indexF2 ↑l ↑d) i_1 * Hc2 (↑i) (↑k) i_1 x))
  rw [sum_comm]; /-> ⊢ ∑ y ∈ range classesB, ∑ x ∈ range classesB, … = … -/ exact sum_rg fun p2 _ => sum_rg fun p _ => by ring

lemma Qx_symm2 {i k l d : ℕ} (hi : i < dim2) (hk : k < dim2) (hl : l < num2) (hd : d < num2) :
    Qx2 i k (indexF2 l d) (indexG2 l d) = Qx2 k i (indexF2 d l) (indexG2 d l) := …  -- left out, as it's much like another proof

lemma stepH_err2 {i k u r : ℕ} (hi : i < dim2) (hk : k < dim2) (hu : u < num2) (hr : r < num2) :
    |Hx2 i k u r - (stepH2 i k u r * ulp - 3)| ≤ dim2 * (2.03 * ulp) := …  -- left out, as it's much like another proof

lemma H_near2 {i k p p2 : ℕ} (hi : i < dim2) (hk : k ≤ i) (hp : p < liveB 0) (hp2 : p2 < liveB 0) :
    Near (Hf2 (pos2 i k) p2 p) (Hc2 i k p p2) errH2 := by
  obtain ⟨t0, t1, t2⟩ := facts.core2_1 i hi k (by omega)
  --> t0 : pos2 i k < blocks2;  t1 : big2 (pos2 i k) = i;  t2 : small2 (pos2 i k) = k
  have h := facts.core2_6 _ t0 p2 hp2 p hp
  --> h : fabs (Hf2 (pos2 i k) p2 p) < 18014398509481984
  refine ⟨(inside h).2, ?_⟩
  --> ⊢ |fval (Hf2 (pos2 i k) p2 p) - Hc2 i k p p2| ≤ errH2
  rw [Hf2, t1, t2] at h ⊢
  --> h : fabs (∑ m ∈ range (sizeB p * sizeB p2), stepH2 i k (left2 p p2 m) (right2 p p2 m) + 18014398509481984 - sizeB p * sizeB p2 * 54043195528445952) < 18014398509481984
  --> ⊢ |fval (∑ m ∈ range (sizeB p * sizeB p2), stepH2 i k (left2 p p2 m) (right2 p p2 m) + 18014398509481984 - sizeB p * sizeB p2 * 54043195528445952) - Hc2 i k p p2| ≤ errH2
  rw [abs_sub_comm, Hc2]
  --> ⊢ |∑ m ∈ range (sizeB p * sizeB p2), Hx2 i k (left2 p p2 m) (right2 p p2 m) - …| ≤ errH2
  refine (outer_err h fun m hm => have s := sides2 facts (live_ltB facts hp) (live_ltB facts hp2) hm
    stepH_err2 facts hi (hk.trans_lt hi) s.1 s.2.1).trans ?_
  --> ⊢ ∑ d ∈ range (sizeB p * sizeB p2), ↑dim2 * (2.03 * ulp) ≤ errH2
  rw [sum_const, card_range, nsmul_eq_mul, errH2]
  --> ⊢ ↑(sizeB p * sizeB p2) * (↑dim2 * (2.03 * ulp)) ≤ 4 * (↑dim2 * (2.03 * ulp))
  have := ulp_pos
  --> this : 0 < ulp
  exact mul_le_mul_of_nonneg_right (by exact_mod_cast Nat.mul_le_mul (facts.factorB_3 p hp).2.1 (facts.factorB_3 p2 hp2).2.1) (by positivity)

omit facts in
lemma errs2 (q q2 : ℕ) : 0 ≤ errH2 ∧ 0 ≤ errT2 (spreadB q) ∧ 0 ≤ errEntry2 (spreadB q) (spreadB q2) := by
  have := ulp_pos; have := spread_nonnegB q; have := spread_nonnegB q2
  --> this✝¹ : 0 < ulp;  this✝ : 0 ≤ spreadB q;  this : 0 ≤ spreadB q2
  simp only [errEntry2, errT2, errH2]; /-> ⊢ 0 ≤ 4 * (↑dim2 * (2.03 * ulp)) ∧ 0 ≤ ↑(liveB 0) * (3 * ulp) + spreadB q * (4 * (↑dim2 * (2.03 * ulp))) ∧ 0 ≤ 2 * (↑(liveB 0) * (3 * ulp)) + spreadB q2 * (↑(liveB 0) * (3 * ulp) + spreadB q * (4 * (↑dim2 * (2.03 * ulp)))) -/ refine ⟨?_, ?_, ?_⟩ <;> positivity

omit facts in
lemma entry_mono2 {q q2 : ℕ} {a b : ℝ} (h : spreadB q ≤ a) (g : spreadB q2 ≤ b) : errEntry2 (spreadB q) (spreadB q2) ≤ errEntry2 a b :=
  add_le_add le_rfl (mul_le_mul g (add_le_add le_rfl (mul_le_mul_of_nonneg_right h (errs2 0 0).1)) (errs2 q q2).2.1
    ((spread_nonnegB q2).trans g))

lemma T_near2 {i k s q p2 : ℕ} (hi : i < dim2) (hk : k ≤ i) (hs : s < 2) (hq : q < liveB s) (hp2 : p2 < liveB s) :
    Near (Tf2 (pos2 i k) s q p2) (Tx2 i k s q p2) (errT2 (spreadB q)) := by
  have h := facts.core2_7 _ (facts.core2_1 i hi k (by omega)).1 s hs q hq p2 hp2
  --> h : fabs (Tf2 (pos2 i k) s q p2) < 18014398509481984
  have e : Tf2 (pos2 i k) s q p2 = stepT2 (pos2 i k) s q p2 := by
    interval_cases s; /-> hs : 0 < 2;  hq : q < liveB 0;  hp2 : p2 < liveB 0;  h : fabs (Tf2 (pos2 i k) 0 q p2) < 18014398509481984  ⊢ Tf2 (pos2 i k) 0 q p2 = stepT2 (pos2 i k) 0 q p2 -/ exacts [if_pos rfl, if_neg one_ne_zero]
  simp only [e, stepT2, ← fmul.eq_1] at h ⊢
  --> h : fabs (fend (∑ x ∈ range (countB s q), fmul (matfB s q x) (Hf2 (pos2 i k) p2 x)) (countB s q)) < 18014398509481984
  --> ⊢ Near (fend (∑ x ∈ range (countB s q), fmul (matfB s q x) (Hf2 (pos2 i k) p2 x)) (countB s q)) (Tx2 i k s q p2) (errT2 (spreadB q))
  have q0 := hq.trans_le (live_leB facts hs)
  --> q0 : q < liveB 0
  have c0 := (count_leB facts hs (live_ltB facts q0)).trans (live_leB facts hs)
  --> c0 : countB s q ≤ liveB 0
  refine fend_near h ((acc_err fun p hp => (mat_nearB facts hs q0 (hp.trans_le c0)).mul
    (H_near2 facts hi hk (hp.trans_le c0) (hp2.trans_le (live_leB facts hs)))).trans ?_)
  --> ⊢ ∑ i ∈ range (countB s q), (2 * ulp + ulp + |matB s q i| * errH2) ≤ errT2 (spreadB q)
  rw [sum_add_distrib, ← sum_mul]
  --> ⊢ ∑ x ∈ range (countB s q), (2 * ulp + ulp) + (∑ i ∈ range (countB s q), |matB s q i|) * errH2 ≤ errT2 (spreadB q)
  refine add_le_add (sum_ulp c0) (mul_le_mul_of_nonneg_right ?_ (errs2 0 0).1)
  --> ⊢ ∑ i ∈ range (countB s q), |matB s q i| ≤ spreadB q
  exact single_le_sum (f := fun s => ∑ p ∈ range (countB s q), |matB s q p|) (fun _ _ => by positivity) (mem_range.2 hs)

lemma stepQ_near2 {i k q q2 : ℕ} (hi : i < dim2) (hk : k ≤ i) (hq : q < liveB 0) (hq2 : q2 < liveB 0)
    (h : Numerics.fabs (stepQ2 (pos2 i k) q q2) < 18014398509481984) : Near (stepQ2 (pos2 i k) q q2) (Qx2 i k q q2) (errEntry2 (spreadB q) (spreadB q2)) := by
  simp only [stepQ2, ← fmul.eq_1, ← Tf2.eq_1] at h ⊢
  --> h : fabs (fend (∑ x ∈ range 2, ∑ x_1 ∈ range (terms2 x q q2), fmul (matfB x q2 x_1) (Tf2 (pos2 i k) x q x_1)) (∑ s ∈ range 2, terms2 s q q2)) < 18014398509481984
  --> ⊢ Near (fend (∑ x ∈ range 2, ∑ x_1 ∈ range (terms2 x q q2), fmul (matfB x q2 x_1) (Tf2 (pos2 i k) x q x_1)) (∑ s ∈ range 2, terms2 s q q2)) (Qx2 i k q q2) …
  refine fend_near h ?_
  --> ⊢ |↑… * ulp - 2 * ↑(∑ s ∈ range 2, terms2 s q q2) - Qx2 i k q q2| ≤ errEntry2 (spreadB q) (spreadB q2)
  rw [Nat.cast_sum, Nat.cast_sum, sum_mul, mul_sum, ← sum_sub_distrib, Qx2]
  --> ⊢ |∑ x ∈ range 2, (↑(∑ x_1 ∈ range (terms2 x q q2), …) * ulp - 2 * ↑(terms2 x q q2)) - ∑ s ∈ range 2, ∑ p2 ∈ range (countB s q2), matB s q2 p2 * Tx2 i k s q p2| ≤ errEntry2 (spreadB q) (spreadB q2)
  refine (sum_err (e := fun s => liveB 0 * (3 * ulp) + (∑ p ∈ range (countB s q2), |matB s q2 p|) * errT2 (spreadB q)) fun s hs => ?_).trans ?_
  --> s : ℕ;  hs : s ∈ range 2
  --> ⊢ |↑(∑ x ∈ range (terms2 s q q2), fmul (matfB s q2 x) (Tf2 (pos2 i k) s q x)) * ulp - 2 * ↑(terms2 s q q2) - …| ≤ ↑(liveB 0) * (3 * ulp) + (∑ p ∈ range (countB s q2), |matB s q2 p|) * errT2 (spreadB q)
  · rw [mem_range] at hs
    --> hs : s < 2
    have c1 := count_leB facts hs (live_ltB facts hq2)
    --> c1 : countB s q2 ≤ liveB s
    have c0 := c1.trans (live_leB facts hs)
    --> c0 : countB s q2 ≤ liveB 0
    unfold terms2; split_ifs with e
    --> e : q < liveB s  ⊢ |↑(∑ x ∈ range (countB s q2), …) * ulp - 2 * ↑(countB s q2) - …| ≤ …
    · refine (acc_err fun p hp => (mat_nearB facts hs hq2 (hp.trans_le c0)).mul (T_near2 facts hi hk hs e (hp.trans_le c1))).trans ?_
      --> ⊢ ∑ i ∈ range (countB s q2), (2 * ulp + ulp + |matB s q2 i| * errT2 (spreadB q)) ≤ …
      rw [sum_add_distrib, ← sum_mul]; /-> ⊢ ∑ x ∈ range (countB s q2), (2 * ulp + ulp) + (∑ i ∈ range (countB s q2), |matB s q2 i|) * errT2 (spreadB q) ≤ … -/ exact add_le_add (sum_ulp c0) le_rfl
    --> e : ¬q < liveB s  ⊢ |↑(∑ x ∈ range 0, …) * ulp - 2 * ↑0 - …| ≤ …
    · have := ulp_pos; have := (errs2 q q2).2.1
      --> this✝ : 0 < ulp;  this : 0 ≤ errT2 (spreadB q)
      simp [Tx2, count_zeroB facts hs (live_ltB facts hq) e]; /-> ⊢ 0 ≤ ↑(liveB 0) * (3 * ulp) + (∑ p ∈ range (countB s q2), |matB s q2 p|) * errT2 (spreadB q) -/ positivity
  --> ⊢ ∑ i ∈ range 2, (↑(liveB 0) * (3 * ulp) + (∑ p ∈ range (countB i q2), |matB i q2 p|) * errT2 (spreadB q)) ≤ errEntry2 (spreadB q) (spreadB q2)
  · rw [sum_add_distrib, ← sum_mul (range 2) _ (errT2 _)]
    --> ⊢ ∑ x ∈ range 2, ↑(liveB 0) * (3 * ulp) + (∑ i ∈ range 2, ∑ p ∈ range (countB i q2), |matB i q2 p|) * errT2 (spreadB q) ≤ errEntry2 (spreadB q) (spreadB q2)
    exact add_le_add (by simp) le_rfl

lemma Q_near2 {i k q q2 : ℕ} (hi : i < dim2) (hk : k < dim2) (hq : q < liveB 0) (hq2 : q2 < liveB 0) :
    Near (Qf2 (line2 i q q2) k) (Qx2 i k q q2) (errEntry2 (broadB q) (broadB q2)) := by
  have h := facts.core2_8 i hi q hq q2 hq2 k hk
  --> h : fabs (Qf2 (line2 i q q2) k) < 18014398509481984
  rw [Qf2, line2, dec1 hq2, dec2 hq2, dec1 hq, dec2 hq, rowQ2] at h ⊢
  --> h : fabs (if k ≤ i then stepQ2 (pos2 i k) q q2 else stepQ2 (pos2 k i) (flipB q) (flipB q2)) < 18014398509481984
  --> ⊢ Near (if k ≤ i then stepQ2 (pos2 i k) q q2 else stepQ2 (pos2 k i) (flipB q) (flipB q2)) (Qx2 i k q q2) (errEntry2 (broadB q) (broadB q2))
  split_ifs at h ⊢ with e
  --> e : k ≤ i;  h : fabs (stepQ2 (pos2 i k) q q2) < 18014398509481984
  --> ⊢ Near (stepQ2 (pos2 i k) q q2) (Qx2 i k q q2) (errEntry2 (broadB q) (broadB q2))
  · exact (stepQ_near2 facts hi e hq hq2 h).mono (entry_mono2 (le_max_left _ _) (le_max_left _ _))
  --> e : ¬k ≤ i;  h : fabs (stepQ2 (pos2 k i) (flipB q) (flipB q2)) < 18014398509481984
  --> ⊢ Near (stepQ2 (pos2 k i) (flipB q) (flipB q2)) (Qx2 i k q q2) (errEntry2 (broadB q) (broadB q2))
  obtain ⟨a, b, c, d, f⟩ := sides2 facts (live_ltB facts hq) (live_ltB facts hq2)
    (Nat.mul_pos (facts.factorB_1 q (live_ltB facts hq)).1 (facts.factorB_1 q2 (live_ltB facts hq2)).1)
  --> a : left2 q q2 0 < num2;  b : right2 q q2 0 < num2;  c : indexF2 (left2 q q2 0) (right2 q q2 0) = q
  --> d : indexG2 (left2 q q2 0) (right2 q q2 0) = q2
  --> f : 0 = 0 → indexF2 (right2 q q2 0) (left2 q q2 0) = flipB q ∧ indexG2 (right2 q q2 0) (left2 q q2 0) = flipB q2
  obtain ⟨f, g⟩ := f rfl
  --> f : indexF2 (right2 q q2 0) (left2 q q2 0) = flipB q
  --> g : indexG2 (right2 q q2 0) (left2 q q2 0) = flipB q2
  have := Qx_symm2 facts hi hk a b
  --> this : Qx2 i k (indexF2 (left2 q q2 0) (right2 q q2 0)) (indexG2 (left2 q q2 0) (right2 q q2 0)) = Qx2 k i (indexF2 (right2 q q2 0) (left2 q q2 0)) (indexG2 (right2 q q2 0) (left2 q q2 0))
  rw [c, d, f, g] at this; rw [this]
  --> this : Qx2 i k q q2 = Qx2 k i (flipB q) (flipB q2)
  --> ⊢ Near … (Qx2 k i (flipB q) (flipB q2)) (errEntry2 (broadB q) (broadB q2))
  exact (stepQ_near2 facts hk (by omega) (facts.factorB_3 q hq).1 (facts.factorB_3 q2 hq2).1 h).mono
    (entry_mono2 (le_max_right _ _) (le_max_right _ _))

omit facts in
lemma WW_eq2 (l r u d : Fin num2) : WW2 l r u d = ∑ s ∈ range 2,
    tenB s (l / bondB) (r / bondB) (u / bondB) (d / bondB) * tenB s (l % bondB) (r % bondB) (u % bondB) (d % bondB) := by
  rw [sum_range]; /-> ⊢ WW2 l r u d = ∑ i, tenB (↑i) (↑l / bondB) (↑r / bondB) (↑u / bondB) (↑d / bondB) * tenB (↑i) (↑l % bondB) (↑r % bondB) (↑u % bondB) (↑d % bondB) -/ rfl

-- Left out here: 17 repetitive declarations (tau2, QA2, rows2, …, rayleigh_le2).

lemma below_le2 {L : ℕ} (hL : width 0 ≤ L) (eL : Even L) : below2 L ≤ Z2 (dbl (ten bondB tenB) (ten bondB tenB)) L L := by
  have := facts.common_0.1.1
  --> this : 4 ≤ width 0
  rw [Z2_two]
  --> ⊢ below2 L ≤ Z2 (two bondB bondB tenB tenB) L L
  exact (sqW2 facts).lower (rayleigh_pos2 facts) (by omega) eL (by omega) (norm_le2 facts hL) (rayleigh_le2 facts eL)

lemma least_pos2 : 0 < least2 := div_pos (rayleigh_pos2 facts) (root_pos _ _)

lemma least_le2 {L : ℕ} (hL : 1000000000000000 ≤ L) (eL : Even L) : least2 ^ (L * L) ≤ Z2 (dbl (ten bondB tenB) (ten bondB tenB)) L L := …  -- left out, as it's much like another proof

lemma above_le2 {n M : ℕ} (hn : n ≤ stages) (hM : width n ≤ M) :
    Z2 (dbl (ten bondB tenB) (ten bondB tenB)) (width n) M ≤ above2 n M := …  -- left out, as it's much like another proof

lemma most_le2 {L : ℕ} (hL : width stages ≤ L) : Z2 (dbl (ten bondB tenB) (ten bondB tenB)) L L ≤ most2 ^ (L * L) := by
  obtain ⟨a, b⟩ := width_ok facts (le_refl stages)
  --> a : 4 ≤ width stages;  b : Even (width stages)
  exact (Sq.dbl (sqB facts) (sqB facts)).mono b (by omega) b (by omega) (above_le2 facts le_rfl le_rfl) hL hL

-- Left out here: 56 repetitive declarations (mirrored3, gap3, power_le3, …, most_le3).

lemma lower_le (hz : 0 < zeff) : Lower 3 zeff lower := by
  rw [← Real.sq_sqrt hz.le]
  --> ⊢ Lower 3 (√zeff ^ 2) lower
  rw [lower, max_def]; split_ifs
  --> h✝ : √(least2 / most0) ≤ least1 / most0  ⊢ Lower 3 (√zeff ^ 2) (least1 / most0)
  · exact lower_three_rayleigh pepsB (root_pos _ _) (least_pos1 facts) (width stages + 1000000000000000)
      (fun L h _ => most_le0 facts (by omega)) fun L h e => least_le1 facts (by omega) e
  --> h✝ : ¬√(least2 / most0) ≤ least1 / most0  ⊢ Lower 3 (√zeff ^ 2) √(least2 / most0)
  exact lower_three pepsB (root_pos _ _) (least_pos2 facts) (width stages + 1000000000000000)
    (fun L h _ => most_le0 facts (by omega)) fun L h e => least_le2 facts (by omega) e

lemma upper_le (hz : 0 < zeff) : Upper 3 zeff upper := by
  have key : ∀ n ≤ stages, U3 sqrtz (width n) (width n) (ceiling n) := by
    intro n hn; induction n with
    --> hn : 0 ≤ stages  ⊢ U3 sqrtz (width 0) (width 0) (ceiling 0)
    | zero => rw [ceiling, if_pos rfl, facts.peps_1]; /-> ⊢ U3 sqrtz 4 4 tube -/ exact tube_le facts
    | succ n ih =>
      --> n : ℕ;  ih : n ≤ stages → U3 sqrtz (width n) (width n) (ceiling n);  hn : n + 1 ≤ stages
      --> ⊢ U3 sqrtz (width (n + 1)) (width (n + 1)) (ceiling (n + 1))
      obtain ⟨a, b⟩ := width_ok facts (n := n) (by omega)
      --> a : 4 ≤ width n;  b : Even (width n)
      obtain ⟨c, d⟩ := width_ok facts hn
      --> c : 4 ≤ width (n + 1);  d : Even (width (n + 1))
      have e := (facts.common_0.2 n hn).1
      --> e : width n ≤ width (n + 1)
      rw [ceiling, if_neg (by omega), Nat.add_sub_cancel]
      --> ⊢ U3 sqrtz (width (n + 1)) (width (n + 1)) (Numerics.improve theta (ceiling n) (above0 (n + 1) (width (n + 1))) (below1 (width (n + 1))) (min (above2 (n + 1) (width (n + 1))) (above3 (n + 1) (width (n + 1)))) (width (n + 1) * width (n + 1)))
      exact ((ih (by omega)).mono b (by omega) b (by omega) e e).improve (Real.sqrt_pos.2 hz) facts.three_0.1 facts.three_0.2.1
        (by rw [sqrtz, Real.sq_sqrt hz.le]; exact facts.three_0.2.2) (by positivity) pepsB
        (above_le0 facts hn le_rfl) (below_le1 facts (width_ge facts hn) d) (le_min (above_le2 facts hn le_rfl) (above_le3 facts hn le_rfl))
  obtain ⟨a, b⟩ := width_ok facts (le_refl stages)
  --> a : 4 ≤ width stages;  b : Even (width stages)
  rw [← Real.sq_sqrt hz.le]
  --> ⊢ Upper 3 (√zeff ^ 2) upper
  exact (key _ le_rfl).upper b (by omega) b (by omega)

end MD
end

lemma partitionFunction_eq (L : ℕ) [NeZero L] : partitionFunction L = MD.PF 3 Numerics.z0 L := by
  rw [show Numerics.z0 = activity by norm_num [Numerics.z0, activity]]
  --> ⊢ partitionFunction L = MD.PF 3 activity L
  exact Finset.sum_congr rfl fun D _ => @if_congr _ _ _ (_) (_) _ _ _ _ Iff.rfl rfl rfl

theorem main : Facts → Claim (1.3153018040185548) ∧ ¬Claim (1.315301804018976) := by
  intro h
  --> h : Facts
  have facts := h.given
  --> facts : Given
  have pos0 : 0 < Numerics.z0 := by norm_num [Numerics.z0]
  have low0 : MD.Lower 3 Numerics.z0 Numerics.gain0 := MD.lower_le facts pos0
  have low := MD.Lower.claim low0 pos0 (by norm_num) facts.last_0
  --> low : ∀ᶠ (L : ℕ) in Filter.atTop, ∀ [inst : NeZero L], ↑L ^ 3 * 1.3153018040185548 ≤ Real.log (MD.PF 3 Numerics.z0 L)
  simp only [Claim, partitionFunction_eq]
  --> ⊢ (∀ᶠ (L : ℕ) in Filter.atTop, ∀ [inst : NeZero L], ↑L ^ dimension * 1.3153018040185548 ≤ Real.log (MD.PF 3 Numerics.z0 L)) ∧ ¬∀ᶠ (L : ℕ) in Filter.atTop, ∀ [inst : NeZero L], ↑L ^ dimension * 1.315301804018976 ≤ Real.log (MD.PF 3 Numerics.z0 L)
  exact ⟨low, MD.Upper.claim (MD.upper_le facts pos0) pos0 facts.last_1⟩
```
